# Confined C₃H₄O₃: bounds proved in Lean

## Problem

I want rigorous lower and upper bounds on the ground-state energy of pyruvic acid (C₃H₄O₃) under confinement, in hartree. A hard wall, on which the wave function vanishes, keeps the electrons between the planes x = ±3 bohr. Otherwise the Hamiltonian is the nonrelativistic Coulomb one, with fixed point nuclei, and the energy includes their repulsion. The Lean file below gives their positions in bohr.

## Result

The exact value is between -357.778 and -339.981. The bounds differ by 5% of the size of the lower one.

## The claim in Lean 4

```lean
import Mathlib

open MeasureTheory

abbrev Space := EuclideanSpace ℝ (Fin 3)

/-- `N` quantum particles: their masses, their potential energy, and a condition on their wave function. -/
structure Particles (N : ℕ) where
  mass : Fin N → ℝ
  potential : (Fin N → Space) → ℝ
  Allowed : ((Fin N → Space) → ℝ) → Prop

def Particles.IsState {N : ℕ} (S : Particles N) (ψ : (Fin N → Space) → ℝ) : Prop :=
  ContDiff ℝ (⊤ : ℕ∞) ψ ∧ HasCompactSupport ψ ∧ S.Allowed ψ ∧ ∫ x, ψ x ^ 2 = 1

noncomputable def kinetic {N : ℕ} (mass : Fin N → ℝ) (ψ : (Fin N → Space) → ℝ)
    (x : Fin N → Space) : ℝ :=
  ∑ i, ∑ k, fderiv ℝ ψ x (Pi.single i (EuclideanSpace.single k 1)) ^ 2 / (2 * mass i)

noncomputable def Particles.energy {N : ℕ} (S : Particles N) (ψ : (Fin N → Space) → ℝ) : ℝ :=
  ∫ x, (kinetic S.mass ψ x + S.potential x * ψ x ^ 2)

noncomputable def Particles.groundEnergy {N : ℕ} (S : Particles N) : ℝ :=
  sInf (S.energy '' {ψ | S.IsState ψ})

/-- The Pauli principle for electrons, of which the first `up` have spin up and the rest spin down. -/
def Pauli {N : ℕ} (up : ℕ) (ψ : (Fin N → Space) → ℝ) : Prop :=
  ∀ i j : Fin N, i ≠ j → (i.val < up ↔ j.val < up) → ∀ x, ψ (x ∘ Equiv.swap i j) = -ψ x

/-- The Coulomb energy of electrons at `x`, among nuclei given as (charge, position). -/
noncomputable def coulomb {N : ℕ} (nuclei : List (ℝ × Space)) (x : Fin N → Space) : ℝ :=
  ∑ i, ((∑ j ∈ Finset.Iio i, 1 / ‖x i - x j‖) - (nuclei.map fun n => n.1 / ‖x i - n.2‖).sum)

/-- The Coulomb repulsion of the nuclei, with each pair counted once. -/
noncomputable def nuclearRepulsion : List (ℝ × Space) → ℝ
  | [] => 0
  | n :: rest => (rest.map fun m => n.1 * m.1 / ‖n.2 - m.2‖).sum + nuclearRepulsion rest

/-- `N` electrons, `up` of them with spin up, among fixed nuclei. -/
noncomputable def molecule (N up : ℕ) (nuclei : List (ℝ × Space)) : Particles N where
  mass _ := 1
  potential x := coulomb nuclei x + nuclearRepulsion nuclei
  Allowed := Pauli up

/-- The same particles, with a further condition on their wave function. -/
def Particles.restrict {N : ℕ} (S : Particles N) (P : ((Fin N → Space) → ℝ) → Prop) : Particles N :=
  { S with Allowed := fun ψ => S.Allowed ψ ∧ P ψ }

/-- The same particles, with `V` added to their potential energy. -/
def Particles.perturb {N : ℕ} (S : Particles N) (V : (Fin N → Space) → ℝ) : Particles N :=
  { S with potential := fun x => S.potential x + V x }

/-- The energy levels, by the min-max principle. They are counted from 0, with multiplicity. -/
noncomputable def Particles.level {N : ℕ} (S : Particles N) (k : ℕ) : ℝ :=
  sInf {E | ∃ ψ : Fin (k + 1) → (Fin N → Space) → ℝ, ∀ c : Fin (k + 1) → ℝ, ∑ a, c a ^ 2 = 1 →
    S.IsState (∑ a, c a • ψ a) ∧ S.energy (∑ a, c a • ψ a) ≤ E}

noncomputable def mean {N : ℕ} (f ψ : (Fin N → Space) → ℝ) : ℝ :=
  ∫ x, f x * ψ x ^ 2

/-- The value of `A` in the ground state, or its least value if there are several: the lower limit of
`A ψ` as the energy of `ψ` tends to the lowest. -/
noncomputable def Particles.groundValue {N : ℕ} (S : Particles N) (A : ((Fin N → Space) → ℝ) → ℝ) : ℝ :=
  sSup {a | ∃ ε > 0, ∀ ψ, S.IsState ψ → S.energy ψ ≤ S.groundEnergy + ε → a ≤ A ψ}

/-- The same particles, kept inside `region` by a hard wall. -/
def Particles.confine {N : ℕ} (S : Particles N) (region : Set Space) : Particles N :=
  S.restrict fun ψ => ∀ x, ψ x ≠ 0 → ∀ i, x i ∈ region

noncomputable def nuclei : List (ℝ × Space) :=
  [(6, !₂[0.006, -1.511, 3.256]), (6, !₂[-0.001, 0.576, 1.353]), (8, !₂[-0.008, 2.796, 1.817]),
   (6, !₂[0, -0.399, -1.398]), (8, !₂[-0.009, -2.604, -1.953]), (8, !₂[0.009, 1.471, -3.059]),
   (1, !₂[-1.621, -2.727, 2.934]), (1, !₂[-0.033, -0.749, 5.161]), (1, !₂[1.685, -2.668, 2.983]),
   (1, !₂[0.004, 0.84, -4.784])]

def region : Set Space :=
  {r | |r 0| < 3}

noncomputable def quantity : ℝ :=
  ((molecule 46 23 nuclei).confine region).groundEnergy

def Claim (bound : ℝ) : Prop :=
  bound ≤ quantity
```

## Numerical facts

These assertions were checked in ball arithmetic. The proof assumes them, as the proposition `Facts` about exact real numbers, with their definitions in the namespace `Numerics`. A body of `...` stands for an array in the certificate.

```python
# Left out here: 93 repetitive lines, which define qm_gauss_derivative, qm_gauss_coefficient, qm_boys_down, qm_hermite_coulomb, qm_expansion, qm_product, qm_overlap, qm_slopes, qm_triple, qm_oscillator, qm_cell, qm_below_gaussian and more.

def PN(i: Nat) -> Nat: ...
def PV(i: Nat) -> Real: ...
def NucZ(a: Nat) -> Real:
    return real(6) if a == 0 else real(6) if a == 1 else real(8) if a == 2 else real(6) if a == 3 else real(8) if a == 4 else real(8) if a == 5 else real(1)
def Pick(k: Nat, x: Real, y: Real, z: Real) -> Real:
    return x if k == 0 else y if k == 1 else z
def NucX(a: Nat, k: Nat) -> Real:
    return (Pick(k, 0.006, -1.511, 3.256) if a == 0 else Pick(k, -0.001, 0.576, 1.353) if a == 1 else Pick(k, -0.008, 2.796, 1.817) if a == 2
        else Pick(k, 0, -0.399, -1.398) if a == 3 else Pick(k, -0.009, -2.604, -1.953) if a == 4 else Pick(k, 0.009, 1.471, -3.059) if a == 5
        else Pick(k, -1.621, -2.727, 2.934) if a == 6 else Pick(k, -0.033, -0.749, 5.161) if a == 7 else Pick(k, 1.685, -2.668, 2.983) if a == 8
        else Pick(k, 0.004, 0.84, -4.784))
ENN = sum(NucZ(a) * NucZ(b) / sqrt(sum((NucX(a, k) - NucX(b, k)) ** 2 for k in range(3))) for a in range(10) for b in range(a))
def CenD(c: Nat, k: Nat) -> Real: ...
def ExD(e: Nat) -> Real: ...
# Shells: exponent, centre, largest degree. Primitives: shell, powers, numbers of the three factors.
def SX(s: Nat) -> Nat: ...
def SC(s: Nat) -> Nat: ...
def SL(s: Nat) -> Nat: ...
def PS(p: Nat) -> Nat: ...
def PL(p: Nat, d: Nat) -> Nat: ...
def PI(p: Nat, d: Nat) -> Nat: ...
def IS(i: Nat) -> Nat: ...
def IL(i: Nat) -> Nat: ...
def TI(t: Nat, u: Nat, v: Nat) -> Nat: ...
def TT(i: Nat, d: Nat) -> Nat: ...
NPR = PN(2)
NAL = PN(3)
NDI = PN(4)
NSB = PN(10)
NSH = PN(9)
BW = abs(PV(0))
@table(PN(0), 3)
def Cen(c: Nat, k: Nat) -> Real:
    return NucX(c, k) if c < 10 else CenD(c, k)
@table(PN(1))
def Ex(e: Nat) -> Real:
    return ExD(e) if 0 < ExD(e) else 1
@table(NPR)
def PX(p: Nat) -> Nat:
    return SX(PS(p))
@table(NPR)
def PC(p: Nat) -> Nat:
    return SC(PS(p))
@table(NPR)
def Par(p: Nat) -> Nat:
    return PL(p, 0) % 2 + 2 * (PL(p, 1) % 2) + 4 * (PL(p, 2) % 2)
@table(NPR)
def Bad(p: Nat) -> Nat:
    return sum(0 if IS(PI(p, d)) == PS(p) and IL(PI(p, d)) == PL(p, d) else 1 for d in range(3))
@table(32)
def Mom(n: Nat) -> Real:
    return 1 if n == 0 else 0 if n == 1 else (n - 1) / 2 * Mom(n - 2)
PIE = pi
def Vol(a: Real) -> Real:
    return sqrt(PIE / a) ** 3
@table(16, 16)
def Bin(n: Nat, k: Nat) -> Real:
    return choose(n, k)
def Tri(a: Real, x: Real, i: Nat, b: Real, y: Real, j: Nat, c: Real, z: Real) -> Real:
    p = a + b + c
    u = (b * (y - x) + c * (z - x)) / p
    v = (a * (x - y) + c * (z - y)) / p
    return exp(-(a * b * (x - y) ** 2 + c * (a * (x - z) ** 2 + b * (y - z) ** 2)) / p) * sqrt(PIE / p) * sum(
        u ** (i - m) * Bin(i, m) * sum(v ** (j - n) * Bin(j, n) * Mom(m + n) / p ** ((m + n) // 2) if (m + n) % 2 == 0 else 0
            for n in range(j + 1)) for m in range(i + 1))
def Ov1(s: Nat, i: Nat, r: Nat, j: Nat, d: Nat) -> Real:
    return Tri(Ex(SX(s)), Cen(SC(s), d), i, Ex(SX(r)), Cen(SC(r), d), j, 0, 0)
@table(PN(5), PN(7), 3)
def OvT(i: Nat, j: Nat, d: Nat) -> Real:
    return Ov1(IS(i), IL(i), IS(j), IL(j), d)
def OV(p: Nat, q: Nat) -> Real:
    return (OvT(PI(p, 0), PI(q, 0), 0) * OvT(PI(p, 1), PI(q, 1), 1) * OvT(PI(p, 2), PI(q, 2), 2) if Bad(p) == 0 and Bad(q) == 0
        else prod(Ov1(PS(p), PL(p, d), PS(q), PL(q, d), d) for d in range(3)))
def Ke1(s: Nat, i: Nat, r: Nat, j: Nat, d: Nat) -> Real:
    return (i * (j * Ov1(s, i - 1, r, j - 1, d) - 2 * Ex(SX(r)) * Ov1(s, i - 1, r, j + 1, d))
        - 2 * Ex(SX(s)) * (j * Ov1(s, i + 1, r, j - 1, d) - 2 * Ex(SX(r)) * Ov1(s, i + 1, r, j + 1, d)))
@table(PN(8), PN(8), 3)
def KeT(i: Nat, j: Nat, d: Nat) -> Real:
    return Ke1(IS(i), IL(i), IS(j), IL(j), d)
def KE(p: Nat, q: Nat) -> Real:
    return sum(prod((KeT(PI(p, d), PI(q, d), d) if d == k else OvT(PI(p, d), PI(q, d), d)) if Bad(p) == 0 and Bad(q) == 0 else
        Ke1(PS(p), PL(p, d), PS(q), PL(q, d), d) if d == k else Ov1(PS(p), PL(p, d), PS(q), PL(q, d), d) for d in range(3)) for k in range(3)) / 2
@table(2, PN(12), PN(12), 12)
def Rad(w: Nat, e: Nat, f: Nat, n: Nat) -> Real:
    return Vol(Ex(e) - w * BW + (Ex(f) - w * BW)) / (Ex(e) - w * BW + (Ex(f) - w * BW)) ** n
def OC(w: Nat, p: Nat, q: Nat) -> Real:
    i = PL(p, 0) + PL(q, 0)
    j = PL(p, 1) + PL(q, 1)
    k = PL(p, 2) + PL(q, 2)
    return Mom(i) * Mom(j) * Mom(k) * Rad(w, PX(p), PX(q), i // 2 + j // 2 + k // 2)
@table(16, 16)
def HC1(t: Nat, i: Nat) -> Real:
    return qm_gauss_coefficient(t, t - i, 1)
def HC(t: Nat, i: Nat, x: Real) -> Real:
    return HC1(t, i) * x ** (t - 2 * i)
@table(NAL, 3, 6)
def E0(p: Nat, d: Nat, t: Nat) -> Real:
    return qm_product(Ex(PX(p)), Cen(PC(p), d), PL(p, d), 0, Cen(PC(p), d), 0, t)
def CF0(s: Nat, r: Nat, n: Nat) -> Real:
    a = Ex(SX(s))
    b = Ex(SX(r))
    return (-2 * (a * b / (a + b))) ** n * boys(n, a * b / (a + b) * (
        (Cen(SC(s), 0) - Cen(SC(r), 0)) ** 2 + (Cen(SC(s), 1) - Cen(SC(r), 1)) ** 2 + (Cen(SC(s), 2) - Cen(SC(r), 2)) ** 2))
@table(NSH, PN(11), 11)
def CFT(s: Nat, r: Nat, n: Nat) -> Real:
    return CF0(s, r, n) if s < NSH and s <= r and n <= SL(s) + SL(r) else 0
def CF(s: Nat, r: Nat, n: Nat) -> Real:
    return CFT(s, r, n) if s < NSH and s <= r and n <= SL(s) + SL(r) else CF0(s, r, n)
def CH0(s: Nat, r: Nat, t: Nat, u: Nat, v: Nat) -> Real:
    x = Cen(SC(s), 0) - Cen(SC(r), 0)
    y = Cen(SC(s), 1) - Cen(SC(r), 1)
    z = Cen(SC(s), 2) - Cen(SC(r), 2)
    return sum(HC(t, i, x) * sum(HC(u, j, y) * sum(HC(v, k, z) * CF(s, r, t - i + (u - j) + (v - k))
        for k in range(v // 2 + 1)) for j in range(u // 2 + 1)) for i in range(t // 2 + 1))
@table(NSB, NSB, 286)
def CHT(s: Nat, r: Nat, i: Nat) -> Real:
    return CH0(s, r, TT(i, 0), TT(i, 1), TT(i, 2)) if s <= r and TT(i, 0) + TT(i, 1) + TT(i, 2) <= SL(s) + SL(r) else 0
def CH(s: Nat, r: Nat, t: Nat, u: Nat, v: Nat) -> Real:
    i = TI(t, u, v)
    return (CHT(s, r, i) if r < NSB and TT(i, 0) == t and TT(i, 1) == u and TT(i, 2) == v and s <= r and t + u + v <= SL(s) + SL(r)
        else CH0(s, r, t, u, v))
def Sg(n: Nat, x: Real) -> Real:
    return x if n % 2 == 0 else -x
def GR(p: Nat, q: Nat) -> Real:
    a = Ex(PX(p))
    b = Ex(PX(q))
    def inn(t: Nat, u: Nat, v: Nat) -> Real:
        return sum(E0(q, 0, PL(q, 0) - 2 * i) * sum(E0(q, 1, PL(q, 1) - 2 * j) * sum(E0(q, 2, PL(q, 2) - 2 * k) *
            Sg(PL(q, 0) - 2 * i + (PL(q, 1) - 2 * j) + (PL(q, 2) - 2 * k),
                CH(PS(p), PS(q), t + (PL(q, 0) - 2 * i), u + (PL(q, 1) - 2 * j), v + (PL(q, 2) - 2 * k)))
            for k in range(PL(q, 2) // 2 + 1)) for j in range(PL(q, 1) // 2 + 1)) for i in range(PL(q, 0) // 2 + 1))
    return PIE * sqrt(PIE / (a + b)) / (a * b) * sum(E0(p, 0, PL(p, 0) - 2 * i) * sum(E0(p, 1, PL(p, 1) - 2 * j) * sum(E0(p, 2, PL(p, 2) - 2 * k) *
        inn(PL(p, 0) - 2 * i, PL(p, 1) - 2 * j, PL(p, 2) - 2 * k)
        for k in range(PL(p, 2) // 2 + 1)) for j in range(PL(p, 1) // 2 + 1)) for i in range(PL(p, 0) // 2 + 1))
@table(NAL, NAL)
def GT(p: Nat, q: Nat) -> Real:
    return 0 if p < q else GR(p, q) if PS(p) <= PS(q) else GR(q, p)
def GG(p: Nat, q: Nat) -> Real:
    return GT(q, p) if p < q else GT(p, q)

# The local potential: for each atom two wide Gaussians, and the rest.
def LoC(j: Nat) -> Real: ...
def LoE(j: Nat) -> Nat: ...
def HiN(c: Nat) -> Nat: ...
def HiC(c: Nat, j: Nat) -> Real: ...
def HiD(c: Nat, j: Nat) -> Real: ...
def LamH(c: Nat) -> Real: ...
def SLB(s: Nat) -> Nat: ...
@table(10, 26)
def HiE(c: Nat, j: Nat) -> Real:
    return abs(HiD(c, j))
@table(NSH, NSB)
def PP(s: Nat, r: Nat) -> Real:
    return Ex(SX(s)) + Ex(SX(r))
@table(NSH, NSB, 3)
def PQ(s: Nat, r: Nat, d: Nat) -> Real:
    return (Ex(SX(s)) * Cen(SC(s), d) + Ex(SX(r)) * Cen(SC(r), d)) / PP(s, r)
def RT(p: Real, q: Real, d: Real, n: Nat) -> Real:
    m = p * q / (p + q)
    return Vol(p + q) * exp(-m * d) * (-2 * m) ** n
def RF0(k: Nat, c: Nat, s: Nat, r: Nat, n: Nat) -> Real:
    p = PP(s, r)
    d = (PQ(s, r, 0) - Cen(c, 0)) ** 2 + (PQ(s, r, 1) - Cen(c, 1)) ** 2 + (PQ(s, r, 2) - Cen(c, 2)) ** 2
    return (sum(HiC(c, j) * RT(p, HiE(c, j) + BW + BW, d, n) for j in range(HiN(c))) if k == 0 else
        sum((1 if j == i else 2) * (HiC(c, i) * HiC(c, j)) * RT(p, HiE(c, i) + BW + (HiE(c, j) + BW), d, n) for i in range(HiN(c)) for j in range(i + 1)) if k == 1 else
        sum(LoC(c * 2 + j) * RT(p, Ex(LoE(c * 2 + j)), d, n) for j in range(2)) if k == 2 else
        sum(HiC(c, j) * RT(p, HiE(c, j), d, n) for j in range(HiN(c))))
def Need(k: Nat, s: Nat, r: Nat) -> Nat:
    return SL(s) + SLB(r) + 1 if k == 4 else SLB(s) + SLB(r) + 1 if r <= s else 0
def RowK(w: Nat) -> Nat:
    return min(w // NSB, 4)
def RowS(w: Nat) -> Nat:
    return w - RowK(w) * NSB
@table(4 * NSB + NSH, NSB, 10, 9)
def RFT(w: Nat, r: Nat, c: Nat, n: Nat) -> Real:
    return RF0(RowK(w), c, RowS(w), r, n) if n < Need(RowK(w), RowS(w), r) and (RowK(w) < 3 or c == SC(RowS(w))) else 0
def RF(k: Nat, c: Nat, s: Nat, r: Nat, n: Nat) -> Real:
    w = k * NSB + s
    return RFT(w, r, c, n) if RowK(w) == k and RowS(w) == s and n < Need(k, s, r) and (k < 3 or c == SC(s)) else RF0(k, c, s, r, n)
def HR(k: Nat, c: Nat, s: Nat, r: Nat, t: Nat, u: Nat, v: Nat) -> Real:
    x = PQ(s, r, 0) - Cen(c, 0)
    y = PQ(s, r, 1) - Cen(c, 1)
    z = PQ(s, r, 2) - Cen(c, 2)
    return sum(HC(t, i, x) * sum(HC(u, j, y) * sum(HC(v, l, z) * RF(k, c, s, r, t - i + (u - j) + (v - l))
        for l in range(v // 2 + 1)) for j in range(u // 2 + 1)) for i in range(t // 2 + 1))
@table(20, 20)
def L2E(i: Nat, j: Nat) -> Real:
    return Ex(LoE(i)) + Ex(LoE(j))
@table(20, 20)
def L2C(i: Nat, j: Nat) -> Real:
    return (1 if j == i else 2) * (LoC(i) * LoC(j)) * exp(-(Ex(LoE(i)) * Ex(LoE(j)) / L2E(i, j)) * (
        (Cen(j // 2, 0) - Cen(i // 2, 0)) ** 2 + (Cen(j // 2, 1) - Cen(i // 2, 1)) ** 2 + (Cen(j // 2, 2) - Cen(i // 2, 2)) ** 2))
@table(20, 20, 3)
def L2X(i: Nat, j: Nat, d: Nat) -> Real:
    return (Ex(LoE(i)) * Cen(i // 2, d) + Ex(LoE(j)) * Cen(j // 2, d)) / L2E(i, j)
def GD(t: Nat, m: Real, x: Real, f: Real) -> Real:
    return f if t == 0 else m * x * f if t == 1 else sum(HC(t, i, x) * m ** (t - i) for i in range(t // 2 + 1)) * f
def HG(p: Real, q: Real, x: Real, y: Real, z: Real, t: Nat, u: Nat, v: Nat) -> Real:
    m = p * q / (p + q)
    w = -2 * m
    return GD(t, w, x, GD(u, w, y, GD(v, w, z, Vol(p + q) * exp(-m * (x * x + y * y + z * z)))))
def HV0(k: Nat, s: Nat, r: Nat, t: Nat, u: Nat, v: Nat) -> Real:
    return (HR(4, SC(s), s, r, t, u, v) if k == 4 else
        sum(L2C(i, j) * HG(PP(s, r), L2E(i, j), PQ(s, r, 0) - L2X(i, j, 0), PQ(s, r, 1) - L2X(i, j, 1), PQ(s, r, 2) - L2X(i, j, 2), t, u, v)
            for i in range(20) for j in range(i + 1)) if k == 3 else
        sum((1 / LamH(c) if k == 1 else 1) * HR(k, c, s, r, t, u, v) for c in range(10)))
@table(4 * NSB + NSH, NSB, 165)
def HVT(w: Nat, r: Nat, i: Nat) -> Real:
    return HV0(RowK(w), RowS(w), r, TT(i, 0), TT(i, 1), TT(i, 2)) if TT(i, 0) + TT(i, 1) + TT(i, 2) < Need(RowK(w), RowS(w), r) else 0
def HV(k: Nat, s: Nat, r: Nat, t: Nat, u: Nat, v: Nat) -> Real:
    w = k * NSB + s
    i = TI(t, u, v)
    return (HVT(w, r, i) if RowK(w) == k and RowS(w) == s and TT(i, 0) == t and TT(i, 1) == u and TT(i, 2) == v and t + u + v < Need(k, s, r)
        else HV0(k, s, r, t, u, v))
def EP0(s: Nat, i: Nat, r: Nat, j: Nat, d: Nat, t: Nat) -> Real:
    return 0 if i + j < t else qm_product(Ex(SX(s)), Cen(SC(s), d), i, Ex(SX(r)), Cen(SC(r), d), j, t)
@table(PN(6), PN(8), 3, 9)
def EPT(i: Nat, j: Nat, d: Nat, t: Nat) -> Real:
    return EP0(IS(i), IL(i), IS(j), IL(j), d, t)
def EP(p: Nat, q: Nat, d: Nat, t: Nat) -> Real:
    return EPT(PI(p, d), PI(q, d), d, t) if Bad(p) == 0 and Bad(q) == 0 else EP0(PS(p), PL(p, d), PS(q), PL(q, d), d, t)
def PM(k: Nat, p: Nat, q: Nat) -> Real:
    return sum(EP(p, q, 0, t) * sum(EP(p, q, 1, u) * sum(EP(p, q, 2, v) * HV(k, PS(p), PS(q), t, u, v)
        for v in range(PL(p, 2) + PL(q, 2) + 1)) for u in range(PL(p, 1) + PL(q, 1) + 1)) for t in range(PL(p, 0) + PL(q, 0) + 1))

# Onsager's inequality, scale by scale. Block b has the weight exp(-2 BB r^2) sum BP exp(-BE r^2).
def KA(k: Nat) -> Real: ...
def KW(k: Nat) -> Real: ...
def BK(b: Nat) -> Nat: ...
def BC(b: Nat) -> Nat: ...
def BN(b: Nat) -> Nat: ...
def BBD(b: Nat) -> Real: ...
def BED(b: Nat, i: Nat) -> Real: ...
def BP(b: Nat, i: Nat) -> Real: ...
def BQ(b: Nat, i: Nat) -> Real: ...
def FN(b: Nat, c: Nat) -> Nat: ...
def FC(b: Nat, c: Nat, l: Nat) -> Real: ...
def FE(b: Nat, c: Nat, l: Nat) -> Real: ...
def CT(k: Nat) -> Real: ...
def CW(k: Nat) -> Real: ...
def Mesh(i: Nat) -> Real: ...
def Hard(c: Nat) -> Real: ...
def VSl(c: Nat) -> Real: ...
NK = PN(13)
NBL = PN(14)
NMS = PN(15)
NKC = PN(16)
def BB(b: Nat) -> Real:
    return abs(BBD(b))
def BE(b: Nat, i: Nat) -> Real:
    return abs(BED(b, i))
def BA(b: Nat) -> Real:
    return KA(BK(b))
def KC(b: Nat, i: Nat) -> Real:
    return BP(b, i) * Vol(BA(b) + BA(b) + (BB(b) + BB(b) + BE(b, i)))
def KB(b: Nat, i: Nat) -> Real:
    return (BA(b) + BA(b)) * (BB(b) + BB(b) + BE(b, i)) / (BA(b) + BA(b) + (BB(b) + BB(b) + BE(b, i)))
def GB(c: Real, a: Real, r: Real, s: Real, k: Nat) -> Real:
    return (c if k == 0 else 0) if a == 0 else qm_below_gaussian(c, a, 7, r, s, k)
def Tri0(a: Real, x: Nat, b: Real, y: Nat, c: Real, z: Nat) -> Real:
    return prod(Tri(a, Cen(x, d), 0, b, Cen(y, d), 0, c, Cen(z, d)) for d in range(3))
HART = sum(sum(FC(b, c, l) * sum(FC(b, d, m) * sum(BQ(b, i) * Tri0(FE(b, c, l), c, FE(b, d, m), d, BE(b, i) - BB(b) - BB(b), BC(b))
    for i in range(BN(b))) for d in range(10) for m in range(FN(b, d))) for c in range(10) for l in range(FN(b, c))) for b in range(NBL)) / 2
def R1(r: Real, s: Real, k: Nat) -> Real:
    return qm_below_poles(0, 1, 7, r, s, k) + sum(GB(-KW(j), KA(j) / 2, r, s, k) for j in range(NK)) + sum(GB(-CW(j), CT(j), r, s, k) for j in range(NKC))
def R2(b: Nat, r: Real, s: Real, k: Nat) -> Real:
    return sum(GB(BP(b, i) * BQ(b, j), BE(b, i) + BE(b, j), r, s, k) for i in range(BN(b)) for j in range(BN(b)))
def R3(b: Nat, r: Real, s: Real, k: Nat) -> Real:
    return sum(GB(BQ(b, j), BE(b, j), r, s, k) for j in range(BN(b)))
def R4(c: Nat, r: Real, s: Real, k: Nat) -> Real:
    return (qm_below_poles(Hard(c), -NucZ(c), 7, r, s, k)
        + sum(GB(FC(b, c, l) * Vol(FE(b, c, l) + BA(b)), FE(b, c, l) * BA(b) / (FE(b, c, l) + BA(b)), r, s, k) for b in range(NBL) for l in range(FN(b, c)))
        + sum(GB(-(KC(b, i) / 2), KB(b, i), r, s, k) for b in range(NBL) for i in range(BN(b) if BC(b) == c else 0))
        + sum(GB(-HiC(c, j), HiE(c, j) + (BW + BW), r, s, k) for j in range(HiN(c)))
        + sum(GB(-LoC(c * 2 + j), Ex(LoE(c * 2 + j)), r, s, k) for j in range(2)))
assert all(0 < KA(k) for k in range(NK)) and all(0 < CT(k) and 0 < CW(k) for k in range(NKC)) and all(0 < Hard(c) for c in range(10))
assert all(BK(b) < NK and BC(b) < 10 and all(BB(b) < FE(b, c, l) for c in range(10) for l in range(FN(b, c))) for b in range(NBL))
assert all(-0.000000001 <= R1(Mesh(i), Mesh(i + 1), 0) + sum(min(0, R1(Mesh(i), Mesh(i + 1), k + 1)) for k in range(7)) for i in range(NMS))
assert all(1 <= R2(b, Mesh(i), Mesh(i + 1), 0) + sum(min(0, R2(b, Mesh(i), Mesh(i + 1), k + 1)) for k in range(7)) for b in range(NBL) for i in range(NMS))
assert all(0 <= R3(b, Mesh(i), Mesh(i + 1), 0) + sum(min(0, R3(b, Mesh(i), Mesh(i + 1), k + 1)) for k in range(7)) for b in range(NBL) for i in range(NMS))
assert all(VSl(c) <= R4(c, Mesh(i), Mesh(i + 1), 0) + sum(min(0, R4(c, Mesh(i), Mesh(i + 1), k + 1)) for k in range(7)) for c in range(10) for i in range(NMS))
assert 0 < NMS and Mesh(0) == 0 and Mesh(NMS) == 0

# Vectors: windows of the primitives. Cluster c has the primitives DO(c) + p, and the modes MO(c) + a, holes first.
def VO(v: Nat) -> Nat: ...
def VL(v: Nat) -> Nat: ...
def VF(v: Nat) -> Nat: ...
def VD(i: Nat) -> Real: ...
def DO(c: Nat) -> Nat: ...
def MO(c: Nat) -> Nat: ...
def JO(c: Nat) -> Nat: ...
def XO(c: Nat) -> Nat: ...
def NP(c: Nat) -> Nat: ...
def NE(c: Nat) -> Nat: ...
def NH(c: Nat) -> Nat: ...
def NX(c: Nat) -> Nat: ...
def NJ(c: Nat) -> Nat: ...
def XA(i: Nat) -> Nat: ...
def XB(i: Nat) -> Nat: ...
def PRD(c: Nat, p: Nat, q: Nat) -> Nat: ...
def INV(c: Nat, j: Nat, p: Nat) -> Nat: ...
def QO(b: Nat, c: Nat) -> Nat: ...
def QN(b: Nat, c: Nat) -> Nat: ...
def RB(r: Nat) -> Nat: ...
def RP(r: Nat) -> Nat: ...
def RL(r: Nat) -> Nat: ...
def RI(r: Nat, d: Nat) -> Nat: ...
def WS(b: Nat, i: Nat) -> Nat: ...
def WL(b: Nat, i: Nat) -> Nat: ...
def WN(b: Nat) -> Nat: ...
def RM(r: Nat, x: Nat) -> Real: ...
def Eta(b: Nat) -> Real: ...
def XF(c: Nat, x: Nat, k: Nat, a: Nat) -> Real: ...
def XR(c: Nat, x: Nat, i: Nat, k: Nat) -> Real: ...
def YF(c: Nat, i: Nat, a: Nat) -> Real: ...
def LamC(c: Nat) -> Real: ...
NR = PN(17)
MP = PN(18)
MH = PN(19)
MX = PN(20)
MJ = PN(21)
NXT = PN(22)
DEL = PV(1)
def VC(v: Nat, j: Nat) -> Real:
    return VD(VF(v) + j)
@table(10, MP, MP)
def EC(c: Nat, a: Nat, p: Nat) -> Real:
    return VC(MO(c) + a, p) if a < NE(c) and p < NP(c) else 0
def SE(b: Nat, s: Nat) -> Real:
    return BA(b) * Ex(SX(s)) / (BA(b) - Ex(SX(s)))
def W1(b: Nat, s: Nat, l: Nat, r: Nat, m: Nat, d: Nat, i: Nat) -> Real:
    return Tri(SE(b, s), Cen(SC(s), d), l, SE(b, r), Cen(SC(r), d), m, BE(b, i) - BB(b) - BB(b), Cen(BC(b), d))
@table(PN(23), PN(24), PN(24), 3, 9)
def W1T(b: Nat, u: Nat, v: Nat, d: Nat, i: Nat) -> Real:
    return W1(b, WS(b, u), WL(b, u), WS(b, v), WL(b, v), d, i) if u < WN(b) and v < WN(b) and i < BN(b) else 0
@table(NR, 10, PN(25))
def GS0(r: Nat, c: Nat, j: Nat) -> Real:
    b = RB(r)
    s = QO(b, c) + j
    return sum(BQ(b, i) * (W1T(b, RI(r, 0), RI(s, 0), 0, i) * W1T(b, RI(r, 1), RI(s, 1), 1, i) * W1T(b, RI(r, 2), RI(s, 2), 2, i))
        for i in range(BN(b))) if j < QN(b, c) else 0
@table(10, MX, NR)
def GM(c: Nat, x: Nat, r: Nat) -> Real:
    o = QO(RB(r), c)
    return sum(RM(o + j, x) * GS0(r, c, j) for j in range(QN(RB(r), c))) if x < NX(c) and c <= PC(RP(r)) else 0
def GB1(b: Nat, c: Nat, x: Nat, d: Nat, y: Nat) -> Real:
    o = QO(b, c)
    return sum(RM(o + j, x) * GM(d, y, o + j) for j in range(QN(b, c)))
@table(2, NBL)
def EW(w: Nat, b: Nat) -> Real:
    return 1 + Eta(b) if w == 0 else (1 + Eta(b)) ** 2 / Eta(b)
@table(2, 10, MX, 10, MX)
def GamT(w: Nat, c: Nat, x: Nat, d: Nat, y: Nat) -> Real:
    return sum(EW(w, b) * GB1(b, c, x, d, y) for b in range(NBL)) if d <= c and x < NX(c) and y < NX(d) else 0
def Gam(w: Nat, c: Nat, x: Nat, d: Nat, y: Nat) -> Real:
    return GamT(w, c, x, d, y) if d <= c else GamT(w, d, y, c, x)
def CV1(a: Real, e: Real, l: Nat, i: Nat) -> Real:
    return (a / (e + a)) ** i * Bin(l, i) * (sqrt(PIE / (e + a)) * (Mom(l - i) / (e + a) ** ((l - i) // 2)))
@table(MP, NR)
def CV(p: Nat, r: Nat) -> Real:
    a = BA(RB(r))
    q = RP(r)
    e = SE(RB(r), PS(q))
    return sum(CV1(a, e, PL(q, 0), i) * CV1(a, e, PL(q, 1), j) * CV1(a, e, PL(q, 2), k) if RL(r) + TI(i, j, k) == p else 0
        for i in range(PL(q, 0) + 1) for j in range(PL(q, 1) + 1) for k in range(PL(q, 2) + 1))
@table(10, MX, MP)
def GC(c: Nat, x: Nat, p: Nat) -> Real:
    return sum(RM(QO(b, c) + j, x) * CV(p, QO(b, c) + j) for b in range(NBL) for j in range(QN(b, c))) if x < NX(c) and p < NP(c) else 0
@table(10, MX, MH, MP)
def XX(c: Nat, x: Nat, i: Nat, a: Nat) -> Real:
    return sum(XR(c, x, i, k) * XF(c, x, k, a) for k in range(NH(c)))
@table(10, MX, MH, MP)
def XP(c: Nat, x: Nat, i: Nat, p: Nat) -> Real:
    return sum(XX(c, x, i, a) * EC(c, a, p) for a in range(NE(c))) if x < NX(c) and i < NH(c) and p < NP(c) else 0
@table(10, MH, MJ)
def G3(c: Nat, i: Nat, j: Nat) -> Real:
    return sum(EC(c, i, q) * OC(0, JO(c) + j, DO(c) + q) if Par(JO(c) + j) == Par(DO(c) + q) else 0 for q in range(NP(c))) if i < NH(c) and j < NJ(c) else 0
@table(10, MX, MH, MP)
def G4(c: Nat, x: Nat, i: Nat, p: Nat) -> Real:
    return sum(GC(c, x, q) * G3(c, i, PRD(c, p, q)) for q in range(NP(c))) if x < NX(c) and i < NH(c) and p < NP(c) else 0
@table(10, MX, MH, MP)
def G5(c: Nat, x: Nat, i: Nat, a: Nat) -> Real:
    return sum(EC(c, a, p) * G4(c, x, i, p) for p in range(NP(c))) if x < NX(c) and i < NH(c) and a < NE(c) else 0
@table(10, MH + 2, MP, MP)
def YY(c: Nat, v: Nat, p: Nat, q: Nat) -> Real:
    return (sum(GC(c, x, p) * XP(c, x, v, q) for x in range(NX(c))) if v < NH(c) else
        sum(GC(c, x, p) * GC(c, x, q) for x in range(NX(c))) if v == NH(c) else sum(EC(c, i, p) * EC(c, i, q) for i in range(NH(c))))
@table(10, MH + 2, MJ)
def MG(c: Nat, v: Nat, j: Nat) -> Real:
    return sum(YY(c, v, p, INV(c, j, p)) if INV(c, j, p) < NP(c) else 0 for p in range(NP(c)))
@table(10, MH, MP)
def YP(c: Nat, i: Nat, p: Nat) -> Real:
    return sum(YF(c, i, a) * EC(c, a, p) for a in range(NE(c)))
def MW(w: Nat, c: Nat, v: Nat, q: Nat) -> Real:
    o = JO(c)
    s = Par(q)
    return sum(MG(c, v, j) * OC(w, o + j, q) if Par(o + j) == s else 0 for j in range(NJ(c)))
def RW(c: Nat, i: Nat, q: Nat) -> Real:
    return MW(1, c, i, q) - sum(YP(c, i, p) * OC(1, DO(c) + p, q) if Par(DO(c) + p) == Par(q) else 0 for p in range(NP(c)))
@table(10, MH, MJ)
def RWJ(c: Nat, i: Nat, j: Nat) -> Real:
    return RW(c, i, JO(c) + j) if i < NH(c) and j < NJ(c) else 0
@table(10, MH, MP)
def RWP(c: Nat, i: Nat, p: Nat) -> Real:
    return RW(c, i, DO(c) + p) if i < NH(c) and p < NP(c) else 0
def LL(c: Nat, i: Nat, k: Nat) -> Real:
    return sum(MG(c, k, j) * RWJ(c, i, j) for j in range(NJ(c))) - sum(YP(c, k, p) * RWP(c, i, p) for p in range(NP(c)))
PAU = show(sum(sum(MG(c, NH(c) + 1, j) * MW(0, c, NH(c), JO(c) + j) for j in range(NJ(c)))
    - sum(G5(c, x, i, a) * G5(c, x, i, a) for x in range(NX(c)) for i in range(NH(c)) for a in range(NE(c))) for c in range(10)))
@table(10, MP, MX, MH)
def XW(c: Nat, a: Nat, x: Nat, k: Nat) -> Real:
    return XF(c, x, k, a) + sum(XR(c, x, i, k) * (DEL * XX(c, x, i, a) + G5(c, x, i, a)) for i in range(NH(c)))
@table(10, MP, MP)
def AB(c: Nat, a: Nat, b: Nat) -> Real:
    return ((YF(c, a, b) - (LL(c, a, b) / (4 * LamC(c)) if b < NH(c) else 0) if a < NH(c) else 0)
        - sum(XW(c, a, x, k) * XF(c, x, k, b) for x in range(NX(c)) for k in range(NH(c))))
@table(10, 10, MH, MX, MP)
def T1(c: Nat, d: Nat, j: Nat, x: Nat, q: Nat) -> Real:
    return sum(GamT(0, c, x, d, y) * XP(d, y, j, q) for y in range(NX(d))) if d <= c and j < NH(d) and x < NX(c) and q < NP(d) else 0
@table(10, 10, MP, MP)
def OVC(c: Nat, d: Nat, q: Nat, p: Nat) -> Real:
    return OV(DO(c) + p, DO(d) + q) if p < NP(c) and q < NP(d) else 0
@table(10, 10, MH, MX, MP)
def T2(c: Nat, d: Nat, i: Nat, x: Nat, q: Nat) -> Real:
    return sum(XP(c, x, i, p) * OVC(c, d, q, p) for p in range(NP(c))) if d <= c and i < NH(c) and x < NX(c) and q < NP(d) else 0
@table(10, 10, MH, MH)
def HH(c: Nat, d: Nat, i: Nat, j: Nat) -> Real:
    return sum(T1(c, d, j, x, q) * T2(c, d, i, x, q) for x in range(NX(c)) for q in range(NP(d))) if d <= c and i < NH(c) and j < NH(d) else 0
assert 0 < DEL and all(0 < Eta(b) for b in range(NBL)) and all(NH(c) <= NE(c) and 0 < LamC(c) for c in range(10))
assert all(VO(MO(c) + a) == DO(c) and VL(MO(c) + a) == NP(c) for c in range(10) for a in range(NE(c)))
assert all(PC(DO(c) + p) == c and BW < Ex(PX(DO(c) + p)) for c in range(10) for p in range(NP(c)))
assert all(PC(JO(c) + j) == c and BW < Ex(PX(JO(c) + j)) for c in range(10) for j in range(NJ(c)))
assert all(PRD(c, p, q) < NJ(c) and INV(c, PRD(c, p, q), p) == q and Ex(PX(JO(c) + PRD(c, p, q))) == Ex(PX(DO(c) + p)) + Ex(PX(DO(c) + q))
    and all(PL(JO(c) + PRD(c, p, q), d) == PL(DO(c) + p, d) + PL(DO(c) + q, d) for d in range(3)) for c in range(10) for p in range(NP(c)) for q in range(NP(c)))
assert all(NP(c) <= INV(c, j, p) or PRD(c, p, INV(c, j, p)) == j for c in range(10) for j in range(NJ(c)) for p in range(NP(c)))
assert all(QO(b, c) + j < NR and RB(QO(b, c) + j) == b and PC(RP(QO(b, c) + j)) == c for b in range(NBL) for c in range(10) for j in range(QN(b, c)))
assert all(Ex(PX(RP(r))) < BA(RB(r)) and BB(RB(r)) < SE(RB(r), PS(RP(r)))
    and all(RI(r, d) < WN(RB(r)) and WS(RB(r), RI(r, d)) == PS(RP(r)) and WL(RB(r), RI(r, d)) == PL(RP(r), d) for d in range(3))
    and all(RL(r) + TI(i, j, k) < NP(PC(RP(r))) and PS(DO(PC(RP(r))) + (RL(r) + TI(i, j, k))) == PS(RP(r)) and PL(DO(PC(RP(r))) + (RL(r) + TI(i, j, k)), 0) == i
        and PL(DO(PC(RP(r))) + (RL(r) + TI(i, j, k)), 1) == j and PL(DO(PC(RP(r))) + (RL(r) + TI(i, j, k)), 2) == k
        for i in range(PL(RP(r), 0) + 1) for j in range(PL(RP(r), 1) + 1) for k in range(PL(RP(r), 2) + 1)) for r in range(NR))
assert all(XO(c) + x < NXT and XA(XO(c) + x) == c and XB(XO(c) + x) == x for c in range(10) for x in range(NX(c)))
assert psd(NXT, lambda i, j: (real(1) if i == j else 0) - Gam(1, XA(i), XB(i), XA(j), XB(j)))
@table(10, MP, MP)
def EO(c: Nat, a: Nat, q: Nat) -> Real:
    return sum(EC(c, a, p) * OVC(c, c, q, p) for p in range(NP(c)))
assert all(psd(NE(c), lambda a, b: (real(1) if a == b else 0) - sum(EC(c, b, q) * EO(c, a, q) for q in range(NP(c)))) for c in range(10))
assert all(sum(XR(c, x, i, k) * XR(c, x, i, k) for k in range(NH(c)) for i in range(NH(c))) <= 1 for c in range(10) for x in range(NX(c)))

# The short-range repulsion of the six 1s pairs.
def TH(c: Nat, k: Nat) -> Real: ...
def CP(c: Nat, i: Nat) -> Real: ...
VPH = PN(26)
CB = abs(PV(2))
CA = abs(PV(3))
def VE(v: Nat, j: Nat) -> Real:
    return Ex(PX(VO(v) + j))
@table(6, 8, 8)
def DC(c: Nat, i: Nat, j: Nat) -> Real:
    return (1 if j == i else 2) * (VC(VPH + c, i) * VC(VPH + c, j))
@table(6, 8, 8)
def DE(c: Nat, i: Nat, j: Nat) -> Real:
    return VE(VPH + c, i) + VE(VPH + c, j)
def DI(c: Nat, e: Real) -> Real:
    return sum(DC(c, i, j) * Vol(DE(c, i, j) + e) for i in range(VL(VPH + c)) for j in range(i + 1))
def JC(c: Nat, i: Nat, j: Nat, b: Real, d: Real) -> Real:
    return DC(c, i, j) * Vol(b + DE(c, i, j) + d)
def JE(c: Nat, i: Nat, j: Nat, b: Real, d: Real) -> Real:
    return b + (b + DE(c, i, j)) * d / (b + DE(c, i, j) + d)
def JJ(c: Nat, b: Real, d: Real, e: Real) -> Real:
    return sum(JC(c, i, j, b, d) * DI(c, JE(c, i, j, b, d) + e) for i in range(VL(VPH + c)) for j in range(i + 1))
def TB(k: Nat) -> Real:
    return 0 if k == NKC * 2 else CB if k % 2 == 0 else 2 * CB
def TD(k: Nat) -> Real:
    return 0 if k == NKC * 2 else CT(k // 2) - TB(k) / 2
def TW(k: Nat) -> Real:
    return (2 if k % 2 == 0 else -1) * CA * CW(k // 2)
def TC(c: Nat, k: Nat) -> Real:
    return CP(c, 0) if k == NKC * 2 else TH(c, k // 2) * TW(k)
def CLam(c: Nat) -> Real:
    return sum(TH(c, k // 2) ** 2 * TW(k) * JJ(c, TB(k), TD(k), 0) for k in range(NKC * 2))
@table(6)
def CX2(c: Nat) -> Real:
    return sum(TC(c, k) * JJ(c, TB(k) + TB(l), TD(k) + TD(l), 0) * TC(c, l) for k in range(NKC * 2 + 1) for l in range(NKC * 2 + 1))
def VN(v: Nat) -> Real:
    return sum(VC(v, i) * sum(VC(v, j) * OV(VO(v) + i, VO(v) + j) for j in range(VL(v))) for i in range(VL(v)))
def CQ(c: Nat, e: Real) -> Real:
    return (sum(TC(c, l) * JJ(c, TB(l), TD(l), e) for l in range(NKC * 2 + 1))
        - 2 * sum(VC(VPH + c, i) * sum(VC(VPH + 6 + c, j) * Vol(VE(VPH + 6 + c, j) + (VE(VPH + c, i) + e)) for j in range(VL(VPH + 6 + c))) for i in range(VL(VPH + c))))
@table(6)
def CDel(c: Nat) -> Real:
    return sum(TC(c, k) * sum(JC(c, i, j, TB(k), TD(k)) * CQ(c, JE(c, i, j, TB(k), TD(k))) for i in range(VL(VPH + c)) for j in range(i + 1))
        for k in range(NKC * 2 + 1)) + VN(VPH + 6 + c)
@table(6)
def CAl(c: Nat) -> Real:
    return CLam(c) * (1 + CP(c, 0) / CP(c, 1))
def CEta(c: Nat) -> Real:
    return (1 - CP(c, 2)) / CAl(c)
def CPhi(c: Nat) -> Real:
    return -(CP(c, 0) * (CP(c, 0) + CP(c, 1)) / 2) / CAl(c)
CCON = show(sum((2 * show(CDel(c)) / CP(c, 2) + CX2(c)) / CAl(c) for c in range(6)))
assert all(PC(VO(VPH + v) + j) == v % 6 and all(PL(VO(VPH + v) + j, d) == 0 for d in range(3)) for v in range(12) for j in range(VL(VPH + v)))
assert all(CB <= CT(k) for k in range(NKC))
assert all(VN(VPH + c) <= 1 and 0 < CLam(c) and 0 < CP(c, 0) and 0 < CP(c, 1) and 0 < CP(c, 2) for c in range(6))

# Sums of Gaussians that are nonnegative everywhere. Problem 0: the cells dominate the potential. 1: their use of kinetic energy.
# 2: the cores share the short range. 3 + k: the blocks share scale k.
def OM(j: Nat) -> Real: ...
def KO(k: Nat) -> Nat: ...
def KN(k: Nat) -> Nat: ...
def NQ(n: Nat) -> Nat: ...
def NC(n: Nat) -> Nat: ...
def ND(n: Nat) -> Nat: ...
def NO(n: Nat, d: Nat) -> Real: ...
def NW(n: Nat) -> Real: ...
NCE = PN(27)
NNO = PN(28)
KAP = PV(4)
LAM = PV(5)
EPS = PV(6)
def CN(q: Nat) -> Nat:
    return 20 + 10 + NCE if q == 0 else NCE if q == 1 else 12 if q == 2 else KN(q - 3) * 9
def CK(q: Nat) -> Real:
    return KAP - LAM if q == 0 else EPS if q == 1 else 1 if q == 2 else KW(q - 3)
def CC0(q: Nat, j: Nat) -> Real:
    return ((LoC(j) if j < 20 else -(LamH(j - 20) + LamC(j - 20)) if j < 30 else
            OM(j - 30) * Ex(PX(NDI + (j - 30))) + (HiC((j - 30) // 26, (j - 30) % 26) if j - 30 < 260 and (j - 30) % 26 < HiN((j - 30) // 26) else 0)) if q == 0 else
        -OM(j) if q == 1 else (-2 * CA if j % 2 == 0 else CA) if q == 2 else -KC(KO(q - 3) + j // 9, j % 9) if j % 9 < BN(KO(q - 3) + j // 9) else 0)
def OME(j: Nat) -> Real: ...
def CE0(q: Nat, j: Nat) -> Real:
    return ((Ex(LoE(j)) if j < 20 else BW + BW if j < 30 else Ex(PX(NDI + (j - 30)))) if q == 0 else
        OME(j) if q == 1 else (2 * CB if j % 2 == 0 else 4 * CB) if q == 2 else KB(KO(q - 3) + j // 9, j % 9))
def CI0(q: Nat, j: Nat) -> Nat:
    return (j // 2 if j < 20 else j - 20 if j < 30 else PC(NDI + (j - 30))) if q == 0 else PC(NDI + j) if q == 1 else j // 2 if q == 2 else BC(KO(q - 3) + j // 9)
@table(NK + 3, NCE + 30)
def CC(q: Nat, j: Nat) -> Real:
    return CC0(q, j) if j < CN(q) else 0
@table(NK + 3, NCE + 30)
def CE(q: Nat, j: Nat) -> Real:
    return CE0(q, j) if j < CN(q) else 0
def Gap(x: Real, l: Real, h: Real) -> Real:
    return (l - x) ** 2 if x < l else (x - h) ** 2 if h < x else 0
def Far(c: Real, a: Real, d: Real) -> Real:
    return c * exp(-a * d) if c < 0 else 0
def Node(c: Real, a: Real, h: Real, y: Real) -> Real:
    return exp(a * (h * h / 4 - y * y if c < 0 else -(y * y + a * (h * (2 * abs(y) + h)) ** 2 / 8)))
def Leaf(n: Nat) -> Nat:
    q = NQ(n)
    h = NW(n) / ND(n)
    @table(3)
    def top(d: Nat) -> Real:
        return NO(n, d) + NW(n)
    @table(CN(q))
    def dis(j: Nat) -> Real:
        return sum(Gap(Cen(CI0(q, j), d), NO(n, d), top(d)) for d in range(3))
    @table(CN(q))
    def near(j: Nat) -> Nat:
        return 1 if CE(q, j) * dis(j) < 6.01 else 0
    @table(CN(q), 3, ND(n) + 1)
    def val(j: Nat, d: Nat, i: Nat) -> Real:
        return 0 if near(j) == 0 else (CC(q, j) if d == 0 else 1) * Node(CC(q, j), CE(q, j), h, NO(n, d) + i * h - Cen(CI0(q, j), d))
    @table(CN(q) // 8 + 1)
    def grp(g: Nat) -> Nat:
        return sum(near(g * 8 + m) if g * 8 + m < CN(q) else 0 for m in range(8))
    rest = CK(q) + sum(Far(CC(q, j), CE(q, j), dis(j)) if near(j) == 0 else 0 for j in range(CN(q)))
    def term(j: Nat, i: Nat, k: Nat, l: Nat) -> Real:
        return (0 if near(j) == 0 else val(j, 0, i) * val(j, 1, k) * val(j, 2, l)) if j < CN(q) else 0
    return sum(0 if 0 <= rest + sum(0 if grp(g) == 0 else sum(term(g * 8 + m, i, k, l) for m in range(8)) for g in range(CN(q) // 8 + 1)) else 1
        for i in range(ND(n) + 1) for k in range(ND(n) + 1) for l in range(ND(n) + 1))
assert all(0 <= CE(q, j) and all(abs(Cen(CI0(q, j), d)) <= 16 for d in range(3)) for q in range(NK + 3) for j in range(CN(q)))
assert all(q < NNO and NQ(q) == q and all(NO(q, d) <= -40 and 40 <= NO(q, d) + NW(q) for d in range(3))
    and 0 <= CK(q) + sum(Far(CC(q, j), CE(q, j), 576) for j in range(CN(q))) for q in range(NK + 3))
assert 260 <= NCE and all(0 < OM(j) and OME(j) <= Ex(PX(NDI + j)) for j in range(NCE))
assert all(HiN(c) <= 26 and all(PC(NDI + (c * 26 + j)) == c and Ex(PX(NDI + (c * 26 + j))) == HiE(c, j) + (BW + BW) for j in range(HiN(c))) for c in range(10))
assert all(KO(k) + KN(k) <= NBL and all(BN(b) <= 9 and (BK(b) == k if KO(k) <= b and b < KO(k) + KN(k) else BK(b) != k) for b in range(NBL)) for k in range(NK))
assert all((0 < ND(n) and 0 < NW(n) and Leaf(n) == 0) if NC(n) == 0 else
    all(n < NC(n) + m and NC(n) + m < NNO and NQ(NC(n) + m) == NQ(n) and 2 * NW(NC(n) + m) == NW(n)
        and all(NO(NC(n) + m, d) == (NO(n, d) if m // 2 ** d % 2 == 0 else NO(n, d) + NW(NC(n) + m)) for d in range(3)) for m in range(8)) for n in range(NNO))

# The one-body form is nonnegative: exact on the span of NS functions, and estimated on their complement.
def SQ(q: Nat) -> Nat: ...
def SCo(i: Nat, q: Nat) -> Real: ...
def YL(i: Nat, q: Nat) -> Real: ...
def YH(i: Nat, d: Nat) -> Real: ...
def NY(c: Nat) -> Nat: ...
def DV(v: Nat) -> Real: ...
NB = PN(29)
NS = PN(30)
NV = PN(31)
NF = PN(32)
THE = 1 - 8 * sum(Hard(c) for c in range(10))
TAU = THE - EPS
@table(4, NB, NB)
def MT0(k: Nat, q: Nat, r: Nat) -> Real:
    return PM(k, SQ(q), SQ(r)) if r <= q else 0
def MT(k: Nat, q: Nat, r: Nat) -> Real:
    return MT0(k, q, r) if r <= q else MT0(k, r, q)
@table(NB, NB)
def MK(q: Nat, r: Nat) -> Real:
    return KE(SQ(q), SQ(r))
@table(NAL, NB)
def MS(d: Nat, r: Nat) -> Real:
    return OV(d, SQ(r))
@table(NB, NB)
def M1(q: Nat, r: Nat) -> Real:
    return THE * MK(q, r) + KAP * MS(SQ(q), r) + MT(0, q, r) + MT(2, q, r) - MT(1, q, r) - 1 / LAM * MT(3, q, r)
@table(NS, NB)
def KS(j: Nat, q: Nat) -> Real:
    return sum(SCo(j, r) * MK(q, r) for r in range(NB))
@table(NS, NB)
def HS(j: Nat, q: Nat) -> Real:
    return sum(SCo(j, r) * M1(q, r) for r in range(NB))
@table(NS, NB)
def LS(j: Nat, q: Nat) -> Real:
    return 2 * sum(SCo(j, r) * MT(2, q, r) for r in range(NB)) - sum(YL(j, r) * MS(SQ(q), r) for r in range(NB))
@table(NAL, NS)
def OS(d: Nat, j: Nat) -> Real:
    return sum(SCo(j, r) * MS(d, r) for r in range(NB))
@table(10, PN(33), NB)
def M4(c: Nat, p: Nat, r: Nat) -> Real:
    return PM(4, DO(c) + p, SQ(r)) if p < NY(c) else 0
@table(10, NS, PN(33))
def YS(c: Nat, j: Nat, p: Nat) -> Real:
    return (2 * sum(SCo(j, r) * M4(c, p, r) for r in range(NB))
        - sum(YH(j, DO(c) + q) * OC(1, DO(c) + p, DO(c) + q) if Par(DO(c) + p) == Par(DO(c) + q) else 0 for q in range(NY(c)))) if p < NY(c) else 0
@table(NS, NV)
def ZZ(j: Nat, v: Nat) -> Real:
    return sum(VC(v, p) * OS(VO(v) + p, j) for p in range(VL(v)))
@table(10, NB, MJ)
def OJ(c: Nat, r: Nat, j: Nat) -> Real:
    return OV(JO(c) + j, SQ(r)) if j < NJ(c) else 0
@table(10, NB, MH)
def RQ(c: Nat, r: Nat, i: Nat) -> Real:
    return sum(MG(c, i, j) * OJ(c, r, j) for j in range(NJ(c))) - sum(YP(c, i, p) * MS(DO(c) + p, r) for p in range(NP(c)))
@table(NS, NV)
def RV(j: Nat, v: Nat) -> Real:
    return sum(sum(SCo(j, r) * RQ(c, r, v - MO(c)) for r in range(NB)) if MO(c) <= v and v < MO(c) + NH(c) else 0 for c in range(10))
def DG(v: Nat) -> Real:
    return ((CEta(v - (VPH + 6)) if VPH + 6 <= v and v < VPH + 6 + 6 else 0) + (CPhi(v - VPH) if VPH <= v and v < VPH + 6 else 0)
        + (real(1) if VPH + 12 <= v and v < VPH + 12 + NF else 0))
@table(NV, NV)
def AM(v: Nat, w: Nat) -> Real:
    return (sum((AB(c, v - MO(c), w - MO(c)) if MO(c) <= w and w < MO(c) + NE(c) else 0) if MO(c) <= v and v < MO(c) + NE(c) else 0 for c in range(10))
        - 1 / 2 * sum((real(1) if d == c else 2) * ((HH(c, d, v - MO(c), w - MO(d)) if MO(d) <= w and w < MO(d) + NH(d) else 0) if MO(c) <= v and v < MO(c) + NH(c) else 0)
            for c in range(10) for d in range(c + 1)) + (DG(v) if v == w else 0))
@table(NV, NV)
def AS(v: Nat, w: Nat) -> Real:
    return (AM(v, w) + AM(w, v)) / 2
@table(NS, NV)
def AZ(j: Nat, v: Nat) -> Real:
    return sum(AS(v, w) * ZZ(j, w) for w in range(NV))
@table(NS, NV)
def UU(j: Nat, v: Nat) -> Real:
    return AZ(j, v) + 1 / 2 * RV(j, v)
@table(NS, NDI)
def Res(j: Nat, d: Nat) -> Real:
    return (sum(KAP * SCo(j, q) + YL(j, q) if SQ(q) == d else 0 for q in range(NB))
        + sum(YH(j, d) if DO(c) <= d and d < DO(c) + NY(c) else 0 for c in range(10))
        + sum(UU(j, v) * VC(v, d - VO(v)) if VO(v) <= d and d < VO(v) + VL(v) else 0 for v in range(NV)))
NT = NS + NV + NCE
def UO(k: Nat) -> Nat:
    return 0 if k < NS else VO(k - NS) if k < NS + NV else NDI + (k - (NS + NV))
def UL(k: Nat) -> Nat:
    return NDI if k < NS else VL(k - NS) if k < NS + NV else 1
@table(NT, NDI)
def UC(k: Nat, p: Nat) -> Real:
    return (Res(k, p) if k < NS else VC(k - NS, p) if k < NS + NV else 1) if p < UL(k) else 0
def CG(j: Nat) -> Real:
    return OM(j) * Ex(PX(NDI + j)) * sqrt(Ex(PX(NDI + j)) / PIE) ** 3
@table(NAL, NAL)
def GFT(d: Nat, p: Nat) -> Real:
    return GG(p, d)
def UG0(k: Nat, d: Nat) -> Real:
    o = UO(k)
    return sum(UC(k, p) * GFT(d, o + p) for p in range(UL(k)))
@table(NAL, NT)
def UG(d: Nat, k: Nat) -> Real:
    return UG0(k, d)
@table(NT, NS)
def UE(k: Nat, j: Nat) -> Real:
    o = UO(k)
    return sum(UC(k, p) * OS(o + p, j) for p in range(UL(k)))
@table(NT, NT)
def GH(k: Nat, l: Nat) -> Real:
    o = UO(l)
    return sum(UC(l, p) * UG(o + p, k) for p in range(UL(l))) - sum(UE(k, j) * UE(l, j) for j in range(NS)) if k <= l else 0
@table(NS, NS)
def QS(i: Nat, j: Nat) -> Real:
    return (sum(SCo(i, q) * HS(j, q) for q in range(NB)) + 1 / LAM * sum(YL(i, q) * LS(j, q) for q in range(NB))
        + sum(1 / LamH(c) * sum(YH(i, DO(c) + p) * YS(c, j, p) for p in range(NY(c))) for c in range(10))
        + sum(ZZ(i, v) * (AZ(j, v) + RV(j, v)) for v in range(NV)))
assert 0 < TAU and 0 < LAM and VPH + 12 + NF <= NV and all(SQ(q) < NDI for q in range(NB)) and all(VO(v) + VL(v) <= NDI and 0 < DV(v) for v in range(NV))
assert all(0 < LamH(c) and MO(c) + NE(c) <= NV and DO(c) + NY(c) <= NDI and all(PC(DO(c) + p) == c and BW < Ex(PX(DO(c) + p)) for p in range(NY(c))) for c in range(10))
assert psd(NS, lambda i, j: (real(1) if i == j else 0) - sum(SCo(i, q) * KS(j, q) for q in range(NB)))
assert psd(NV, lambda v, w: AS(v, w) + (DV(v) if v == w else 0))
LOWER = show(ENN - (HART + 0.00001) - PAU / (2 * DEL) - CCON - 2 * sum(VN(VPH + 12 + k) for k in range(NF)) + 46 * (sum(VSl(c) for c in range(10)) - KAP))
assert psd(NT, lambda k, l: ((QS(k, l) if l < NS else 0) if k < NS else 0)
    + ((0 if k < NS else 1 / DV(k - NS) if k < NS + NV else 1 / CG(k - (NS + NV))) if k == l else 0) - 1 / TAU * (GH(k, l) if k <= l else GH(l, k)))
assert all(PL(NDI + j, d) == 0 for j in range(NCE) for d in range(3))

# Orbitals cut off at the wall. Their primitives are UP + p, in the shells US + s.
def WO(s: Nat) -> Nat: ...
def WC(i: Nat, p: Nat) -> Real: ...
UP = PN(34)
US = PN(35)
NUS = PN(36)
NU = WO(NUS)
UD = PV(7)
def Edge(k: Nat) -> Real:
    return -3 if k == 0 else -3 + UD if k == 1 else 3 - UD if k == 2 else 3
def Anti(n: Nat, p: Real, y: Real) -> Real:
    return (sqrt(PIE) / (2 * sqrt(p)) * erf(sqrt(p) * y) if n == 0 else -exp(-p * y ** 2) / (2 * p) if n == 1 else
        ((n - 1) * Anti(n - 2, p, y) - y ** (n - 1) * exp(-p * y ** 2)) / (2 * p))
def WE(s: Nat) -> Real:
    return Ex(SX(US + s))
def WX(s: Nat) -> Real:
    return Cen(SC(US + s), 0)
def WP(s: Nat, r: Nat) -> Real:
    return (WE(s) * WX(s) + WE(r) * WX(r)) / (WE(s) + WE(r))
@table(4, NUS, NUS, 11)
def TM(k: Nat, s: Nat, r: Nat, n: Nat) -> Real:
    return Anti(n, WE(s) + WE(r), Edge(k) - WP(s, r))
@table(3, NUS, NUS, 6, 6)
def TO(k: Nat, s: Nat, r: Nat, i: Nat, j: Nat) -> Real:
    u = WP(s, r) - WX(s)
    v = WP(s, r) - WX(r)
    return exp(-(WE(s) * WE(r) / (WE(s) + WE(r))) * (WX(s) - WX(r)) ** 2) * sum(u ** (i - m) * Bin(i, m) * sum(v ** (j - n) * Bin(j, n) *
        (TM(k + 1, s, r, m + n) - TM(k, s, r, m + n)) for n in range(j + 1)) for m in range(i + 1))
def TO2(k: Nat, s: Nat, r: Nat, i: Nat, j: Nat) -> Real:
    return (i * (j * TO(k, s, r, i - 1, j - 1) + -(2 * WE(r)) * TO(k, s, r, i - 1, j + 1))
        + -(2 * WE(s)) * (j * TO(k, s, r, i + 1, j - 1) + -(2 * WE(r)) * TO(k, s, r, i + 1, j + 1)))
def Sl(k: Nat) -> Real:
    return 1 / UD if k == 0 else 0 if k == 1 else -1 / UD
def Lv(k: Nat, x: Real) -> Real:
    return (1 if k == 1 else 3 / UD) + Sl(k) * x
def WS1(s: Nat, i: Nat, r: Nat, j: Nat) -> Real:
    return sum(Lv(k, WX(s)) * (Lv(k, WX(r)) * TO(k, s, r, i, j) + Sl(k) * TO(k, s, r, i, j + 1))
        + Sl(k) * (Lv(k, WX(r)) * TO(k, s, r, i + 1, j) + Sl(k) * TO(k, s, r, i + 1, j + 1)) for k in range(3))
def WK1(s: Nat, i: Nat, r: Nat, j: Nat) -> Real:
    return sum(Lv(k, WX(s)) * (Lv(k, WX(r)) * TO2(k, s, r, i, j) + Sl(k) * TO2(k, s, r, i, j + 1))
        + Sl(k) * (Lv(k, WX(r)) * TO2(k, s, r, i + 1, j) + Sl(k) * TO2(k, s, r, i + 1, j + 1)) for k in range(3))
@table(NU, NU, 3)
def WSd(p: Nat, q: Nat, d: Nat) -> Real:
    return (WS1(PS(UP + p) - US, PL(UP + p, d), PS(UP + q) - US, PL(UP + q, d)) if d == 0 else Ov1(PS(UP + p), PL(UP + p, d), PS(UP + q), PL(UP + q, d), d))
def WKd(p: Nat, q: Nat, d: Nat) -> Real:
    return (WK1(PS(UP + p) - US, PL(UP + p, d), PS(UP + q) - US, PL(UP + q, d)) if d == 0 else Ke1(PS(UP + p), PL(UP + p, d), PS(UP + q), PL(UP + q, d), d))
@table(NU, NU)
def WOv(p: Nat, q: Nat) -> Real:
    return prod(WSd(p, q, d) for d in range(3))
@table(23, NU)
def WSC(i: Nat, p: Nat) -> Real:
    return sum(WOv(p, q) * WC(i, q) for q in range(NU))
@table(23, 23)
def WW(i: Nat, j: Nat) -> Real:
    return sum(WC(j, p) * WSC(i, p) for p in range(NU)) - sum(WW(k, j) * WW(k, i) / WW(k, k) for k in range(i))
@table(23, NU)
def WU(i: Nat, p: Nat) -> Real:
    return (WC(i, p) - sum(WW(k, i) / sqrt(WW(k, k)) * WU(k, p) for k in range(i))) / sqrt(WW(i, i))
@table(NU, NU)
def Den(p: Nat, q: Nat) -> Real:
    return sum(WU(i, p) * WU(i, q) for i in range(23))
WKIN = show(sum(Den(p, q) * (sum(prod(WKd(p, q, d) if d == k else WSd(p, q, d) for d in range(3)) for k in range(3)) / 2) for p in range(NU) for q in range(NU)))
WNUM = show(sum(Den(p, q) * prod(Ov1(PS(UP + p), PL(UP + p, d), PS(UP + q), PL(UP + q, d), d) for d in range(3)) for p in range(NU) for q in range(NU)))
WMAX = sum(NucZ(c) / (3 - UD - abs(Cen(c, 0))) for c in range(10))
assert 0 < UD and all(abs(Cen(c, 0)) < 3 - UD for c in range(10)) and all(US <= PS(UP + p) for p in range(NU)) and all(0 < WW(i, i) for i in range(23))

# The Hartree-Fock energy. Fits bound the direct term from above, group by group, and the exchange from below.
def AO(a: Nat) -> Nat: ...
def AQ(x: Nat) -> Nat: ...
def AN(x: Nat) -> Nat: ...
def AI(x: Nat, k: Nat) -> Nat: ...
def KF(x: Nat, k: Nat, j: Nat) -> Real: ...
def JF(g: Nat, x: Nat) -> Real: ...
def GW(g: Nat) -> Real: ...
def GP(u: Nat) -> Nat: ...
def NI(u: Nat) -> Nat: ...
NAS = PN(37)
NG = PN(38)
NA = AO(NAS)
NUU = NUS * NUS
def WL1(s: Nat) -> Nat:
    return WO(s + 1) - WO(s)
def UW(u: Nat) -> Real:
    return real(1) if u % NUS == u // NUS else 2
@table(NUU)
def UX(u: Nat) -> Real:
    return WE(u // NUS) + WE(u % NUS)
@table(NUU, 3)
def UQ(u: Nat, d: Nat) -> Real:
    return (WE(u // NUS) * Cen(SC(US + u // NUS), d) + WE(u % NUS) * Cen(SC(US + u % NUS), d)) / UX(u)
def UDeg(u: Nat) -> Nat:
    return SL(US + u // NUS) + SL(US + u % NUS)
@table(NU, NU, 3, 7)
def EU(p: Nat, q: Nat, d: Nat, t: Nat) -> Real:
    return qm_product(Ex(PX(UP + p)), Cen(PC(UP + p), d), PL(UP + p, d), Ex(PX(UP + q)), Cen(PC(UP + q), d), PL(UP + q, d), t)
@table(NU, NU, 3)
def EN(p: Nat, q: Nat, d: Nat) -> Nat:
    return PL(UP + p, d) + PL(UP + q, d) + 1
def EH(p: Nat, q: Nat, i: Nat) -> Real:
    return sum(EU(p, q, 0, t) * sum(EU(p, q, 1, u) * sum(EU(p, q, 2, v) * (real(1) if TI(t, u, v) == i else 0)
        for v in range(EN(p, q, 2))) for u in range(EN(p, q, 1))) for t in range(EN(p, q, 0)))
@table(NUU, 84)
def HD(u: Nat, i: Nat) -> Real:
    return sum(Den(WO(u // NUS) + a, WO(u % NUS) + b) * EH(WO(u // NUS) + a, WO(u % NUS) + b, i)
        for a in range(WL1(u // NUS)) for b in range(WL1(u % NUS))) if i < NI(u) else 0
WNUC = show(sum(NucZ(c) * sum(UW(u) * (2 * PIE / UX(u) * sum(HD(u, i) * qm_hermite_coulomb(UX(u), TT(i, 0), TT(i, 1), TT(i, 2),
    UQ(u, 0) - Cen(c, 0), UQ(u, 1) - Cen(c, 1), UQ(u, 2) - Cen(c, 2)) for i in range(NI(u)))) if u % NUS <= u // NUS else 0 for u in range(NUU)) for c in range(10)))
@table(NA)
def JT(x: Nat) -> Real:
    return sum(JF(g, x) for g in range(NG))
@table(NG, NA)
def JL(g: Nat, x: Nat) -> Real:
    return 4 * JT(x) - 4 / GW(g) * JF(g, x)
@table(NA, NU, PN(39))
def KY(x: Nat, q: Nat, k: Nat) -> Real:
    return sum(KF(x, k, j) * WU(j, q) for j in range(23))
# The repulsion of the pair of shells u with the pair a (if m is 0), or with the fitting shell a.
def Rep(m: Nat, u: Nat, a: Nat, q: Real, qx: Real, qy: Real, qz: Real, n: Nat) -> Real:
    p = UX(u)
    w = p * q / (p + q)
    x = UQ(u, 0) - qx
    y = UQ(u, 1) - qy
    z = UQ(u, 2) - qz
    s = w * (x ** 2 + y ** 2 + z ** 2)
    e = exp(-s)
    top = boys(n, s)
    @table(n + 1)
    def f0(k: Nat) -> Real:
        return (-2 * w) ** k * qm_boys_down(k, n - k, s, e, top)
    @table(3, n + 1, n // 2 + 1)
    def hc(d: Nat, t: Nat, i: Nat) -> Real:
        return HC(t, i, Pick(d, x, y, z))
    @table(n + 1, n + 1)
    def f1(k: Nat, v: Nat) -> Real:
        return sum(hc(2, v, i) * f0(k + (v - i)) for i in range(v // 2 + 1)) if k + v <= n else 0
    @table(n + 1, n + 1, n + 1)
    def f2(k: Nat, b: Nat, v: Nat) -> Real:
        return sum(hc(1, b, i) * f1(k + (b - i), v) for i in range(b // 2 + 1)) if k + b + v <= n else 0
    @table(n + 1, n + 1, n + 1)
    def f3(t: Nat, b: Nat, v: Nat) -> Real:
        return sum(hc(0, t, i) * f2(t - i, b, v) for i in range(t // 2 + 1)) if t + b + v <= n else 0
    def rr(t: Nat, b: Nat, v: Nat) -> Real:
        return f3(t, b, v) if t + b + v <= n else qm_hermite_coulomb(w, t, b, v, x, y, z)
    def fit(al: Nat) -> Real:
        g = AQ(al)
        @table(NI(u))
        def pot(h: Nat) -> Real:
            return sum(E0(g, 0, PL(g, 0) - 2 * i) * sum(E0(g, 1, PL(g, 1) - 2 * j) * sum(E0(g, 2, PL(g, 2) - 2 * k) *
                Sg(PL(g, 0) - 2 * i + (PL(g, 1) - 2 * j) + (PL(g, 2) - 2 * k),
                    rr(TT(h, 0) + (PL(g, 0) - 2 * i), TT(h, 1) + (PL(g, 1) - 2 * j), TT(h, 2) + (PL(g, 2) - 2 * k)))
                for k in range(PL(g, 2) // 2 + 1)) for j in range(PL(g, 1) // 2 + 1)) for i in range(PL(g, 0) // 2 + 1))
        def one(i: Nat, j: Nat) -> Real:
            return (JL(GP(u), al) * Den(i, j) - 2 * sum(WU(AI(al, k), i) * KY(al, j, k) + KY(al, i, k) * WU(AI(al, k), j) for k in range(AN(al)))) * sum(
                EU(i, j, 0, t) * sum(EU(i, j, 1, b) * sum(EU(i, j, 2, v) * pot(TI(t, b, v))
                for v in range(EN(i, j, 2))) for b in range(EN(i, j, 1))) for t in range(EN(i, j, 0)))
        return sum(one(WO(u // NUS) + i, WO(u % NUS) + j) for i in range(WL1(u // NUS)) for j in range(WL1(u % NUS)))
    return 2 * PIE ** 2 * sqrt(PIE / (p + q)) / (p * q) * (
        sum(HD(u, i) * sum(HD(a, j) * Sg(TT(j, 0) + TT(j, 1) + TT(j, 2), rr(TT(i, 0) + TT(j, 0), TT(i, 1) + TT(j, 1), TT(i, 2) + TT(j, 2)))
            for j in range(NI(a))) for i in range(NI(u))) if m == 0 else sum(fit(AO(a) + i) for i in range(AO(a + 1) - AO(a))))
@table(NUU)
def Rep4(u: Nat) -> Real:
    return sum((real(1) if v == u else 2) * (1 / GW(GP(u)) * (UW(u) * (UW(v) * Rep(0, u, v, UX(v), UQ(v, 0), UQ(v, 1), UQ(v, 2), UDeg(u) + UDeg(v)))))
        if GP(v) == GP(u) and u % NUS <= u // NUS and v % NUS <= v // NUS else 0 for v in range(u + 1))
@table(NUU)
def Rep3(u: Nat) -> Real:
    return UW(u) * sum(Rep(1, u, a, Ex(PX(AQ(AO(a)))), Cen(PC(AQ(AO(a))), 0), Cen(PC(AQ(AO(a))), 1), Cen(PC(AQ(AO(a))), 2),
        UDeg(u) + sum(PL(AQ(AO(a + 1) - 1), d) for d in range(3))) for a in range(NAS)) if u % NUS <= u // NUS else 0
@table(23, 23, NA)
def KH(i: Nat, j: Nat, x: Nat) -> Real:
    return sum(KF(x, k, j) if AI(x, k) == i else 0 for k in range(AN(x)))
@table(23, 23, NA)
def KG(i: Nat, j: Nat, x: Nat) -> Real:
    return KH(i, j, x) + KH(j, i, x)
@table(NA, NA)
def AG(x: Nat, y: Nat) -> Real:
    return 2 * PIE * GG(AQ(x), AQ(y))
WTWO = show(2 * sum(Rep4(u) for u in range(NUU)) + sum(Rep3(u) for u in range(NUU))
    + 2 * sum(1 / GW(g) * sum(JF(g, x) * sum(JF(g, y) * AG(x, y) for y in range(NA)) for x in range(NA)) for g in range(NG))
    - 2 * sum(JT(x) * sum(JT(y) * AG(x, y) for y in range(NA)) for x in range(NA))
    + sum(sum(KG(i, j, x) * sum(KG(i, j, y) * AG(x, y) for y in range(NA)) for x in range(NA)) for i in range(23) for j in range(23)))
UPPER = show(ENN + 2 * (WKIN - WNUC + WMAX * (WNUM - 23)) + WTWO)
assert WO(0) == 0 and all(WO(s) <= WO(s + 1) and all(PS(UP + (WO(s) + j)) == US + s for j in range(WL1(s))) for s in range(NUS))
assert AO(0) == 0 and all(AO(a) <= AO(a + 1) and all(PS(AQ(AO(a) + j)) == PS(AQ(AO(a))) for j in range(AO(a + 1) - AO(a))) for a in range(NAS))
assert all(all(TI(t, b, v) < NI(u) and TT(TI(t, b, v), 0) == t and TT(TI(t, b, v), 1) == b and TT(TI(t, b, v), 2) == v
    for t in range(EN(WO(u // NUS) + i, WO(u % NUS) + j, 0)) for b in range(EN(WO(u // NUS) + i, WO(u % NUS) + j, 1)) for v in range(EN(WO(u // NUS) + i, WO(u % NUS) + j, 2)))
    for u in range(NUU) for i in range(WL1(u // NUS)) for j in range(WL1(u % NUS)))
assert all(GP(u) < NG for u in range(NUU)) and all(0 < GW(g) for g in range(NG)) and sum(GW(g) for g in range(NG)) <= 1 and all(AI(x, k) < 23 for x in range(NA) for k in range(AN(x)))

assert -357.778 <= LOWER
assert UPPER < -339.981
```

The certificate's arrays, by value or by size: SX: 2736; SC: 2736; SL: 2736; SLB: 118; PS: 27836; PL: 27836 × 3; PI: 27836 × 3; IS: 4771; IL: 4771; TI: 11 × 11 × 11; TT: 286 × 3; LoE: 20; LoC: 20; HiN = [25, 25, 25, 25, 25, 25, 15, 15, 15, 15]; HiC: 10 × 26; HiD: 10 × 26; LamH = [0.05, 0.05, 0.05, 0.05, 0.05, 0.05, 0.02, 0.02, 0.02, 0.02]; LamC = [0.13, 0.13, 0.13, 0.13, 0.13, 0.13, 0.05, 0.05, 0.05, 0.05]; ExD: 1894; CenD: 1724 × 3; Hard: 10; VSl: 10; KA: 31; KW: 31; BK: 41; BC: 41; BN: 41; BBD: 41; KO: 31; KN = [6, 6, 1, 1, 1, 1, 1, 1, 1, 1, 1, 1, 1, 1, 1, 1, 1, 1, 1, 1, 1, 1, 1, 1, 1, 1, 1, 1, 1, 1, 1]; BED: 41 × 9; BP: 41 × 9; BQ: 41 × 9; FN: 41 × 10; FE: 41 × 10 × 6; FC: 41 × 10 × 6; CT = [11.390625, 25.62890625, 57.6650390625, 129.746337890625, 291.92926025390625, 656.8408355712891, 1477.8918800354004]; CW: 7; Mesh: 404; TH: 6 × 7; CP: 6 × 3; QO: 41 × 10; QN: 41 × 10; RB: 2422; RP: 2422; RL: 2422; RI: 2422 × 3; WN: 41; WS: 16 × 111; WL: 16 × 111; RM: 2422 × 160; Eta: 41; VO: 1205; VL: 1205; VF: 1206; VD: 222420; DO = [0, 226, 506, 753, 979, 1226, 1473, 1536, 1599, 1662]; MO = [0, 155, 310, 485, 640, 815, 990, 1035, 1080, 1125, 1170]; JO = [3699, 7068, 10437, 14372, 17741, 21676, 25611, 26088, 26565, 27042]; XO = [0, 145, 290, 450, 595, 755, 915, 960, 1005, 1050, 1095]; NP = [165, 165, 186, 165, 186, 186, 46, 46, 46, 46]; NE = [155, 155, 175, 155, 175, 175, 45, 45, 45, 45]; NH = [6, 6, 6, 6, 6, 6, 2, 2, 2, 2]; NX = [145, 145, 160, 145, 160, 160, 45, 45, 45, 45]; NJ = [3369, 3369, 3935, 3369, 3935, 3935, 477, 477, 477, 477]; XA: 1095; XB: 1095; PRD: 10 × 186 × 186; INV: 10 × 3935 × 186; XF: 10 × 160 × 6 × 186; XR: 10 × 160 × 6 × 6; YF: 10 × 6 × 186; OM: 1974; OME: 1974; NQ: 11562; NO: 11562 × 3; NW: 11562; NC: 11562; ND: 11562; SQ: 940; ….

The calls to `show` printed:

```text
[0.07333183705650023711915862 +/- 1.04e-22]
[1.819987115315360991870656e-6 +/- 6.47e-26]
[1.860726771344633181797837e-6 +/- 6.41e-26]
[7.822848537753659917605790e-6 +/- 2.52e-25]
[1.837524844128883054219582e-6 +/- 6.53e-26]
[7.816048743159599346270243e-6 +/- 2.54e-25]
[7.796178856549458623550648e-6 +/- 2.50e-25]
[164.9367876458266199010491 +/- 9.30e-22]
[-357.7528589882976060779935 +/- 1.06e-21]
[171.2223765993899175666658 +/- 1.18e-22]
[23.00234950513179342759566 +/- 6.23e-23]
[633.9084600911646237878667 +/- 1.16e-21]
[355.5391067776374398490857 +/- 4.93e-20]
[-339.9811953409387104841566 +/- 5.37e-20]
```

## Proof

Comments that start with `-->` or `/->` are Lean's own output: what is new in the first goal and its hypotheses before the next tactic, apart from very long entries. In them, … is a subterm that hasn't changed since that goal or hypothesis was last shown.

```lean
-- Left out here: 1321 repetitive declarations (Config, unit, unitOf, …, admits_confined).
section
noncomputable section
open QM Finset
open Numerics (psd)

def FnS : Submodule ℝ (Space → ℝ) where
  carrier := {f | Trial f}
  zero_mem' := isSubspace_trial.zero
  add_mem' {f g} (hf : Trial f) (hg : Trial g) := hf.add hg
  smul_mem' c f (hf : Trial f) := hf.const_mul c

def Fn : Type := FnS
instance Fn.acg : AddCommGroup Fn := FnS.addCommGroup
instance Fn.mod : Module ℝ Fn := FnS.module
def Fn.f (u : Fn) : Space → ℝ := Subtype.val u
@[fun_prop] theorem Fn.trial (u : Fn) : Trial u.f := Subtype.property u
@[fun_prop] theorem Fn.rapid (u : Fn) : Rapid u.f := u.trial.rapid
@[fun_prop] theorem Fn.slow (u : Fn) : Slow u.f := u.rapid.slow
theorem Fn.ext {u v : Fn} (h : ∀ x, u.f x = v.f x) : u = v := Subtype.ext (funext h)
@[simp] theorem Fn.add_f (u v : Fn) (x) : (u + v).f x = u.f x + v.f x := rfl
@[simp] theorem Fn.sub_f (u v : Fn) (x) : (u - v).f x = u.f x - v.f x := rfl
@[simp] theorem Fn.smul_f (c : ℝ) (u : Fn) (x) : (c • u).f x = c * u.f x := rfl
@[simp] theorem Fn.zero_f (x) : (0 : Fn).f x = 0 := rfl
@[simp] theorem Fn.sum_f {ι : Type*} (s : Finset ι) (u : ι → Fn) (x) : (∑ i ∈ s, u i).f x = ∑ i ∈ s, (u i).f x := by
  classical
  induction s using Finset.induction <;> simp [*]
open Classical in
def Fn.of (f : Space → ℝ) : Fn := if h : Trial f then (⟨f, h⟩ : FnS) else 0
theorem Fn.of_f {f : Space → ℝ} (h : Trial f) : (Fn.of f).f = f := congrArg Fn.f (dif_pos h)

abbrev BF := Fn →ₗ[ℝ] Fn →ₗ[ℝ] ℝ
def mkBF (B : Fn → Fn → ℝ) (s : ∀ u v, B u v = B v u) (a : ∀ u v w, B (u + v) w = B u w + B v w)
    (m : ∀ (c : ℝ) u v, B (c • u) v = c * B u v) : BF :=
  LinearMap.mk₂ ℝ B a m (fun u v w => by rw [s, a, s v, s w]) (fun c u v => by rw [s, m, s v]; rfl)

theorem lin_r {ι : Type*} (B : BF) (s : Finset ι) (c : ι → ℝ) (g : ι → Fn) (f : Fn) :
    B f (∑ j ∈ s, c j • g j) = ∑ j ∈ s, c j * B f (g j) := by simp
theorem lin_l {ι : Type*} (B : BF) (s : Finset ι) (c : ι → ℝ) (g : ι → Fn) (f : Fn) :
    B (∑ j ∈ s, c j • g j) f = ∑ j ∈ s, c j * B (g j) f := by simp

def potI (V : Space → ℝ) (u v : Fn) : ℝ := ∫ x, V x * (u.f x * v.f x)
theorem potI_comm (V u v) : potI V u v = potI V v u := by simp only [potI, mul_comm]
def potB (V : Space → ℝ) (hV : Weight V) : BF := mkBF (potI V) (potI_comm V)
  (fun u v w => by
    --> ⊢ potI V (u + v) w = potI V u w + potI V v w
    simp only [potI, Fn.add_f, add_mul, mul_add]; /-> ⊢ ∫ (x : Space), V x * (u.f x * w.f x) + V x * (v.f x * w.f x) = (∫ (x : Space), V x * (u.f x * w.f x)) + ∫ (x : Space), V x * (v.f x * w.f x) -/ exact integral_add (by fun_prop) (by fun_prop))
  (fun c u v => by simp only [potI, Fn.smul_f, ← integral_const_mul]; congr 1; ext x; /-> x : Space  ⊢ V x * (c * u.f x * v.f x) = c * (V x * (u.f x * v.f x)) -/ ring)
theorem potB_apply (V hV u v) : potB V hV u v = potI V u v := rfl

def ip : BF := potB (fun _ => 1) (by fun_prop)
theorem ip_apply (u v : Fn) : ip u v = ∫ x, u.f x * v.f x := by simp [ip, potB_apply, potI]
theorem ip_comm (u v : Fn) : ip u v = ip v u := potI_comm _ u v
theorem ip_nonneg (u : Fn) : 0 ≤ ip u u := by rw [ip_apply]; /-> ⊢ 0 ≤ ∫ (x : Space), u.f x * u.f x -/ exact integral_nonneg fun x => mul_self_nonneg _

def kin : BF := mkBF (fun u v => form₁ (fun _ => 0) u.f v.f)
  (fun u v => (isL2Form_form₁ (by fun_prop)).symm _ _ u.trial v.trial)
  (fun u v w => by
    --> ⊢ form₁ (fun x => 0) (u + v).f w.f = form₁ (fun x => 0) u.f w.f + form₁ (fun x => 0) v.f w.f
    have H := isL2Form_form₁ (v := fun _ => 0) (by fun_prop)
    --> H : IsL2Form Trial (form₁ fun x => 0)
    have := H.linear w.f w.trial 1 u.f v.f u.trial v.trial
    --> this : form₁ (fun x => 0) w.f (1 • u.f + v.f) = 1 * form₁ (fun x => 0) w.f u.f + form₁ (fun x => 0) w.f v.f
    rw [one_smul, one_mul] at this
    --> this : form₁ (fun x => 0) w.f (u.f + v.f) = form₁ (fun x => 0) w.f u.f + form₁ (fun x => 0) w.f v.f
    rw [H.symm _ _ u.trial w.trial, H.symm _ _ v.trial w.trial, H.symm _ _ (u + v).trial w.trial]
    --> ⊢ form₁ (fun x => 0) w.f (u + v).f = form₁ (fun x => 0) w.f u.f + form₁ (fun x => 0) w.f v.f
    exact this)
  (fun c u v => by
    --> ⊢ form₁ (fun x => 0) (c • u).f v.f = c * form₁ (fun x => 0) u.f v.f
    have H := isL2Form_form₁ (v := fun _ => 0) (by fun_prop)
    --> H : IsL2Form Trial (form₁ fun x => 0)
    have := H.linear v.f v.trial (c - 1) u.f u.f u.trial u.trial
    --> this : form₁ (fun x => 0) v.f ((c - 1) • u.f + u.f) = (c - 1) * form₁ (fun x => 0) v.f u.f + form₁ (fun x => 0) v.f u.f
    rw [show (c - 1) • u.f + u.f = (c • u).f by ext x; simp; ring] at this
    --> this : form₁ (fun x => 0) v.f (c • u).f = (c - 1) * form₁ (fun x => 0) v.f u.f + form₁ (fun x => 0) v.f u.f
    rw [H.symm _ _ u.trial v.trial, H.symm _ _ (c • u).trial v.trial, this]; /-> ⊢ (c - 1) * form₁ (fun x => 0) v.f u.f + form₁ (fun x => 0) v.f u.f = c * form₁ (fun x => 0) v.f u.f -/ ring)
theorem kin_apply (u v : Fn) : kin u v = form₁ (fun _ => 0) u.f v.f := rfl
theorem kin_comm (u v : Fn) : kin u v = kin v u := (isL2Form_form₁ (by fun_prop)).symm _ _ u.trial v.trial
theorem kin_self (u : Fn) : kin u u = (∫ x, gradSq u.f x) / 2 := by
  rw [kin_apply, form₁_self (by fun_prop) u.trial]; /-> ⊢ (∫ (x : Space), gradSq u.f x) / 2 + ∫ (x : Space), 0 * u.f x ^ 2 = (∫ (x : Space), gradSq u.f x) / 2 -/ simp
theorem gradSq_nn (f : Space → ℝ) (x) : 0 ≤ gradSq f x := sum_nonneg fun _ _ => sq_nonneg _
theorem kin_nonneg (u : Fn) : 0 ≤ kin u u := by
  rw [kin_self]; /-> ⊢ 0 ≤ (∫ (x : Space), gradSq u.f x) / 2 -/ exact div_nonneg (integral_nonneg (gradSq_nn _)) (by norm_num)

theorem coul_aux (u v w : Fn) (a b : ℝ) : ∫ x, ∫ y, (a * u.f x + b * v.f x) * w.f y / ‖x - y‖ =
    a * (∫ x, ∫ y, u.f x * w.f y / ‖x - y‖) + b * ∫ x, ∫ y, v.f x * w.f y / ‖x - y‖ := by
  have := repulsion_sum_sum (ρ := fun i : Fin 2 => (![u, v] i).f) (σ := fun _ : Fin 1 => w.f) univ univ ![a, b]
    (fun _ => 1) (fun i _ => Fn.rapid _) (fun i _ => Fn.rapid _)
  --> this : ∫ (x : Space) (y : Space), ((∑ i, ![a, b] i * (![u, v] i).f x) * ∑ j, 1 * w.f y) / ‖x - y‖ = ∑ i, ![a, b] i * ∑ j, 1 * ∫ (x : Space) (y : Space), (![u, v] i).f x * w.f y / ‖x - y‖
  simpa using this
def coul : BF := mkBF (fun u v => ∫ x, ∫ y, u.f x * v.f y / ‖x - y‖)
  (posKernel_coulomb Fn.rapid).symm (fun u v w => by simpa using coul_aux u v w 1 1)
  (fun c u v => by simpa using coul_aux u u v c 0)
theorem coul_apply (u v : Fn) : coul u v = ∫ x, ∫ y, u.f x * v.f y / ‖x - y‖ := rfl
theorem coul_comm (u v : Fn) : coul u v = coul v u := (posKernel_coulomb Fn.rapid).symm u v
theorem coul_nonneg (u : Fn) : 0 ≤ coul u u :=
  coulomb_self_nonneg u.rapid.integrable (Electrostatics.integrable u.rapid u.rapid)

def mul0 (u v : Fn) : Fn := Fn.of fun x => u.f x * v.f x
theorem mul0_f (u v : Fn) (x) : (mul0 u v).f x = u.f x * v.f x := by
  rw [mul0, Fn.of_f (v.trial.tempered_mul u.trial.tempered)]
def mulF : Fn →ₗ[ℝ] Fn →ₗ[ℝ] Fn := LinearMap.mk₂ ℝ mul0
  (fun _ _ _ => Fn.ext fun x => by simp [mul0_f]; ring) (fun _ _ _ => Fn.ext fun x => by simp [mul0_f]; /-> ⊢ x✝² * x✝¹.f x * x✝.f x = x✝² * (x✝¹.f x * x✝.f x) -/ ring)
  (fun _ _ _ => Fn.ext fun x => by simp [mul0_f]; ring) (fun _ _ _ => Fn.ext fun x => by simp [mul0_f]; /-> ⊢ x✝¹.f x * (x✝² * x✝.f x) = x✝² * (x✝¹.f x * x✝.f x) -/ ring)
@[simp] theorem mulF_f (u v : Fn) (x) : (mulF u v).f x = u.f x * v.f x := mul0_f u v x
theorem mulF_comm (u v : Fn) : mulF u v = mulF v u := Fn.ext fun x => by simp [mul_comm]
attribute [irreducible] ip kin coul mulF

def gs (a : ℝ) (A x : Space) : ℝ := Real.exp (-a * ‖x - A‖ ^ 2)
theorem gs_pos (a A x) : 0 < gs a A x := Real.exp_pos _
theorem gs_gto (a A) : gto a A (fun _ => 0) = gs a A := by ext x; /-> x : Space  ⊢ gto a A (fun x => 0) x = gs a A x -/ simp [gs, gto]
theorem gs_trial {a : ℝ} (h : 0 < a) (A) : Trial (gs a A) := gs_gto a A ▸ trial_gto h
theorem gs_tempered {a : ℝ} (h : 0 ≤ a) (A) : Tempered (gs a A) := gs_gto a A ▸ tempered_gto h
@[fun_prop] theorem gs_slow {a : ℝ} (h : 0 ≤ a) (A) : Slow (gs a A) := (gs_tempered h A).slow
theorem gs_add (a b A x) : gs a A x * gs b A x = gs (a + b) A x := by
  simp only [gs, ← Real.exp_add]; congr 1; ring
@[simp] theorem gs_zero (A x) : gs 0 A x = 1 := by simp [gs]
theorem gs_comm (a A x) : gs a A x = gs a x A := by simp only [gs, norm_sub_rev]
theorem nsq (x y : Space) : ‖x - y‖ ^ 2 = (x 0 - y 0) ^ 2 + (x 1 - y 1) ^ 2 + (x 2 - y 2) ^ 2 := by
  simp [EuclideanSpace.norm_sq_eq, Fin.sum_univ_three]
theorem gs_mul {a b : ℝ} (h : a + b ≠ 0) (A B x) :
    gs a A x * gs b B x = gs (a * b / (a + b)) A B * gs (a + b) (productCentre a A b B) x := by
  simp only [gs, ← Real.exp_add, nsq, productCentre]; congr 1; field_simp; ring
theorem gs_int2 {a b : ℝ} (ha : 0 < a) (hb : 0 ≤ b) (A B) :
    ∫ x, gs b B x * gs a A x = √(Real.pi / (a + b)) ^ 3 * gs (a * b / (a + b)) A B := by
  have := hermiteGauss_gaussian (l := 0) (P := A) (C := B) ha hb
  --> this : ∫ (x : Space), Real.exp (-b * ‖x - B‖ ^ 2) * hermiteGauss a 0 (A - x) = √(Real.pi / (a + b)) ^ 3 * hermiteGauss (a * b / (a + b)) 0 (A - B)
  simpa only [hermiteGauss_zero, gs, norm_sub_rev A] using this

def GF (a : ℝ) (A : Space) (l : Fin 3 → ℕ) : Fn := Fn.of (gto a A l)
theorem GF_f {a : ℝ} (h : 0 < a) (A l) : (GF a A l).f = gto a A l := Fn.of_f (trial_gto h)
theorem gto_gs (a b A l x) : gs b A x * gto a A l x = gto (a + b) A l x := by
  change _ * (_ * gs a A x) = _ * gs (a + b) A x
  --> ⊢ gs b A x * ((∏ k, (x.ofLp k - A.ofLp k) ^ l k) * gs a A x) = (∏ k, (x.ofLp k - A.ofLp k) ^ l k) * gs (a + b) A x
  rw [← gs_add]; /-> ⊢ … = (∏ k, (x.ofLp k - A.ofLp k) ^ l k) * (gs a A x * gs b A x) -/ ring
theorem GF_mul {a b : ℝ} (ha : 0 < a) (hb : 0 < b) (A l m) :
    mulF (GF a A l) (GF b A m) = GF (a + b) A fun k => l k + m k := Fn.ext fun x => by
  --> ⊢ ((mulF (GF a A l)) (GF b A m)).f x = (GF (a + b) A fun k => l k + m k).f x
  rw [mulF_f, GF_f ha, GF_f hb, GF_f (add_pos ha hb)]
  --> ⊢ gto a A l x * gto b A m x = gto (a + b) A (fun k => l k + m k) x
  change _ * gs a A x * (_ * gs b A x) = _ * gs (a + b) A x
  --> ⊢ (∏ k, (x.ofLp k - A.ofLp k) ^ l k) * gs a A x * ((∏ k, (x.ofLp k - A.ofLp k) ^ m k) * gs b A x) = (∏ k, (x.ofLp k - A.ofLp k) ^ (fun k => l k + m k) k) * gs (a + b) A x
  simp only [← gs_add, pow_add, prod_mul_distrib]; /-> ⊢ (∏ x_1, (x.ofLp x_1 - A.ofLp x_1) ^ l x_1) * gs a A x * ((∏ x_1, (x.ofLp x_1 - A.ofLp x_1) ^ m x_1) * gs b A x) = ((∏ x_1, (x.ofLp x_1 - A.ofLp x_1) ^ l x_1) * ∏ x_1, (x.ofLp x_1 - A.ofLp x_1) ^ m x_1) * (gs a A x * gs b A x) -/ ring

theorem potI_sum {ι : Type*} (s : Finset ι) (c : ι → ℝ) (V : ι → Space → ℝ) (h : ∀ i ∈ s, Weight (V i)) (u v : Fn) :
    potI (fun x => ∑ i ∈ s, c i * V i x) u v = ∑ i ∈ s, c i * potI (V i) u v := by
  simp only [potI, sum_mul, mul_assoc, ← integral_const_mul]
  --> ⊢ ∫ (x : Space), ∑ x_1 ∈ s, c x_1 * (V x_1 x * (u.f x * v.f x)) = ∑ i ∈ s, ∫ (a : Space), c i * (V i a * (u.f a * v.f a))
  exact integral_finsetSum _ fun i hi => by have := h i hi; /-> i : ι;  hi : i ∈ s;  this : Weight (V i)  ⊢ Integrable (fun x => c i * (V i x * (u.f x * v.f x))) volume -/ fun_prop
theorem potI_sum1 {ι : Type*} (s : Finset ι) (V : ι → Space → ℝ) (h : ∀ i ∈ s, Weight (V i)) (u v : Fn) :
    potI (fun x => ∑ i ∈ s, V i x) u v = ∑ i ∈ s, potI (V i) u v := by
  simpa using potI_sum s (fun _ => 1) V h u v
theorem potI_add {V W : Space → ℝ} (h : Weight V) (h' : Weight W) (u v : Fn) :
    potI (fun x => V x + W x) u v = potI V u v + potI W u v := by
  simp only [potI, add_mul]; /-> ⊢ ∫ (x : Space), V x * (u.f x * v.f x) + W x * (u.f x * v.f x) = (∫ (x : Space), V x * (u.f x * v.f x)) + ∫ (x : Space), W x * (u.f x * v.f x) -/ exact integral_add (by fun_prop) (by fun_prop)
theorem potI_smul (c : ℝ) (V : Space → ℝ) (u v : Fn) : potI (fun x => c * V x) u v = c * potI V u v := by
  simp only [potI, mul_assoc, integral_const_mul]
theorem potI_const (c : ℝ) (u v : Fn) : potI (fun _ => c) u v = c * ip u v := by
  simp only [potI, ip_apply, integral_const_mul]
theorem potI_mono {V W : Space → ℝ} (h : Weight V) (h' : Weight W) (u : Fn) (le : ∀ᵐ x, V x ≤ W x) :
    potI V u u ≤ potI W u u :=
  integral_mono_ae (by fun_prop) (by fun_prop) (le.mono fun x hx => mul_le_mul_of_nonneg_right hx (mul_self_nonneg _))

/-- Orthogonal projection, for a semidefinite form. -/
theorem exists_proj {V ι : Type*} [AddCommGroup V] [Module ℝ V] (B : V →ₗ[ℝ] V →ₗ[ℝ] ℝ)
    (sy : ∀ u v, B u v = B v u) (nn : ∀ u, 0 ≤ B u u) (s : Finset ι) (e : ι → V) (u : V) :
    ∃ c : ι → ℝ, ∀ i ∈ s, B (e i) (u - ∑ j ∈ s, c j • e j) = 0 := by
  classical
  induction s using Finset.induction generalizing u with
  --> ⊢ ∃ c, ∀ i ∈ ∅, (B (e i)) (u - ∑ j ∈ ∅, c j • e j) = 0
  | empty => simp
  | insert k s hk ih =>
    --> k : ι;  hk : k ∉ s;  ih : ∀ (u : V), ∃ c, ∀ i ∈ s, (B (e i)) (u - ∑ j ∈ s, c j • e j) = 0
    --> ⊢ ∃ c, ∀ i ∈ insert k s, (B (e i)) (u - ∑ j ∈ insert k s, c j • e j) = 0
    obtain ⟨c, hc⟩ := ih u
    --> c : ι → ℝ;  hc : ∀ i ∈ s, (B (e i)) (u - ∑ j ∈ s, c j • e j) = 0
    obtain ⟨d, hd⟩ := ih (e k)
    --> d : ι → ℝ;  hd : ∀ i ∈ s, (B (e i)) (e k - ∑ j ∈ s, d j • e j) = 0
    set a := u - ∑ j ∈ s, c j • e j with ha
    set b := e k - ∑ j ∈ s, d j • e j with hb
    obtain ⟨t, ht⟩ : ∃ t : ℝ, B b (a - t • b) = 0 := by
      refine ⟨B b a / B b b, ?_⟩
      --> ⊢ (B b) (a - ((B b) a / (B b) b) • b) = 0
      by_cases h : B b b = 0
      --> h : (B b) b = 0
      · have := discrim_le_zero (a := B b b) (b := 2 * B b a) (c := B a a) fun x => by
          --> x : ℝ  ⊢ 0 ≤ (B b) b * (x * x) + 2 * (B b) a * x + (B a) a
          have := nn (x • b + a); simp [sy a b] at this; /-> this : 0 ≤ x * (x * (B b) b + (B b) a) + (x * (B b) a + (B a) a) -/ linarith
        --> this : discrim ((B b) b) (2 * (B b) a) ((B a) a) ≤ 0
        simp [discrim, h] at this; /-> this : (B b) a = 0 -/ simp [this]
      --> h : ¬(B b) b = 0
      · simp [h]
    have h1 : ∀ i ∈ s, B (e i) (a - t • b) = 0 := fun i hi => by rw [map_sub, map_smul, hc i hi, hd i hi]; /-> i : ι;  hi : i ∈ s  ⊢ 0 - t • 0 = 0 -/ simp
    refine ⟨fun j => if j = k then t else c j - t * d j, ?_⟩
    --> ⊢ ∀ i ∈ insert k s, (B (e i)) (u - ∑ j ∈ insert k s, (fun j => if j = k then t else c j - t * d j) j • e j) = 0
    have : u - ∑ j ∈ insert k s, (if j = k then t else c j - t * d j) • e j = a - t • b := by
      rw [sum_insert hk, if_pos rfl, sum_congr rfl (g := fun j => c j • e j - t • d j • e j) fun j hj => by
        --> j : ι;  hj : j ∈ s  ⊢ (if j = k then t else c j - t * d j) • e j = c j • e j - t • d j • e j
        rw [if_neg (by rintro rfl; exact hk hj), sub_smul, mul_smul], sum_sub_distrib, ← smul_sum, ha, hb]
      --> ⊢ u - (t • e k + (∑ x ∈ s, c x • e x - t • ∑ x ∈ s, d x • e x)) = u - ∑ j ∈ s, c j • e j - t • (e k - ∑ j ∈ s, d j • e j)
      module
    rw [this, forall_mem_insert]
    --> ⊢ (B (e k)) (a - t • b) = 0 ∧ ∀ x ∈ s, (B (e x)) (a - t • b) = 0
    refine ⟨?_, h1⟩
    --> ⊢ (B (e k)) (a - t • b) = 0
    generalize a - t • b = w at *
    --> w : V;  ht : (B b) w = 0;  h1 : ∀ i ∈ s, (B (e i)) w = 0
    --> this : u - ∑ j ∈ insert k s, (if j = k then t else c j - t * d j) • e j = w  ⊢ (B (e k)) w = 0
    rw [show e k = b + ∑ j ∈ s, d j • e j by simp [hb]]
    --> ⊢ (B (b + ∑ j ∈ s, d j • e j)) w = 0
    simp only [map_add, LinearMap.add_apply, ht, map_sum, LinearMap.sum_apply, zero_add]
    --> ⊢ ∑ d_1 ∈ s, (B (d d_1 • e d_1)) w = 0
    exact sum_eq_zero fun j hj => by simp [h1 j hj]

theorem BF_quad (B : BF) (n : ℕ) (e : ℕ → Fn) (c : ℕ → ℝ) :
    B (∑ i ∈ range n, c i • e i) (∑ i ∈ range n, c i • e i) = quad n (fun i j => B (e i) (e j)) c := by
  rw [lin_l]; simp only [lin_r, quad, mul_sum]
  --> ⊢ ∑ x ∈ range n, ∑ i ∈ range n, c x * (c i * (B (e x)) (e i)) = ∑ x ∈ range n, ∑ x_1 ∈ range n, c x * (B (e x)) (e x_1) * c x_1
  exact sum_congr rfl fun _ _ => sum_congr rfl fun _ _ => by ring

theorem gram_le (B : BF) {n : ℕ} {e : ℕ → Fn} (h : psd n fun i j => (if i = j then 1 else 0) - B (e i) (e j))
    (c : ℕ → ℝ) : B (∑ i ∈ range n, c i • e i) (∑ i ∈ range n, c i • e i) ≤ ∑ i ∈ range n, c i * c i := by
  have := quad_le h c
  --> this : quad n (fun i j => (B (e i)) (e j)) c ≤ quad n (fun i j => if i = j then 1 else 0) c
  rw [quad_diagonal] at this
  --> this : quad n (fun i j => (B (e i)) (e j)) c ≤ ∑ i ∈ range n, 1 * c i ^ 2
  simpa only [BF_quad, one_mul, sq] using this

theorem sum_tri (n : ℕ) (F : ℕ → ℕ → ℝ) (h : ∀ i j, F i j = F j i) :
    ∑ i ∈ range n, ∑ j ∈ range n, F i j = ∑ i ∈ range n, ∑ j ∈ range (i + 1), (if j = i then 1 else 2) * F i j := …  -- left out, as it's much like another proof

theorem sum_window {M : Type*} [AddCommMonoid M] {n lo len : ℕ} (h : lo + len ≤ n) (F : ℕ → ℕ → M) :
    ∑ d ∈ range n, (if lo ≤ d ∧ d < lo + len then F (d - lo) d else 0) = ∑ j ∈ range len, F j (lo + j) := by
  rw [← sum_filter, show (range n).filter (fun d => lo ≤ d ∧ d < lo + len) = Ico lo (lo + len) by
    ext d; simp; omega, sum_Ico_eq_sum_range]
  --> ⊢ ∑ k ∈ range (lo + len - lo), F (lo + k - lo) (lo + k) = ∑ j ∈ range len, F j (lo + j)
  simp

theorem rsum_congr {M : Type*} [AddCommMonoid M] {n : ℕ} {f g : ℕ → M} (h : ∀ i < n, f i = g i) :
    ∑ i ∈ range n, f i = ∑ i ∈ range n, g i := sum_congr rfl fun i hi => h i (mem_range.1 hi)
end
end

-- Module One
section
noncomputable section
open QM Finset
open Numerics (psd)

theorem poisson0 {u : Space → ℝ} (hu : Test u) (R : Space) :
    ∫ y, 1 / ‖y - R‖ * lap u y = -(4 * Real.pi) * u R := …  -- left out, as it's proved elsewhere

theorem green_ineq (f u : Fn) : 0 ≤ kin u u + 2 * ip f u + coul f f / (2 * Real.pi) := by
  have pp := Real.pi_pos
  --> pp : 0 < Real.pi
  have T (u : Space → ℝ) (hu : Test u) : 0 ≤ (∫ x, gradSq u x) / 2 + 2 * (∫ x, f.f x * u x) + coul f f / (2 * Real.pi) := by
    have hl := Fn.of_f hu.lap.trial
    --> hl : (Fn.of (lap u)).f = lap u
    have c (g : Fn) : coul g (Fn.of (lap u)) = -(4 * Real.pi) * ∫ x, g.f x * u x := by
      rw [coul_apply, ← integral_const_mul]; congr 1; ext x
      --> x : Space  ⊢ ∫ (y : Space), g.f x * (Fn.of (lap u)).f y / ‖x - y‖ = -(4 * Real.pi) * (g.f x * u x)
      rw [mul_left_comm, ← poisson0 hu, ← integral_const_mul, hl]; congr 1; ext y
      --> y : Space  ⊢ g.f x * lap u y / ‖x - y‖ = g.f x * (1 / ‖y - x‖ * lap u y)
      rw [norm_sub_rev]; /-> ⊢ g.f x * lap u y / ‖y - x‖ = g.f x * (1 / ‖y - x‖ * lap u y) -/ ring
    have b : ∫ x, lap u x * u x = -∫ x, gradSq u x := by
      simp only [lap, gradSq, sum_mul]
      --> ⊢ ∫ (x : Space), ∑ i, pd (unit i) (pd (unit i) u) x * u x = -∫ (x : Space), ∑ k, pd (unit k) u x ^ 2
      rw [integral_finsetSum _ fun k _ => by fun_prop, integral_finsetSum _ fun k _ => by fun_prop, ← sum_neg_distrib]
      --> ⊢ ∑ i, ∫ (a : Space), pd (unit i) (pd (unit i) u) a * u a = ∑ x, -∫ (a : Space), pd (unit x) u a ^ 2
      refine sum_congr rfl fun k _ => ?_
      --> k : Fin 3;  x✝ : k ∈ univ
      --> ⊢ ∫ (a : Space), pd (unit k) (pd (unit k) u) a * u a = -∫ (a : Space), pd (unit k) u a ^ 2
      simp only [sq]; /-> ⊢ ∫ (a : Space), pd (unit k) (pd (unit k) u) a * u a = -∫ (a : Space), pd (unit k) u a * pd (unit k) u a -/ rw [by_parts (hu.pd _).tempered hu.trial, neg_neg]
    have := coul_nonneg (f - Fn.of (lap u) + f)
    --> this : 0 ≤ (coul (f - Fn.of (lap u) + f)) (f - Fn.of (lap u) + f)
    simp only [map_sub, map_add, LinearMap.add_apply, LinearMap.sub_apply, coul_comm (Fn.of (lap u)) f, c, hl, b] at this
    --> this : 0 ≤ ((coul f) f - -(4 * Real.pi) * ∫ (x : Space), f.f x * u x) + (coul f) f - (((-(4 * Real.pi) * ∫ (x : Space), f.f x * u x) - -(4 * Real.pi) * -∫ (x : Space), gradSq u x) + -(4 * Real.pi) * ∫ (x : Space), f.f x * u x) + (((coul f) f - -(4 * Real.pi) * ∫ (x : Space), f.f x * u x) + (coul f) f)
    refine (div_nonneg this (by positivity : 0 ≤ 8 * Real.pi)).trans_eq ?_
    --> ⊢ (((coul f) f - -(4 * Real.pi) * ∫ (x : Space), f.f x * u x) + (coul f) f - (((-(4 * Real.pi) * ∫ (x : Space), f.f x * u x) - -(4 * Real.pi) * -∫ (x : Space), gradSq u x) + -(4 * Real.pi) * ∫ (x : Space), f.f x * u x) + (((coul f) f - -(4 * Real.pi) * ∫ (x : Space), f.f x * u x) + (coul f) f)) / (8 * Real.pi) = …
    field_simp; /-> ⊢ ((coul f) f - -(4 * Real.pi * ∫ (x : Space), f.f x * u x) + (coul f) f - 4 * Real.pi * (((-∫ (x : Space), f.f x * u x) - ∫ (x : Space), gradSq u x) + -∫ (x : Space), f.f x * u x) + ((coul f) f - -(4 * Real.pi * ∫ (x : Space), f.f x * u x) + (coul f) f)) * 2 = 8 * (Real.pi * ((∫ (x : Space), gradSq u x) + (∫ (x : Space), f.f x * u x) * 2 ^ 2) + (coul f) f) -/ ring
  obtain ⟨F, hF⟩ := u.trial.exists_approximates
  --> F : ℕ → Space → ℝ;  hF : Approximates F u.f
  rw [kin_self, ip_apply]
  --> ⊢ 0 ≤ ((∫ (x : Space), gradSq u.f x) / 2 + 2 * ∫ (x : Space), f.f x * u.f x) + (coul f) f / (2 * Real.pi)
  exact ge_of_tendsto' (((hF.gradSq.integral.div_const 2).add ((hF.value.integral_mul (V := f.f) (by fun_prop)).const_mul 2)).add_const _)
    fun n => T _ (hF.test n)

theorem green_proj {m : ℕ} {s : ℕ → Fn} (hs : psd m fun i j => (if i = j then 1 else 0) - kin (s i) (s j))
    {w : Fn} (hw : ∀ i ∈ range m, kin (s i) w = 0) (f : Fn) {τ : ℝ} (hτ : 0 < τ) :
    0 ≤ τ * kin w w + 2 * ip f w + (coul f f / (2 * Real.pi) - ∑ i ∈ range m, ip f (s i) * ip f (s i)) / τ := by
  have a := gram_le kin hs fun i => ip f (s i)
  --> a : (kin (∑ i ∈ range m, (ip f) (s i) • s i)) (∑ i ∈ range m, (ip f) (s i) • s i) ≤ ∑ i ∈ range m, (ip f) (s i) * (ip f) (s i)
  have b : kin (∑ i ∈ range m, ip f (s i) • s i) w = 0 := by rw [lin_l]; /-> ⊢ ∑ j ∈ range m, (ip f) (s j) * (kin (s j)) w = 0 -/ exact sum_eq_zero fun i hi => by simp [hw i hi]
  have c := lin_r ip (range m) (fun i => ip f (s i)) s f
  --> c : (ip f) (∑ j ∈ range m, (ip f) (s j) • s j) = ∑ j ∈ range m, (ip f) (s j) * (ip f) (s j)
  generalize ∑ i ∈ range m, ip f (s i) • s i = p at *
  --> p : Fn;  a : (kin p) p ≤ ∑ i ∈ range m, (ip f) (s i) * (ip f) (s i);  b : (kin p) w = 0
  --> c : (ip f) p = ∑ j ∈ range m, (ip f) (s j) * (ip f) (s j)
  have := green_ineq f (τ • w - p)
  --> this : 0 ≤ (kin (τ • w - p)) (τ • w - p) + 2 * (ip f) (τ • w - p) + (coul f) f / (2 * Real.pi)
  simp only [map_sub, map_smul, LinearMap.smul_apply, LinearMap.sub_apply, smul_eq_mul, kin_comm w p, b, c] at this
  --> this : 0 ≤ τ * (τ * (kin w) w - 0) - (τ * 0 - (kin p) p) + 2 * (τ * (ip f) w - ∑ j ∈ range m, (ip f) (s j) * (ip f) (s j)) + (coul f) f / (2 * Real.pi)
  refine le_of_mul_le_mul_left ?_ hτ
  --> ⊢ τ * 0 ≤ τ * (τ * (kin w) w + 2 * (ip f) w + …)
  rw [mul_add, mul_div_cancel₀ _ hτ.ne']; /-> ⊢ τ * 0 ≤ τ * (τ * (kin w) w + 2 * (ip f) w) + … -/ linarith

theorem poincare1 {a : ℝ} (ha : 0 < a) (A : Space) (w : Fn) : a * potI (gs a A) w w ≤
    a * √(a / Real.pi) ^ 3 * ip (GF a A fun _ => 0) w ^ 2 + (∫ x, gs a A x * gradSq w.f x) / 2 := by
  have := gaussian_poincare ha A 1 w.trial
  --> this : (2 * a * ↑1 * ∫ (x : Space), Real.exp (-a * ‖x - A‖ ^ 2) * w.f x ^ 2) - ∑ m ∈ shellsBelow 1, 2 * a * (↑1 - ↑(m 0) - ↑(m 1) - ↑(m 2)) * (∫ (x : Space), oscillatorState (fun x => a) A m x * Real.exp (-(a / 2) * ‖x - A‖ ^ 2) * w.f x) ^ 2 ≤ ∫ (x : Space), Real.exp (-a * ‖x - A‖ ^ 2) * gradSq w.f x
  have e (x) : oscillatorState (fun _ => a) A ![0, 0, 0] x * Real.exp (-(a / 2) * ‖x - A‖ ^ 2) * w.f x =
      √(√(a / Real.pi)) ^ 3 * (gs a A x * w.f x) := by
    have : gs a A x = Real.exp (-(a / 2) * (x 0 - A 0) ^ 2) * Real.exp (-(a / 2) * (x 1 - A 1) ^ 2) * Real.exp (-(a / 2) * (x 2 - A 2) ^ 2) *
        Real.exp (-(a / 2) * ‖x - A‖ ^ 2) := by simp only [gs, ← Real.exp_add, nsq]; congr 1; /-> ⊢ -a * ((x.ofLp 0 - A.ofLp 0) ^ 2 + (x.ofLp 1 - A.ofLp 1) ^ 2 + (x.ofLp 2 - A.ofLp 2) ^ 2) = -(a / 2) * (x.ofLp 0 - A.ofLp 0) ^ 2 + -(a / 2) * (x.ofLp 1 - A.ofLp 1) ^ 2 + -(a / 2) * (x.ofLp 2 - A.ofLp 2) ^ 2 + -(a / 2) * ((x.ofLp 0 - A.ofLp 0) ^ 2 + (x.ofLp 1 - A.ofLp 1) ^ 2 + (x.ofLp 2 - A.ofLp 2) ^ 2) -/ ring
    simp only [this, oscillatorState, oscillatorMode, Fin.prod_univ_three, Matrix.cons_val_zero, Matrix.cons_val_one, Matrix.cons_val,
      Nat.factorial_zero, Nat.cast_one, div_one, Polynomial.hermite_zero, map_one]; ring
  --> e : ∀ (x : Space), oscillatorState (fun x => a) A ![0, 0, 0] x * Real.exp (-(a / 2) * ‖x - A‖ ^ 2) * w.f x = √√(a / Real.pi) ^ 3 * (gs a A x * w.f x)
  simp only [sum_shellsBelow, range_one, sum_singleton, Nat.sub_zero, e, integral_const_mul] at this
  --> this : … - 2 * a * (↑1 - ↑(![0, 0, 0] 0) - ↑(![0, 0, 0] 1) - ↑(![0, 0, 0] 2)) * (√√(a / Real.pi) ^ 3 * ∫ (a_1 : Space), gs a A a_1 * w.f a_1) ^ 2 ≤ …
  rw [mul_pow, ← pow_mul, mul_comm 3 2, pow_mul, Real.sq_sqrt (Real.sqrt_nonneg _)] at this
  --> this : … - … * (√(a / Real.pi) ^ 3 * (∫ (a_1 : Space), gs a A a_1 * w.f a_1) ^ 2) ≤ …
  simp only [Matrix.cons_val_zero, Matrix.cons_val_one, Matrix.cons_val, Nat.cast_zero, Nat.cast_one] at this
  --> this : (2 * a * 1 * …) - 2 * a * (1 - 0 - 0 - 0) * … ≤ …
  simp only [potI, ip_apply, GF_f ha, gs_gto, ← sq]
  --> ⊢ a * ∫ (x : Space), gs a A x * w.f x ^ 2 ≤ a * √(a / Real.pi) ^ 3 * (∫ (x : Space), gs a A x * w.f x) ^ 2 + …
  simp only [gs] at this ⊢; /-> this : … - 2 * a * (1 - 0 - 0 - 0) * (√(a / Real.pi) ^ 3 * (∫ (a_1 : Space), Real.exp (-a * ‖a_1 - A‖ ^ 2) * w.f a_1) ^ 2) ≤ …  ⊢ a * ∫ (x : Space), Real.exp (-a * ‖x - A‖ ^ 2) * w.f x ^ 2 ≤ a * √(a / Real.pi) ^ 3 * (∫ (x : Space), Real.exp (-a * ‖x - A‖ ^ 2) * w.f x) ^ 2 + (∫ (x : Space), Real.exp (-a * ‖x - A‖ ^ 2) * gradSq w.f x) / 2 -/ linarith

theorem poincare_sum (n : ℕ) (a ω : ℕ → ℝ) (A : ℕ → Space) (ha : ∀ j, 0 < a j) (hω : ∀ j < n, 0 < ω j) {ε : ℝ}
    (h : ∀ x, ∑ j ∈ range n, ω j * gs (a j) (A j) x ≤ ε) (w : Fn) :
    ∑ j ∈ range n, ω j * a j * potI (gs (a j) (A j)) w w ≤
      ∑ j ∈ range n, ω j * a j * √(a j / Real.pi) ^ 3 * ip (GF (a j) (A j) fun _ => 0) w ^ 2 + ε * kin w w := by
  have i (j) : Integrable fun x => ω j * (gs (a j) (A j) x * gradSq w.f x) := by
    have := gs_slow (ha j).le (A j); have := w.trial; /-> this✝ : Slow (gs (a j) (A j));  this : Trial w.f -/ fun_prop
  have b : ∑ j ∈ range n, ω j * ∫ x, gs (a j) (A j) x * gradSq w.f x ≤ ε * ∫ x, gradSq w.f x := by
    simp only [← integral_const_mul]
    --> ⊢ ∑ x ∈ range n, ∫ (a_1 : Space), ω x * (gs (a x) (A x) a_1 * gradSq w.f a_1) ≤ ∫ (a : Space), ε * gradSq w.f a
    rw [← integral_finsetSum _ fun j _ => i j]
    --> ⊢ ∫ (a_1 : Space), ∑ i ∈ range n, ω i * (gs (a i) (A i) a_1 * gradSq w.f a_1) ≤ ∫ (a : Space), ε * gradSq w.f a
    refine integral_mono (integrable_finsetSum _ fun j _ => i j) (by have := w.trial; fun_prop) fun x => ?_
    --> x : Space  ⊢ ∑ i ∈ range n, ω i * (gs (a i) (A i) x * gradSq w.f x) ≤ ε * gradSq w.f x
    simp only [← mul_assoc, ← sum_mul]; /-> ⊢ (∑ i ∈ range n, ω i * gs (a i) (A i) x) * gradSq w.f x ≤ ε * gradSq w.f x -/ exact mul_le_mul_of_nonneg_right (h x) (gradSq_nn ..)
  have c := sum_le_sum (s := range n) fun j hj => mul_le_mul_of_nonneg_left (poincare1 (ha j) (A j) w) (hω j (mem_range.1 hj)).le
  --> c : ∑ i ∈ range n, ω i * (a i * potI (gs (a i) (A i)) w w) ≤ ∑ i ∈ range n, ω i * (a i * √(a i / Real.pi) ^ 3 * (ip (GF (a i) (A i) fun x => 0)) w ^ 2 + (∫ (x : Space), gs (a i) (A i) x * gradSq w.f x) / 2)
  simp only [mul_add, ← mul_assoc, ← mul_div_assoc, sum_add_distrib, ← sum_div] at c
  --> c : ∑ x ∈ range n, ω x * a x * potI (gs (a x) (A x)) w w ≤ ∑ x ∈ range n, ω x * a x * √(a x / Real.pi) ^ 3 * (ip (GF (a x) (A x) fun x => 0)) w ^ 2 + (∑ i ∈ range n, ω i * ∫ (x : Space), gs (a i) (A i) x * gradSq w.f x) / 2
  rw [kin_self]; /-> ⊢ … ≤ … + ε * ((∫ (x : Space), gradSq w.f x) / 2) -/ linarith

/-- Multiplication by a Gaussian. -/
def mulG (b : ℝ) (hb : 0 ≤ b) (A : Space) : Fn →ₗ[ℝ] Fn :=
  have e (u : Fn) := Fn.of_f (u.trial.tempered_mul (gs_tempered hb A))
  { toFun := fun u => Fn.of fun x => gs b A x * u.f x
    map_add' := fun u v => Fn.ext fun x => by rw [Fn.add_f, e, e, e]; /-> ⊢ (fun x => gs b A x * (u + v).f x) x = (fun x => gs b A x * u.f x) x + (fun x => gs b A x * v.f x) x -/ simp [mul_add]
    map_smul' := fun c u => Fn.ext fun x => by rw [Fn.smul_f, e, e]; simp; ring }
theorem mulG_f (b hb A u x) : (mulG b hb A u).f x = gs b A x * u.f x :=
  congrFun (Fn.of_f (u.trial.tempered_mul (gs_tempered hb A))) x

theorem ip_amgm (r w : Fn) {l : ℝ} (hl : 0 < l) : 0 ≤ 2 * ip r w + ip r r / l + l * ip w w := by
  refine (div_nonneg (ip_nonneg (r + l • w)) hl.le).trans_eq ?_
  --> ⊢ (ip (r + l • w)) (r + l • w) / l = 2 * (ip r) w + (ip r) r / l + l * (ip w) w
  simp [ip_comm w r]; field_simp; /-> ⊢ (ip r) r + l * (ip r) w + l * ((ip r) w + l * (ip w) w) = l * (ip r) w * 2 + (ip r) r + l ^ 2 * (ip w) w -/ ring

theorem piece_ineq (b : ℝ) (hb : 0 ≤ b) (A : Space) (r w : Fn) {l : ℝ} (hl : 0 < l) :
    0 ≤ 2 * ip (mulG b hb A r) w + ip r r / l + l * potI (gs (b + b) A) w w := by
  convert ip_amgm r (mulG b hb A w) hl using 3
  --> ⊢ 2 * (ip ((mulG b hb A) r)) w = 2 * (ip r) ((mulG b hb A) w)
  · simp only [ip_apply, mulG_f]; congr 2; ext x; /-> x : Space  ⊢ gs b A x * r.f x * w.f x = r.f x * (gs b A x * w.f x) -/ ring
  --> ⊢ potI (gs (b + b) A) w w = (ip ((mulG b hb A) w)) ((mulG b hb A) w)
  · simp only [ip_apply, mulG_f, potI, ← gs_add]; congr 1; ext x; /-> x : Space  ⊢ gs b A x * gs b A x * (w.f x * w.f x) = gs b A x * w.f x * (gs b A x * w.f x) -/ ring
end
end

-- Module Ints
section
noncomputable section
open QM Finset Numerics QM.Gaussian

def pos (c : ℕ) : Space := WithLp.toLp 2 fun k => Cen c k
@[simp] theorem pos_apply (c : ℕ) (k : Fin 3) : pos c k = Cen c k := rfl
theorem Ex_pos (e) : 0 < Ex e := by unfold Ex; /-> ⊢ 0 < if 0 < ExD e then ExD e else 1 -/ split_ifs <;> simp [*]
def χ (p : ℕ) : Fn := GF (Ex (PX p)) (pos (PC p)) fun k => PL p k
theorem χ_f (p) : (χ p).f = gto (Ex (PX p)) (pos (PC p)) fun k => PL p k := GF_f (Ex_pos _) ..
theorem Vol_eq (a : ℝ) : √(Real.pi / a) ^ 3 = Vol a := rfl
theorem prod3 (f : ℕ → ℝ) : ∏ d ∈ range 3, f d = f 0 * f 1 * f 2 := by simp [prod_range_succ]

theorem Mom_two (n : ℕ) : Mom (n + 2) = (n + 1) / 2 * Mom n := by rw [Mom]; simp
theorem Mom_zero : Mom 0 = 1 := by rw [Mom]; simp
theorem Mom_one : Mom 1 = 0 := by rw [Mom]; simp
theorem Mom_odd (n : ℕ) (h : n % 2 ≠ 0) : Mom n = 0 := by
  induction n using Nat.twoStepInduction with
  | zero => omega
  | one => exact Mom_one
  | more n a _ => rw [Mom_two, a (by omega), mul_zero]
theorem line_int {p : ℝ} (hp : 0 < p) (P : ℝ) (n : ℕ) : Integrable (line p P n) := by
  have := integrable_line_mul (a := p) (b := 0) (A := P) (B := 0) (i := n) (j := 0) (by simpa)
  simpa [show ∀ x, line 0 0 0 x = 1 by simp [line]] using this
theorem line_mom {p : ℝ} (hp : 0 < p) (P : ℝ) (n : ℕ) : ∫ x, line p P n x = √(Real.pi / p) * (Mom n / p ^ (n / 2)) := by
  have r (n : ℕ) : ∫ x, line p P (n + 1) x = n / (2 * p) * ∫ x, line p P (n - 1) x := by
    have := integral_eq_zero_of_hasDerivAt_of_integrable (hasDerivAt_line (a := p) (A := P) (i := n))
      (((line_int hp P _).const_mul _).sub ((line_int hp P _).const_mul _)) (line_int hp P n)
    --> this : ∫ (x : ℝ), line' p P n x = 0
    unfold line' at this
    --> this : ∫ (x : ℝ), ↑n * line p P (n - 1) x - 2 * p * line p P (n + 1) x = 0
    rw [integral_sub ((line_int hp P _).const_mul _) ((line_int hp P _).const_mul _), integral_const_mul, integral_const_mul] at this
    --> this : (↑n * ∫ (a : ℝ), line p P (n - 1) a) - 2 * p * ∫ (a : ℝ), line p P (n + 1) a = 0
    field_simp; /-> ⊢ (∫ (x : ℝ), line p P (n + 1) x) * 2 * p = ↑n * ∫ (x : ℝ), line p P (n - 1) x -/ linarith
  induction n using Nat.twoStepInduction with
  | zero =>
    --> ⊢ ∫ (x : ℝ), line p P 0 x = √(Real.pi / p) * (Mom 0 / p ^ (0 / 2))
    simp only [line, pow_zero, one_mul]
    --> ⊢ ∫ (x : ℝ), Real.exp (-p * (x - P) ^ 2) = √(Real.pi / p) * (Mom 0 / p ^ (0 / 2))
    rw [integral_sub_right_eq_self (fun x => Real.exp (-p * x ^ 2)), integral_gaussian]; /-> ⊢ √(Real.pi / p) = √(Real.pi / p) * (Mom 0 / p ^ (0 / 2)) -/ simp [Mom_zero]
  --> ⊢ ∫ (x : ℝ), line p P 1 x = √(Real.pi / p) * (Mom 1 / p ^ (1 / 2))
  | one => rw [r 0]; /-> ⊢ ↑0 / (2 * p) * ∫ (x : ℝ), line p P (0 - 1) x = √(Real.pi / p) * (Mom 1 / p ^ (1 / 2)) -/ simp [Mom_one]
  --> a : ∫ (x : ℝ), line p P n x = √(Real.pi / p) * (Mom n / p ^ (n / 2))
  --> a✝ : ∫ (x : ℝ), line p P (n + 1) x = √(Real.pi / p) * (Mom (n + 1) / p ^ ((n + 1) / 2))
  --> ⊢ ∫ (x : ℝ), line p P (n + 2) x = √(Real.pi / p) * (Mom (n + 2) / p ^ ((n + 2) / 2))
  | more n a _ => rw [r, Nat.add_sub_cancel, a, Mom_two, Nat.add_div_right _ two_pos, pow_succ]; push_cast; /-> ⊢ (↑n + 1) / (2 * p) * (√(Real.pi / p) * (Mom n / p ^ (n / 2))) = √(Real.pi / p) * ((↑n + 1) / 2 * Mom n / (p ^ (n / 2) * p)) -/ field_simp

theorem Tri_eq {a b c : ℝ} (h : 0 < a + b + c) (A B C : ℝ) (i j : ℕ) :
    ∫ x, line c C 0 x * (line a A i x * line b B j x) = Tri a A i b B j c C := by
  unfold Tri
  --> ⊢ … = have p := a + b + c; have u := (b * (B - A) + c * (C - A)) / p; have v := (a * (A - B) + c * (C - B)) / p; Real.exp (-(a * b * (A - B) ^ 2 + c * (a * (A - C) ^ 2 + b * (B - C) ^ 2)) / p) * √(PIE / p) * ∑ m ∈ range (i + 1), u ^ (i - m) * Bin i m * ∑ n ∈ range (j + 1), if (m + n) % 2 = 0 then v ^ (j - n) * Bin j n * Mom (m + n) / p ^ ((m + n) / 2) else 0
  extract_lets p u v
  --> p u v : ℝ
  --> ⊢ ∫ (x : ℝ), line c C 0 x * (line a A i x * line b B j x) = Real.exp (-(a * b * (A - B) ^ 2 + c * (a * (A - C) ^ 2 + b * (B - C) ^ 2)) / p) * √(PIE / p) * ∑ m ∈ range (i + 1), u ^ (i - m) * Bin i m * ∑ n ∈ range (j + 1), if (m + n) % 2 = 0 then v ^ (j - n) * Bin j n * Mom (m + n) / p ^ ((m + n) / 2) else 0
  have hp : 0 < p := h
  have e (x : ℝ) : line c C 0 x * (line a A i x * line b B j x) = ∑ m ∈ range (i + 1), ∑ n ∈ range (j + 1),
      Real.exp (-(a * b * (A - B) ^ 2 + c * (a * (A - C) ^ 2 + b * (B - C) ^ 2)) / p) * (u ^ (i - m) * Bin i m) * (v ^ (j - n) * Bin j n) *
        line p (A + u) (m + n) x := by
    have e : Real.exp (-c * (x - C) ^ 2) * Real.exp (-a * (x - A) ^ 2) * Real.exp (-b * (x - B) ^ 2) =
        Real.exp (-(a * b * (A - B) ^ 2 + c * (a * (A - C) ^ 2 + b * (B - C) ^ 2)) / p) * Real.exp (-p * (x - (A + u)) ^ 2) := by
      simp only [u, p, ← Real.exp_add]; congr 1; field_simp; /-> ⊢ (-(c * (x - C) ^ 2) + -(a * (x - A) ^ 2) + -(b * (x - B) ^ 2)) * (a + b + c) = … + -(x * (a + b + c) - (A * (a + b + c) + (b * (B - A) + c * (C - A)))) ^ 2 -/ ring
    trans (x - A) ^ i * (x - B) ^ j * (Real.exp (-c * (x - C) ^ 2) * Real.exp (-a * (x - A) ^ 2) * Real.exp (-b * (x - B) ^ 2))
    --> ⊢ … = (x - A) ^ i * (x - B) ^ j * (Real.exp (-c * (x - C) ^ 2) * Real.exp (-a * (x - A) ^ 2) * Real.exp (-b * (x - B) ^ 2))
    · simp only [line]; /-> ⊢ (x - C) ^ 0 * Real.exp (-c * (x - C) ^ 2) * ((x - A) ^ i * Real.exp (-a * (x - A) ^ 2) * ((x - B) ^ j * Real.exp (-b * (x - B) ^ 2))) = … -/ ring
    --> ⊢ (x - A) ^ i * (x - B) ^ j * (Real.exp (-c * (x - C) ^ 2) * Real.exp (-a * (x - A) ^ 2) * Real.exp (-b * (x - B) ^ 2)) = …
    rw [e, show x - A = x - (A + u) + u by ring, show x - B = x - (A + u) + v by simp only [u, v, p]; field_simp; /-> ⊢ (x - B) * (a + b + c) = x * (a + b + c) - (A * (a + b + c) + (b * (B - A) + c * (C - A))) + (a * (A - B) + c * (C - B)) -/ ring,
      add_pow, add_pow, sum_mul_sum]
    --> ⊢ (∑ i_1 ∈ range (i + 1), ∑ j_1 ∈ range (j + 1), (x - (A + u)) ^ i_1 * u ^ (i - i_1) * ↑(i.choose i_1) * ((x - (A + u)) ^ j_1 * v ^ (j - j_1) * ↑(j.choose j_1))) * (… * Real.exp (-p * (x - (A + u)) ^ 2)) = ∑ m ∈ range (i + 1), ∑ n ∈ range (j + 1), Real.exp (-(a * b * (A - B) ^ 2 + c * (a * (A - C) ^ 2 + b * (B - C) ^ 2)) / p) * (u ^ (i - m) * Bin i m) * (v ^ (j - n) * Bin j n) * line p (A + u) (m + n) x
    simp only [sum_mul]
    --> ⊢ ∑ x_1 ∈ range (i + 1), ∑ i_1 ∈ range (j + 1), (x - (A + u)) ^ x_1 * u ^ (i - x_1) * ↑(i.choose x_1) * ((x - (A + u)) ^ i_1 * v ^ (j - i_1) * ↑(j.choose i_1)) * … = …
    exact sum_congr rfl fun _ _ => sum_congr rfl fun _ _ => by simp only [line, Bin, pow_add]; /-> x✝² : x✝³ ∈ range (i + 1);  x✝ : x✝¹ ∈ range (j + 1)  ⊢ (x - (A + u)) ^ x✝³ * u ^ (i - x✝³) * ↑(i.choose x✝³) * ((x - (A + u)) ^ x✝¹ * v ^ (j - x✝¹) * ↑(j.choose x✝¹)) * … = … * (u ^ (i - x✝³) * ↑(i.choose x✝³)) * (v ^ (j - x✝¹) * ↑(j.choose x✝¹)) * ((x - (A + u)) ^ x✝³ * (x - (A + u)) ^ x✝¹ * Real.exp (-p * (x - (A + u)) ^ 2)) -/ ring
  simp only [e]
  --> ⊢ ∫ (x : ℝ), ∑ m ∈ range (i + 1), ∑ n ∈ range (j + 1), … * (u ^ (i - m) * Bin i m) * (v ^ (j - n) * Bin j n) * line p (A + u) (m + n) x = Real.exp (-(a * b * (A - B) ^ 2 + c * (a * (A - C) ^ 2 + b * (B - C) ^ 2)) / p) * √(PIE / p) * …
  rw [integral_finsetSum _ fun _ _ => integrable_finsetSum _ fun _ _ => (line_int hp ..).const_mul _, mul_sum]
  --> ⊢ ∑ i_1 ∈ range (i + 1), ∫ (a_1 : ℝ), ∑ i_2 ∈ range (j + 1), … * (u ^ (i - i_1) * Bin i i_1) * (v ^ (j - i_2) * Bin j i_2) * line p (A + u) (i_1 + i_2) a_1 = ∑ i_1 ∈ range (i + 1), … * (u ^ (i - i_1) * Bin i i_1 * ∑ n ∈ range (j + 1), if (i_1 + n) % 2 = 0 then v ^ (j - n) * Bin j n * Mom (i_1 + n) / p ^ ((i_1 + n) / 2) else 0)
  refine sum_congr rfl fun m _ => ?_
  --> m : ℕ;  x✝ : m ∈ range (i + 1)
  --> ⊢ ∫ (a_1 : ℝ), ∑ i_1 ∈ range (j + 1), … * (u ^ (i - m) * Bin i m) * (v ^ (j - i_1) * Bin j i_1) * line p (A + u) (m + i_1) a_1 = … * (u ^ (i - m) * Bin i m * ∑ n ∈ range (j + 1), if (m + n) % 2 = 0 then v ^ (j - n) * Bin j n * Mom (m + n) / p ^ ((m + n) / 2) else 0)
  rw [integral_finsetSum _ fun _ _ => (line_int hp ..).const_mul _, mul_sum, mul_sum]
  --> ⊢ ∑ i_1 ∈ range (j + 1), ∫ (a_1 : ℝ), … = ∑ i_1 ∈ range (j + 1), … * (u ^ (i - m) * Bin i m * if (m + i_1) % 2 = 0 then v ^ (j - i_1) * Bin j i_1 * Mom (m + i_1) / p ^ ((m + i_1) / 2) else 0)
  refine sum_congr rfl fun n _ => ?_
  --> n : ℕ;  x✝ : n ∈ range (j + 1)
  --> ⊢ ∫ (a_1 : ℝ), … * (v ^ (j - n) * Bin j n) * line p (A + u) (m + n) a_1 = … * (u ^ (i - m) * Bin i m * if (m + n) % 2 = 0 then v ^ (j - n) * Bin j n * Mom (m + n) / p ^ ((m + n) / 2) else 0)
  rw [integral_const_mul, line_mom hp, PIE]
  --> ⊢ … * (√(Real.pi / p) * (Mom (m + n) / p ^ ((m + n) / 2))) = … * √(Real.pi / p) * …
  split_ifs with q
  --> q : (m + n) % 2 = 0
  --> ⊢ … = … * (u ^ (i - m) * Bin i m * (v ^ (j - n) * Bin j n * Mom (m + n) / p ^ ((m + n) / 2)))
  · ring
  --> q : ¬(m + n) % 2 = 0  ⊢ … = … * (u ^ (i - m) * Bin i m * 0)
  · simp [Mom_odd _ q]

theorem Tri3 {a b c : ℝ} (h : 0 < a + b + c) (A B C : Space) (l m : Fin 3 → ℕ) :
    ∫ x, gs c C x * (gto a A l x * gto b B m x) = ∏ k, Tri a (A k) (l k) b (B k) (m k) c (C k) := by
  simp only [← Tri_eq h, ← HermiteGaussian.integral_prod_coord, ← gs_gto, gto_eq_prod, prod_mul_distrib]

theorem Ov1_eq (s i r j d) : Ov1 s i r j d = qm_overlap (Ex (SX s)) (Cen (SC s) d) i (Ex (SX r)) (Cen (SC r) d) j := by
  have := add_pos (Ex_pos (SX s)) (Ex_pos (SX r))
  --> this : 0 < Ex (SX s) + Ex (SX r)
  rw [Ov1, ← Tri_eq (by simpa), ← line_overlap this]; /-> ⊢ ∫ (x : ℝ), line 0 0 0 x * (line (Ex (SX s)) (Cen (SC s) d) i x * line (Ex (SX r)) (Cen (SC r) d) j x) = ∫ (x : ℝ), line (Ex (SX s)) (Cen (SC s) d) i x * line (Ex (SX r)) (Cen (SC r) d) j x -/ simp [show ∀ x, line 0 0 0 x = 1 by simp [line]]
theorem Bad_ok {p : ℕ} (h : Bad p = 0) {d : ℕ} (hd : d < 3) : IS (PI p d) = PS p ∧ IL (PI p d) = PL p d := by
  simpa using sum_eq_zero_iff.1 h d (mem_range.2 hd)
theorem OV_eq (p q) : OV p q = ip (χ p) (χ q) := by
  rw [ip_apply, χ_f, χ_f, gto_overlap (add_pos (Ex_pos _) (Ex_pos _)), Fin.prod_univ_three, OV, prod3]
  split_ifs with h
  --> h : Bad p = 0 ∧ Bad q = 0
  --> ⊢ OvT (PI p 0) (PI q 0) 0 * OvT (PI p 1) (PI q 1) 1 * OvT (PI p 2) (PI q 2) 2 = qm_overlap (Ex (PX p)) ((pos (PC p)).ofLp 0) (PL p ↑0) (Ex (PX q)) ((pos (PC q)).ofLp 0) (PL q ↑0) * qm_overlap (Ex (PX p)) ((pos (PC p)).ofLp 1) (PL p ↑1) (Ex (PX q)) ((pos (PC q)).ofLp 1) (PL q ↑1) * qm_overlap (Ex (PX p)) ((pos (PC p)).ofLp 2) (PL p ↑2) (Ex (PX q)) ((pos (PC q)).ofLp 2) (PL q ↑2)
  · simp [OvT, Bad_ok h.1, Bad_ok h.2, Ov1_eq, PX, PC]
  --> h : ¬(Bad p = 0 ∧ Bad q = 0)
  --> ⊢ Ov1 (PS p) (PL p 0) (PS q) (PL q 0) 0 * Ov1 (PS p) (PL p 1) (PS q) (PL q 1) 1 * Ov1 (PS p) (PL p 2) (PS q) (PL q 2) 2 = qm_overlap (Ex (PX p)) ((pos (PC p)).ofLp 0) (PL p ↑0) (Ex (PX q)) ((pos (PC q)).ofLp 0) (PL q ↑0) * qm_overlap (Ex (PX p)) ((pos (PC p)).ofLp 1) (PL p ↑1) (Ex (PX q)) ((pos (PC q)).ofLp 1) (PL q ↑1) * qm_overlap (Ex (PX p)) ((pos (PC p)).ofLp 2) (PL p ↑2) (Ex (PX q)) ((pos (PC q)).ofLp 2) (PL q ↑2)
  · simp [Ov1_eq, PX, PC]
theorem Ke1_eq (s i r j d) : Ke1 s i r j d = qm_slopes (Ex (SX s)) (Cen (SC s) d) i (Ex (SX r)) (Cen (SC r) d) j := by
  simp only [Ke1, Ov1_eq, qm_slopes]
theorem kin_sum (u v : Fn) : kin u v = (∑ k, ∫ x, pd (unit k) u.f x * pd (unit k) v.f x) / 2 := by
  have := u.trial; have := v.trial
  --> this✝ : Trial u.f;  this : Trial v.f
  simp only [kin_apply, form₁, zero_mul, add_zero, ← sum_div, integral_div]
  --> ⊢ (∫ (a : Space), ∑ i, pd (unit i) u.f a * pd (unit i) v.f a) / 2 = …
  rw [integral_finsetSum _ fun _ _ => by fun_prop]
theorem KE_eq (p q) : KE p q = kin (χ p) (χ q) := by
  rw [kin_sum, χ_f, χ_f, KE, sum_range]
  --> ⊢ (∑ i, ∏ d ∈ range 3, if Bad p = 0 ∧ Bad q = 0 then if d = ↑i then KeT (PI p d) (PI q d) d else OvT (PI p d) (PI q d) d else if d = ↑i then Ke1 (PS p) (PL p d) (PS q) (PL q d) d else Ov1 (PS p) (PL p d) (PS q) (PL q d) d) / 2 = (∑ k, ∫ (x : Space), pd (unit k) (gto (Ex (PX p)) (pos (PC p)) fun k => PL p ↑k) x * pd (unit k) (gto (Ex (PX q)) (pos (PC q)) fun k => PL q ↑k) x) / 2
  congr 1; refine sum_congr rfl fun k _ => ?_
  --> k : Fin 3;  x✝ : k ∈ univ
  --> ⊢ (∏ d ∈ range 3, if Bad p = 0 ∧ Bad q = 0 then if d = ↑k then KeT (PI p d) (PI q d) d else OvT (PI p d) (PI q d) d else if d = ↑k then … else …) = …
  rw [gto_slopes (add_pos (Ex_pos _) (Ex_pos _)), prod_range]
  refine prod_congr rfl fun d _ => ?_
  --> d : Fin 3;  x✝ : d ∈ univ  ⊢ (long)
  by_cases h : Bad p = 0 ∧ Bad q = 0
  --> h : Bad p = 0 ∧ Bad q = 0  ⊢ (long)
  · rw [if_pos h]; /-> ⊢ (if ↑d = ↑k then KeT (PI p ↑d) (PI q ↑d) ↑d else OvT (PI p ↑d) (PI q ↑d) ↑d) = if d = k then qm_slopes (Ex (PX p)) ((pos (PC p)).ofLp d) (PL p ↑d) (Ex (PX q)) ((pos (PC q)).ofLp d) (PL q ↑d) else qm_overlap (Ex (PX p)) ((pos (PC p)).ofLp d) (PL p ↑d) (Ex (PX q)) ((pos (PC q)).ofLp d) (PL q ↑d) -/ simp [OvT, KeT, Bad_ok h.1, Bad_ok h.2, Ov1_eq, Ke1_eq, PX, PC, Fin.val_inj]
  --> h : ¬(Bad p = 0 ∧ Bad q = 0)  ⊢ (long)
  · rw [if_neg h]; /-> ⊢ (if ↑d = ↑k then Ke1 (PS p) (PL p ↑d) (PS q) (PL q ↑d) ↑d else Ov1 (PS p) (PL p ↑d) (PS q) (PL q ↑d) ↑d) = if d = k then qm_slopes (Ex (PX p)) ((pos (PC p)).ofLp d) (PL p ↑d) (Ex (PX q)) ((pos (PC q)).ofLp d) (PL q ↑d) else qm_overlap (Ex (PX p)) ((pos (PC p)).ofLp d) (PL p ↑d) (Ex (PX q)) ((pos (PC q)).ofLp d) (PL q ↑d) -/ simp [Ov1_eq, Ke1_eq, PX, PC, Fin.val_inj]

theorem BW_nn : 0 ≤ BW := abs_nonneg _
def χw (w p : ℕ) : Fn := GF (Ex (PX p) - w * BW) (pos (PC p)) fun k => PL p k
theorem χw_zero (p) : χw 0 p = χ p := by simp [χw, χ]
theorem χw_one {p A} (h : PC p = A ∧ BW < Ex (PX p)) : mulG BW BW_nn (pos A) (χw 1 p) = χ p := Fn.ext fun x => by
  --> ⊢ ((mulG BW BW_nn (pos A)) (χw 1 p)).f x = (χ p).f x
  rw [mulG_f, χw, GF_f (by simpa using h.2), χ_f, h.1, gto_gs]; /-> ⊢ gto (Ex (PX p) - ↑1 * BW + BW) (pos A) (fun k => PL p ↑k) x = gto (Ex (PX p)) (pos A) (fun k => PL p ↑k) x -/ simp
theorem OCw {w p q : ℕ} (h : PC p = PC q) (hp : w * BW < Ex (PX p)) (hq : w * BW < Ex (PX q)) (c : ℝ) :
    (if Par p = Par q then c * OC w p q else 0) = c * ip (χw w p) (χw w q) := by
  have a := sub_pos.2 hp; have b := sub_pos.2 hq
  --> a : 0 < Ex (PX p) - ↑w * BW;  b : 0 < Ex (PX q) - ↑w * BW
  have : ip (χw w p) (χw w q) = OC w p q := by
    simp only [ip_apply, ← mulF_f, χw, h, GF_mul a b, GF_f (add_pos a b), gto_eq_prod]
    --> ⊢ ∫ (x : Space), ∏ x_1, line (Ex (PX p) - ↑w * BW + (Ex (PX q) - ↑w * BW)) ((pos (PC q)).ofLp x_1) (PL p ↑x_1 + PL q ↑x_1) (x.ofLp x_1) = OC w p q
    rw [HermiteGaussian.integral_prod_coord]
    --> ⊢ ∏ k, ∫ (x : ℝ), line … ((pos (PC q)).ofLp k) (PL p ↑k + PL q ↑k) x = OC w p q
    simp only [line_mom (add_pos a b), Fin.prod_univ_three, OC, Rad, ← Vol_eq, Fin.val_zero, Fin.val_one, Fin.val_two]
    generalize Ex (PX p) - w * BW + (Ex (PX q) - w * BW) = r
    --> r : ℝ
    --> ⊢ √(Real.pi / r) * (Mom (PL p 0 + PL q 0) / r ^ ((PL p 0 + PL q 0) / 2)) * (√(Real.pi / r) * (Mom (PL p 1 + PL q 1) / r ^ ((PL p 1 + PL q 1) / 2))) * (√(Real.pi / r) * (Mom (PL p 2 + PL q 2) / r ^ ((PL p 2 + PL q 2) / 2))) = Mom (PL p 0 + PL q 0) * Mom (PL p 1 + PL q 1) * Mom (PL p 2 + PL q 2) * (√(Real.pi / r) ^ 3 / r ^ ((PL p 0 + PL q 0) / 2 + (PL p 1 + PL q 1) / 2 + (PL p 2 + PL q 2) / 2))
    simp only [pow_add]; /-> ⊢ … = … * (√(Real.pi / r) ^ 3 / (r ^ ((PL p 0 + PL q 0) / 2) * r ^ ((PL p 1 + PL q 1) / 2) * r ^ ((PL p 2 + PL q 2) / 2))) -/ ring
  rw [this]; split_ifs with e
  --> e : Par p = Par q  ⊢ c * OC w p q = c * OC w p q
  · rfl
  --> e : ¬Par p = Par q  ⊢ 0 = c * OC w p q
  · unfold Par at e
    --> e : ¬PL p 0 % 2 + 2 * (PL p 1 % 2) + 4 * (PL p 2 % 2) = PL q 0 % 2 + 2 * (PL q 1 % 2) + 4 * (PL q 2 % 2)
    rcases (by omega : (PL p 0 + PL q 0) % 2 ≠ 0 ∨ (PL p 1 + PL q 1) % 2 ≠ 0 ∨ (PL p 2 + PL q 2) % 2 ≠ 0) with o | o | o <;>
      simp [OC, Mom_odd _ o]
theorem OC0 {p q : ℕ} (h : PC p = PC q) (c : ℝ) : (if Par p = Par q then c * OC 0 p q else 0) = c * ip (χ p) (χ q) := by
  rw [OCw h (by simp [Ex_pos]) (by simp [Ex_pos]), χw_zero, χw_zero]
theorem OC1 {p q A : ℕ} (hp : PC p = A ∧ BW < Ex (PX p)) (hq : PC q = A ∧ BW < Ex (PX q)) (c : ℝ) :
    (if Par p = Par q then c * OC 1 p q else 0) = c * ip (χw 1 p) (χw 1 q) :=
  OCw (hp.1.trans hq.1.symm) (by simpa using hp.2) (by simpa using hq.2) c

theorem coef_pow (t n : ℕ) (x : ℝ) : qm_gauss_coefficient t n x = qm_gauss_coefficient t n 1 * x ^ (2 * n - t) := …  -- left out, as it's proved elsewhere
theorem HC_sum (t : ℕ) (x : ℝ) (F : ℕ → ℝ) :
    ∑ n ∈ range (t + 1), qm_gauss_coefficient t n x * F n = ∑ i ∈ range (t / 2 + 1), HC t i x * F (t - i) := by
  rw [← sum_range_reflect]; symm
  --> ⊢ … = ∑ j ∈ range (t + 1), qm_gauss_coefficient t (t + 1 - 1 - j) x * F (t + 1 - 1 - j)
  refine sum_subset_zero_on_sdiff (range_subset_range.2 (by omega)) (fun i hi => ?_) fun i hi => ?_
  --> i : ℕ;  hi : i ∈ range (t + 1) \ range (t / 2 + 1)
  --> ⊢ qm_gauss_coefficient t (t + 1 - 1 - i) x * F (t + 1 - 1 - i) = 0
  · simp at hi; /-> hi : i ≤ t ∧ t / 2 < i -/ rw [HermiteGaussian.coefficient_eq_zero (by omega), zero_mul]
  --> i : ℕ;  hi : i ∈ range (t / 2 + 1)
  --> ⊢ HC t i x * F (t - i) = qm_gauss_coefficient t (t + 1 - 1 - i) x * F (t + 1 - 1 - i)
  · rw [coef_pow, Nat.add_sub_cancel, HC, HC1]; congr 3; /-> ⊢ t - 2 * i = 2 * (t - i) - t -/ omega
def hs (t u v : ℕ) (x y z : ℝ) (F : ℕ → ℝ) : ℝ := ∑ i ∈ range (t / 2 + 1), HC t i x * ∑ j ∈ range (u / 2 + 1), HC u j y *
  ∑ k ∈ range (v / 2 + 1), HC v k z * F (t - i + (u - j) + (v - k))
theorem hC_hs (p : ℝ) (l : Fin 3 → ℕ) (X : Space) : hermiteCoulomb 0 p l X =
    hs (l 0) (l 1) (l 2) (X 0) (X 1) (X 2) fun n => (-2 * p) ^ n * boys n (p * (X 0 ^ 2 + X 1 ^ 2 + X 2 ^ 2)) := by
  simp only [hermiteCoulomb_eq_sum, HC_sum, hs, zero_add]
theorem Sg_eq (n : ℕ) (x : ℝ) : Sg n x = (-1) ^ n * x := by
  rw [Sg, neg_one_pow_eq_pow_mod_two]; rcases Nat.mod_two_eq_zero_or_one n with h | h <;> simp [h]
theorem single_sum (a A : ℝ) (l : ℕ) (F : ℕ → ℝ) : ∑ t ∈ range (l + 1), qm_product a A l 0 A 0 t * F t =
    ∑ i ∈ range (l / 2 + 1), qm_product a A l 0 A 0 (l - 2 * i) * F (l - 2 * i) := by
  have z (h v : ℝ) (l t : ℕ) (o : (l + t) % 2 = 1) : qm_expansion l 0 t h 0 v = 0 := by
    induction l generalizing t with
    --> o : (0 + t) % 2 = 1  ⊢ qm_expansion 0 0 t h 0 v = 0
    | zero => exact expansion_eq_zero (by omega)
    | succ l ih =>
      --> ih : ∀ (t : ℕ), (l + t) % 2 = 1 → qm_expansion l 0 t h 0 v = 0;  o : (l + 1 + t) % 2 = 1
      --> ⊢ qm_expansion (l + 1) 0 t h 0 v = 0
      rw [qm_expansion]
      --> ⊢ (if l + 1 + 0 < t then 0 else if l + 1 > 0 then (if t = 0 then 0 else h * qm_expansion (l + 1 - 1) 0 (t - 1) h 0 v) + 0 * qm_expansion (l + 1 - 1) 0 t h 0 v + ↑(t + 1) * qm_expansion (l + 1 - 1) 0 (t + 1) h 0 v else if 0 > 0 then (if t = 0 then 0 else h * qm_expansion (l + 1) (0 - 1) (t - 1) h 0 v) + v * qm_expansion (l + 1) (0 - 1) t h 0 v + ↑(t + 1) * qm_expansion (l + 1) (0 - 1) (t + 1) h 0 v else 1) = 0
      rcases t with _ | t
      --> o : (l + 1 + 0) % 2 = 1
      --> ⊢ (if l + 1 + 0 < 0 then 0 else if l + 1 > 0 then (if 0 = 0 then 0 else h * qm_expansion (l + 1 - 1) 0 (0 - 1) h 0 v) + 0 * qm_expansion (l + 1 - 1) 0 0 h 0 v + ↑(0 + 1) * qm_expansion (l + 1 - 1) 0 (0 + 1) h 0 v else if 0 > 0 then (if 0 = 0 then 0 else h * qm_expansion (l + 1) (0 - 1) (0 - 1) h 0 v) + v * qm_expansion (l + 1) (0 - 1) 0 h 0 v + ↑(0 + 1) * qm_expansion (l + 1) (0 - 1) (0 + 1) h 0 v else 1) = 0
      · simp [ih 1 (by omega)]
      --> o : (l + 1 + (t + 1)) % 2 = 1
      --> ⊢ (if l + 1 + 0 < t + 1 then 0 else if l + 1 > 0 then (if t + 1 = 0 then 0 else h * qm_expansion (l + 1 - 1) 0 (t + 1 - 1) h 0 v) + 0 * … + ↑(t + 1 + 1) * qm_expansion (l + 1 - 1) 0 (t + 1 + 1) h 0 v else if 0 > 0 then (if t + 1 = 0 then 0 else h * qm_expansion (l + 1) (0 - 1) (t + 1 - 1) h 0 v) + v * … + ↑(t + 1 + 1) * qm_expansion (l + 1) (0 - 1) (t + 1 + 1) h 0 v else 1) = 0
      · simp [ih t (by omega), ih (t + 1 + 1) (by omega)]
  symm
  --> ⊢ … = ∑ t ∈ range (l + 1), qm_product a A l 0 A 0 t * F t
  refine sum_of_injOn (fun i => l - 2 * i) (fun i hi j hj e => by simp at hi hj e; omega) (fun i hi => by simp) (fun t ht h => ?_) fun _ _ => rfl
  --> t : ℕ;  ht : t ∈ range (l + 1);  h : t ∉ (fun i => l - 2 * i) '' ↑(range (l / 2 + 1))
  --> ⊢ qm_product a A l 0 A 0 t * F t = 0
  have : (l + t) % 2 = 1 := by
    by_contra o; simp at ht; /-> o : ¬(l + t) % 2 = 1;  ht : t ≤ l  ⊢ False -/ exact h ⟨(l - t) / 2, by simp; omega, by simp only; /-> ⊢ l - 2 * ((l - t) / 2) = t -/ omega⟩
  simp [qm_product, z _ _ _ _ this]
theorem CH_eq (s r t u v) : CH s r t u v = hs t u v (Cen (SC s) 0 - Cen (SC r) 0) (Cen (SC s) 1 - Cen (SC r) 1) (Cen (SC s) 2 - Cen (SC r) 2) (CF0 s r) := by
  have a : CH s r t u v = CH0 s r t u v := by
    simp only [CH]; split_ifs with h
    --> h : r < NSB ∧ TT (TI t u v) 0 = t ∧ TT (TI t u v) 1 = u ∧ TT (TI t u v) 2 = v ∧ s ≤ r ∧ t + u + v ≤ SL s + SL r
    --> ⊢ CHT s r (TI t u v) = CH0 s r t u v
    · simp [CHT, h]
    --> h : ¬(r < NSB ∧ TT (TI t u v) 0 = t ∧ TT (TI t u v) 1 = u ∧ TT (TI t u v) 2 = v ∧ s ≤ r ∧ t + u + v ≤ SL s + SL r)
    --> ⊢ CH0 s r t u v = CH0 s r t u v
    · rfl
  have b (n) : CF s r n = CF0 s r n := by unfold CF CFT; /-> ⊢ (if s < NSH ∧ s ≤ r ∧ n ≤ SL s + SL r then if s < NSH ∧ s ≤ r ∧ n ≤ SL s + SL r then CF0 s r n else 0 else CF0 s r n) = CF0 s r n -/ split_ifs <;> rfl
  simp only [a, CH0, b, hs]
theorem gto_one (A x) : gto 0 A (fun _ => 0) x = 1 := by simp [gto]
theorem centre_zero {a : ℝ} (h : 0 < a) (A B) : productCentre a A 0 B = A := by ext k; /-> k : Fin 3  ⊢ (productCentre a A 0 B).ofLp k = A.ofLp k -/ simp [productCentre, h.ne']
theorem GR_eq (p q) : GR p q = coul (χ p) (χ q) / (2 * Real.pi) := by
  have := gto_repulsion (a := Ex (PX p)) (b := 0) (c := Ex (PX q)) (d := 0) (A := pos (PC p)) (B := pos (PC p)) (C := pos (PC q)) (D := pos (PC q))
    (l := fun k => PL p k) (m := fun _ => 0) (n := fun k => PL q k) (o := fun _ => 0) (by simp [Ex_pos]) (by simp [Ex_pos])
  simp only [gto_one, mul_one, add_zero, centre_zero (Ex_pos _)] at this
  rw [coul_apply, χ_f, χ_f, this, mul_div_right_comm _ (hermiteSum ..)]
  --> ⊢ GR p q = 2 * Real.pi ^ 2 * √(Real.pi / (Ex (PX p) + Ex (PX q))) / (Ex (PX p) * Ex (PX q)) / (2 * Real.pi) * hermiteSum (Ex (PX p)) (pos (PC p)) (fun k => PL p ↑k) 0 (pos (PC p)) (fun x => 0) fun t => hermiteSum (Ex (PX q)) (pos (PC q)) (fun k => PL q ↑k) 0 (pos (PC q)) (fun x => 0) fun s => (-1) ^ (s 0 + s 1 + s 2) * hermiteCoulomb 0 (Ex (PX p) * Ex (PX q) / (Ex (PX p) + Ex (PX q))) (t + s) (pos (PC p) - pos (PC q))
  simp only [GR]; congr 1
  --> ⊢ PIE * √(PIE / (Ex (PX p) + Ex (PX q))) / (Ex (PX p) * Ex (PX q)) = …
  · have := Real.pi_pos; rw [PIE]; /-> this : 0 < Real.pi  ⊢ Real.pi * … / (Ex (PX p) * Ex (PX q)) = 2 * Real.pi ^ 2 * √(Real.pi / (Ex (PX p) + Ex (PX q))) / (Ex (PX p) * Ex (PX q)) / (2 * Real.pi) -/ field_simp
  · simp only [hermiteSum, add_zero, single_sum, hC_hs, Sg_eq, CH_eq]; rfl
theorem GG_eq (p q) : GG p q = coul (χ p) (χ q) / (2 * Real.pi) := by
  simp only [GG, Numerics.GT, GR_eq, coul_comm (χ q) (χ p)]; /-> ⊢ (if p < q then if q < p then 0 else if PS q ≤ PS p then (coul (χ p)) (χ q) / (2 * Real.pi) else (coul (χ p)) (χ q) / (2 * Real.pi) else if p < q then 0 else if PS p ≤ PS q then (coul (χ p)) (χ q) / (2 * Real.pi) else (coul (χ p)) (χ q) / (2 * Real.pi)) = (coul (χ p)) (χ q) / (2 * Real.pi) -/ split_ifs <;> first | rfl | omega
end
end

-- Module Pot
section
noncomputable section
open QM Finset Numerics QM.Gaussian

theorem HiE_nn (c j) : 0 ≤ HiE c j := abs_nonneg _
def hiV (e : ℝ) (c : ℕ) (x : Space) : ℝ := ∑ j ∈ range (HiN c), HiC c j * gs (HiE c j + e) (pos c) x
def loV (x : Space) : ℝ := ∑ j ∈ range 20, LoC j * gs (Ex (LoE j)) (pos (j / 2)) x
theorem hiV_temp {e : ℝ} (h : 0 ≤ e) (c) : Tempered (hiV e c) :=
  Tempered.sum _ fun j _ => (Tempered.const _).mul (gs_tempered (add_nonneg (HiE_nn c j) h) _)
theorem loV_temp : Tempered loV := Tempered.sum _ fun j _ => (Tempered.const _).mul (gs_tempered (Ex_pos _).le _)
theorem hiV_gs (e b c x) : gs b (pos c) x * hiV e c x = hiV (e + b) c x := by
  simp only [hiV, mul_sum, ← add_assoc, ← gs_add]; /-> ⊢ ∑ i ∈ range (HiN c), gs b (pos c) x * (HiC c i * (gs (HiE c i) (pos c) x * gs e (pos c) x)) = ∑ x_1 ∈ range (HiN c), HiC c x_1 * (gs (HiE c x_1) (pos c) x * gs e (pos c) x * gs b (pos c) x) -/ exact sum_congr rfl fun _ _ => by ring
theorem loV_eq (x) : loV x = ∑ c ∈ range 10, ∑ j ∈ range 2, LoC (c * 2 + j) * gs (Ex (LoE (c * 2 + j))) (pos c) x := by
  rw [← sum_range_div_mod]; simp only [Nat.div_add_mod']; /-> ⊢ loV x = ∑ x_1 ∈ range (10 * 2), LoC x_1 * gs (Ex (LoE x_1)) (pos (x_1 / 2)) x -/ rfl

theorem D_HC (t : ℕ) (m x : ℝ) : qm_gauss_derivative t m x = ∑ i ∈ range (t / 2 + 1), HC t i x * (-2 * m) ^ (t - i) := by
  have := HermiteGaussian.D_eq_sum (Nat.lt_succ_self t) m x
  --> this : HermiteGaussian.D t m x = ∑ n ∈ range t.succ, qm_gauss_coefficient t n x * ((-2 * m) ^ n * Real.exp (-m * x ^ 2))
  rw [← HC_sum t x fun n => (-2 * m) ^ n]
  --> ⊢ qm_gauss_derivative t m x = ∑ n ∈ range (t + 1), qm_gauss_coefficient t n x * (-2 * m) ^ n
  refine mul_right_cancel₀ (Real.exp_pos (-m * x ^ 2)).ne' (this.trans ?_)
  --> ⊢ ∑ n ∈ range t.succ, qm_gauss_coefficient t n x * ((-2 * m) ^ n * Real.exp (-m * x ^ 2)) = (∑ n ∈ range (t + 1), …) * Real.exp (-m * x ^ 2)
  simp only [sum_mul]
  --> ⊢ … = ∑ i ∈ range (t + 1), qm_gauss_coefficient t i x * (-2 * m) ^ i * Real.exp (-m * x ^ 2)
  all_goals exact sum_congr rfl fun _ _ => by ring
theorem GD_eq (t : ℕ) (m x f : ℝ) : GD t (-2 * m) x f = qm_gauss_derivative t m x * f := by
  unfold GD; split_ifs with a b
  --> a : t = 0  ⊢ f = qm_gauss_derivative t m x * f
  · rw [qm_gauss_derivative]; /-> ⊢ f = (if t = 0 then 1 else -2 * m * if t = 1 then x else x * qm_gauss_derivative (t - 1) m x + ↑(t - 1) * qm_gauss_derivative (t - 2) m x) * f -/ simp [a]
  --> a : ¬t = 0;  b : t = 1  ⊢ -2 * m * x * f = qm_gauss_derivative t m x * f
  · rw [qm_gauss_derivative]; /-> ⊢ -2 * m * x * f = (if t = 0 then 1 else -2 * m * if t = 1 then x else x * qm_gauss_derivative (t - 1) m x + ↑(t - 1) * qm_gauss_derivative (t - 2) m x) * f -/ simp [b]
  --> a : ¬t = 0;  b : ¬t = 1
  --> ⊢ (∑ i ∈ range (t / 2 + 1), HC t i x * (-2 * m) ^ (t - i)) * f = qm_gauss_derivative t m x * f
  · rw [D_HC]

def HRep (p : ℝ) (P : Space) (l : Fin 3 → ℕ) (V : Space → ℝ) (h : ℝ) : Prop := Slow V ∧ ∫ x, V x * hermiteGauss p l (P - x) = h
theorem HRep.mul {p P l V h} (a : HRep p P l V h) (c : ℝ) : HRep p P l (fun x => c * V x) (c * h) :=
  ⟨by have := a.1; fun_prop, by simp only [mul_assoc, integral_const_mul, a.2]⟩
theorem HRep.sum {p P l} (hp : 0 < p) (s : Finset ℕ) {V : ℕ → Space → ℝ} {h : ℕ → ℝ} (a : ∀ i, HRep p P l (V i) (h i)) :
    HRep p P l (fun x => ∑ i ∈ s, V i x) (∑ i ∈ s, h i) := ⟨Slow.sum _ fun i _ => (a i).1, by
  --> ⊢ ∫ (x : Space), (fun x => ∑ i ∈ s, V i x) x * hermiteGauss p l (P - x) = ∑ i ∈ s, h i
  simp only [sum_mul]
  --> ⊢ ∫ (x : Space), ∑ i ∈ s, V i x * hermiteGauss p l (P - x) = ∑ i ∈ s, h i
  rw [integral_finsetSum _ fun i _ => ((HermiteGaussian.rapid hp).slow_mul (a i).1).integrable]
  --> ⊢ ∑ i ∈ s, ∫ (a : Space), V i a * hermiteGauss p l (P - a) = ∑ i ∈ s, h i
  exact sum_congr rfl fun i _ => (a i).2⟩
theorem HRep.hg {p q : ℝ} (hp : 0 < p) (hq : 0 ≤ q) (P C : Space) (t u v) :
    HRep p P ![t, u, v] (gs q C) (HG p q (P 0 - C 0) (P 1 - C 1) (P 2 - C 2) t u v) := ⟨gs_slow hq C, by
  --> ⊢ ∫ (x : Space), gs q C x * hermiteGauss p ![t, u, v] (P - x) = HG p q (P.ofLp 0 - C.ofLp 0) (P.ofLp 1 - C.ofLp 1) (P.ofLp 2 - C.ofLp 2) t u v
  simp only [gs]
  --> ⊢ ∫ (x : Space), Real.exp (-q * ‖x - C‖ ^ 2) * hermiteGauss p ![t, u, v] (P - x) = …
  rw [hermiteGauss_gaussian hp hq]
  --> ⊢ √(Real.pi / (p + q)) ^ 3 * hermiteGauss (p * q / (p + q)) ![t, u, v] (P - C) = …
  simp only [HG, GD_eq, hermiteGauss, Fin.prod_univ_three, nsq, ← sq, Vol_eq, PiLp.sub_apply, Matrix.cons_val]; ring⟩

def RRep (p : ℝ) (P C : Space) (V : Space → ℝ) (F : ℕ → ℝ) : Prop :=
  ∀ t u v, HRep p P ![t, u, v] V (hs t u v (P 0 - C 0) (P 1 - C 1) (P 2 - C 2) F)
theorem RRep.one {p q : ℝ} (hp : 0 < p) (hq : 0 ≤ q) (P C : Space) (c : ℝ) :
    RRep p P C (fun x => c * gs q C x) fun n => c * RT p q ((P 0 - C 0) ^ 2 + (P 1 - C 1) ^ 2 + (P 2 - C 2) ^ 2) n := fun t u v => by
  --> ⊢ HRep p P ![t, u, v] (fun x => c * gs q C x) (hs t u v (P.ofLp 0 - C.ofLp 0) (P.ofLp 1 - C.ofLp 1) (P.ofLp 2 - C.ofLp 2) fun n => c * RT p q ((P.ofLp 0 - C.ofLp 0) ^ 2 + (P.ofLp 1 - C.ofLp 1) ^ 2 + (P.ofLp 2 - C.ofLp 2) ^ 2) n)
  convert (HRep.hg hp hq P C t u v).mul c using 1
  --> ⊢ … = c * HG p q (P.ofLp 0 - C.ofLp 0) (P.ofLp 1 - C.ofLp 1) (P.ofLp 2 - C.ofLp 2) t u v
  simp only [HG, GD_eq, hs, RT]
  rw [D_HC t, sum_mul, mul_sum]; refine sum_congr rfl fun i _ => ?_
  --> i : ℕ;  x✝ : i ∈ range (t / 2 + 1)  ⊢ (long)
  rw [D_HC u, sum_mul, mul_sum, mul_sum, mul_sum]; refine sum_congr rfl fun j _ => ?_
  --> j : ℕ;  x✝ : j ∈ range (u / 2 + 1)  ⊢ (long)
  rw [D_HC v, sum_mul]; simp only [mul_sum]; refine sum_congr rfl fun k _ => ?_
  --> k : ℕ;  x✝ : k ∈ range (v / 2 + 1)  ⊢ (long)
  simp only [pow_add, ← sq]; generalize -2 * (p * q / (p + q)) = w; /-> w : ℝ  ⊢ (long) -/ ring
theorem RRep.sum {p P C} (hp : 0 < p) (s : Finset ℕ) {V : ℕ → Space → ℝ} {F : ℕ → ℕ → ℝ} (a : ∀ i, RRep p P C (V i) (F i)) :
    RRep p P C (fun x => ∑ i ∈ s, V i x) fun n => ∑ i ∈ s, F i n := fun t u v => by
  --> ⊢ HRep p P ![t, u, v] (fun x => ∑ i ∈ s, V i x) (hs t u v (P.ofLp 0 - C.ofLp 0) (P.ofLp 1 - C.ofLp 1) (P.ofLp 2 - C.ofLp 2) fun n => ∑ i ∈ s, F i n)
  convert HRep.sum hp s fun i => a i t u v using 1
  --> ⊢ … = ∑ i ∈ s, hs t u v (P.ofLp 0 - C.ofLp 0) (P.ofLp 1 - C.ofLp 1) (P.ofLp 2 - C.ofLp 2) (F i)
  simp only [hs, mul_sum, sum_comm (t := s)]

def radV (k c : ℕ) (x : Space) : ℝ := if k = 0 then hiV (BW + BW) c x else if k = 1 then hiV BW c x * hiV BW c x else
  if k = 2 then ∑ j ∈ range 2, LoC (c * 2 + j) * gs (Ex (LoE (c * 2 + j))) (pos c) x else hiV 0 c x
def pcen (s r : ℕ) : Space := productCentre (Ex (SX s)) (pos (SC s)) (Ex (SX r)) (pos (SC r))
theorem PP_pos (s r) : 0 < PP s r := add_pos (Ex_pos _) (Ex_pos _)
theorem HR_rep (k c s r t u v) : HRep (PP s r) (pcen s r) ![t, u, v] (radV k c) (HR k c s r t u v) := by
  have hp := PP_pos s r
  --> hp : 0 < PP s r
  have e (n) : RF k c s r n = RF0 k c s r n := by
    simp only [RF]; split_ifs with h
    --> h : RowK (k * NSB + s) = k ∧ RowS (k * NSB + s) = s ∧ n < Need k s r ∧ (k < 3 ∨ c = SC s)
    --> ⊢ RFT (k * NSB + s) r c n = RF0 k c s r n
    · rw [RFT, h.1, h.2.1, if_pos h.2.2]
    --> h : ¬(RowK (k * NSB + s) = k ∧ RowS (k * NSB + s) = s ∧ n < Need k s r ∧ (k < 3 ∨ c = SC s))
    --> ⊢ RF0 k c s r n = RF0 k c s r n
    · rfl
  have : RRep (PP s r) (pcen s r) (pos c) (fun x => radV k c x) fun n => RF0 k c s r n := by
    have n1 (j) := add_nonneg (HiE_nn c j) BW_nn
    --> n1 : ∀ (j : ℕ), 0 ≤ HiE c j + BW
    simp only [radV, RF0]
    split_ifs
    --> h✝ : k = 0
    --> ⊢ RRep (PP s r) (pcen s r) (pos c) (fun x => hiV (BW + BW) c x) fun n => ∑ j ∈ range (HiN c), HiC c j * RT (PP s r) (HiE c j + BW + BW) ((PQ s r 0 - Cen c 0) ^ 2 + (PQ s r 1 - Cen c 1) ^ 2 + (PQ s r 2 - Cen c 2) ^ 2) n
    · simp only [hiV, ← add_assoc]; /-> ⊢ RRep (PP s r) (pcen s r) (pos c) (fun x => ∑ x_1 ∈ range (HiN c), HiC c x_1 * gs (HiE c x_1 + BW + BW) (pos c) x) … -/ exact .sum hp _ fun j => .one hp (add_nonneg (n1 j) BW_nn) _ _ _
    --> h✝¹ : ¬k = 0;  h✝ : k = 1
    --> ⊢ RRep (PP s r) (pcen s r) (pos c) (fun x => hiV BW c x * hiV BW c x) fun n => ∑ i ∈ range (HiN c), ∑ j ∈ range (i + 1), ↑(if j = i then 1 else 2) * (HiC c i * HiC c j) * RT (PP s r) (HiE c i + BW + (HiE c j + BW)) ((PQ s r 0 - Cen c 0) ^ 2 + (PQ s r 1 - Cen c 1) ^ 2 + (PQ s r 2 - Cen c 2) ^ 2) n
    · convert RRep.sum hp (range (HiN c)) fun i => .sum hp (range (i + 1)) fun j => .one hp (add_nonneg (n1 i) (n1 j)) (pcen s r) (pos c)
        (((if j = i then 1 else 2 : ℕ) : ℝ) * (HiC c i * HiC c j)) using 1
      swap; /-> ⊢ (fun n => …) = fun n => ∑ i ∈ range (HiN c), ∑ i_1 ∈ range (i + 1), ↑(if i_1 = i then 1 else 2) * (HiC c i * HiC c i_1) * RT (PP s r) (HiE c i + BW + (HiE c i_1 + BW)) (((pcen s r).ofLp 0 - (pos c).ofLp 0) ^ 2 + ((pcen s r).ofLp 1 - (pos c).ofLp 1) ^ 2 + ((pcen s r).ofLp 2 - (pos c).ofLp 2) ^ 2) n -/ rfl
      --> ⊢ (fun x => hiV BW c x * hiV BW c x) = fun x => ∑ i ∈ range (HiN c), ∑ i_1 ∈ range (i + 1), ↑(if i_1 = i then 1 else 2) * (HiC c i * HiC c i_1) * gs (HiE c i + BW + (HiE c i_1 + BW)) (pos c) x
      ext x
      --> x : Space  ⊢ hiV BW c x * hiV BW c x = …
      rw [hiV, sum_mul_sum, sum_tri _ _ fun _ _ => mul_comm ..]
      --> ⊢ ∑ i ∈ range (HiN c), ∑ j ∈ range (i + 1), (if j = i then 1 else 2) * (HiC c i * gs (HiE c i + BW) (pos c) x * (HiC c j * gs (HiE c j + BW) (pos c) x)) = …
      exact sum_congr rfl fun i _ => sum_congr rfl fun j _ => by rw [← gs_add (HiE c i + BW)]; push_cast; /-> i : ℕ;  x✝¹ : i ∈ range (HiN c);  j : ℕ;  x✝ : j ∈ range (i + 1)  ⊢ … = (if j = i then 1 else 2) * (HiC c i * HiC c j) * (gs (HiE c i + BW) (pos c) x * gs (HiE c j + BW) (pos c) x) -/ ring
    --> h✝² : ¬k = 0;  h✝¹ : ¬k = 1;  h✝ : k = 2
    --> ⊢ RRep (PP s r) (pcen s r) (pos c) (fun x => ∑ j ∈ range 2, LoC (c * 2 + j) * gs (Ex (LoE (c * 2 + j))) (pos c) x) fun n => ∑ j ∈ range 2, LoC (c * 2 + j) * RT (PP s r) (Ex (LoE (c * 2 + j))) ((PQ s r 0 - Cen c 0) ^ 2 + (PQ s r 1 - Cen c 1) ^ 2 + (PQ s r 2 - Cen c 2) ^ 2) n
    · exact .sum hp _ fun j => .one hp (Ex_pos _).le _ _ _
    --> h✝² : ¬k = 0;  h✝¹ : ¬k = 1;  h✝ : ¬k = 2
    --> ⊢ RRep (PP s r) (pcen s r) (pos c) (fun x => hiV 0 c x) fun n => ∑ j ∈ range (HiN c), HiC c j * RT (PP s r) (HiE c j) ((PQ s r 0 - Cen c 0) ^ 2 + (PQ s r 1 - Cen c 1) ^ 2 + (PQ s r 2 - Cen c 2) ^ 2) n
    · simp only [hiV, add_zero]; /-> ⊢ RRep (PP s r) (pcen s r) (pos c) (fun x => ∑ x_1 ∈ range (HiN c), HiC c x_1 * gs (HiE c x_1) (pos c) x) … -/ exact .sum hp _ fun j => .one hp (HiE_nn c j) _ _ _
  simp only [HR, e]; /-> ⊢ HRep (PP s r) (pcen s r) ![t, u, v] (radV k c) (∑ x ∈ range (t / 2 + 1), HC t x (PQ s r 0 - Cen c 0) * ∑ x_1 ∈ range (u / 2 + 1), HC u x_1 (PQ s r 1 - Cen c 1) * ∑ x_2 ∈ range (v / 2 + 1), HC v x_2 (PQ s r 2 - Cen c 2) * RF0 k c s r (t - x + (u - x_1) + (v - x_2))) -/ exact this t u v

def kindV (k c : ℕ) (x : Space) : ℝ := if k = 4 then radV 4 c x else if k = 3 then loV x * loV x else
  ∑ c ∈ range 10, (if k = 1 then 1 / LamH c else 1) * radV k c x
theorem HV_rep (k s r t u v) : HRep (PP s r) (pcen s r) ![t, u, v] (fun x => kindV k (SC s) x) (HV k s r t u v) := by
  have hp := PP_pos s r
  --> hp : 0 < PP s r
  have e : HV k s r t u v = HV0 k s r t u v := by
    simp only [HV]; split_ifs with h
    --> h : RowK (k * NSB + s) = k ∧ RowS (k * NSB + s) = s ∧ TT (TI t u v) 0 = t ∧ TT (TI t u v) 1 = u ∧ TT (TI t u v) 2 = v ∧ t + u + v < Need k s r
    --> ⊢ HVT (k * NSB + s) r (TI t u v) = HV0 k s r t u v
    · simp [HVT, h]
    --> h : ¬(RowK (k * NSB + s) = k ∧ RowS (k * NSB + s) = s ∧ TT (TI t u v) 0 = t ∧ TT (TI t u v) 1 = u ∧ TT (TI t u v) 2 = v ∧ t + u + v < Need k s r)
    --> ⊢ HV0 k s r t u v = HV0 k s r t u v
    · rfl
  rw [e]; simp only [HV0, kindV]
  by_cases a : k = 4
  --> a : k = 4  ⊢ (long)
  · simp only [if_pos a]; /-> ⊢ HRep (PP s r) (pcen s r) ![t, u, v] (fun x => radV 4 (SC s) x) (HR 4 (SC s) s r t u v) -/ exact HR_rep ..
  --> a : ¬k = 4  ⊢ (long)
  by_cases b : k = 3
  --> b : k = 3  ⊢ (long)
  · simp only [if_neg a, if_pos b]
    --> ⊢ HRep (PP s r) (pcen s r) ![t, u, v] (fun x => loV x * loV x) (∑ i ∈ range 20, ∑ j ∈ range (i + 1), L2C i j * HG (PP s r) (L2E i j) (PQ s r 0 - L2X i j 0) (PQ s r 1 - L2X i j 1) (PQ s r 2 - L2X i j 2) t u v)
    have := HRep.sum hp (range 20) fun i => .sum hp (range (i + 1)) fun j => (HRep.hg hp (add_pos (Ex_pos (LoE i)) (Ex_pos (LoE j))).le (pcen s r)
      (productCentre (Ex (LoE i)) (pos (i / 2)) (Ex (LoE j)) (pos (j / 2))) t u v).mul (L2C i j)
    convert this using 1
    swap; rfl
    --> ⊢ (fun x => loV x * loV x) = fun x => ∑ i ∈ range 20, ∑ i_1 ∈ range (i + 1), L2C i i_1 * gs (Ex (LoE i) + Ex (LoE i_1)) (productCentre (Ex (LoE i)) (pos (i / 2)) (Ex (LoE i_1)) (pos (i_1 / 2))) x
    ext x
    --> x : Space  ⊢ loV x * loV x = …
    rw [loV, sum_mul_sum, sum_tri _ _ fun _ _ => mul_comm ..]
    --> ⊢ ∑ i ∈ range 20, ∑ j ∈ range (i + 1), (if j = i then 1 else 2) * (LoC i * gs (Ex (LoE i)) (pos (i / 2)) x * (LoC j * gs (Ex (LoE j)) (pos (j / 2)) x)) = …
    refine sum_congr rfl fun i _ => sum_congr rfl fun j _ => ?_
    --> i : ℕ;  x✝¹ : i ∈ range 20;  j : ℕ;  x✝ : j ∈ range (i + 1)
    --> ⊢ … = L2C i j * gs (Ex (LoE i) + Ex (LoE j)) (productCentre (Ex (LoE i)) (pos (i / 2)) (Ex (LoE j)) (pos (j / 2))) x
    rw [mul_mul_mul_comm, gs_mul (add_pos (Ex_pos _) (Ex_pos _)).ne', gs, nsq]
    --> ⊢ (if j = i then 1 else 2) * (LoC i * LoC j * (Real.exp (-(Ex (LoE i) * Ex (LoE j) / (Ex (LoE i) + Ex (LoE j))) * (((pos (j / 2)).ofLp 0 - (pos (i / 2)).ofLp 0) ^ 2 + ((pos (j / 2)).ofLp 1 - (pos (i / 2)).ofLp 1) ^ 2 + ((pos (j / 2)).ofLp 2 - (pos (i / 2)).ofLp 2) ^ 2)) * …)) = L2C i j * gs (Ex (LoE i) + Ex (LoE j)) (productCentre (Ex (LoE i)) (pos (i / 2)) (Ex (LoE j)) (pos (j / 2))) x
    simp only [L2C, L2E, pos_apply, Fin.val_zero, Fin.val_one, Fin.val_two]; push_cast; /-> ⊢ (if j = i then 1 else 2) * (LoC i * LoC j * (Real.exp (… * ((Cen (j / 2) 0 - Cen (i / 2) 0) ^ 2 + (Cen (j / 2) 1 - Cen (i / 2) 1) ^ 2 + (Cen (j / 2) 2 - Cen (i / 2) 2) ^ 2)) * …)) = (if j = i then 1 else 2) * (LoC i * LoC j) * Real.exp (-(Ex (LoE i) * Ex (LoE j) / (Ex (LoE i) + Ex (LoE j))) * ((Cen (j / 2) 0 - Cen (i / 2) 0) ^ 2 + (Cen (j / 2) 1 - Cen (i / 2) 1) ^ 2 + (Cen (j / 2) 2 - Cen (i / 2) 2) ^ 2)) * … -/ ring
  --> b : ¬k = 3  ⊢ (long)
  · simp only [if_neg a, if_neg b]; /-> ⊢ HRep (PP s r) (pcen s r) ![t, u, v] (fun x => ∑ c ∈ range 10, (if k = 1 then 1 / LamH c else 1) * radV k c x) (∑ c ∈ range 10, (if k = 1 then 1 / LamH c else 1) * HR k c s r t u v) -/ exact .sum hp _ fun c => (HR_rep ..).mul _

theorem EP0_eq (s i r j d t) : EP0 s i r j d t = qm_product (Ex (SX s)) (Cen (SC s) d) i (Ex (SX r)) (Cen (SC r) d) j t := by
  unfold EP0; split_ifs with h
  --> h : i + j < t  ⊢ 0 = qm_product (Ex (SX s)) (Cen (SC s) d) i (Ex (SX r)) (Cen (SC r) d) j t
  · rw [qm_product_eq_zero h]
  --> h : ¬i + j < t  ⊢ … = qm_product (Ex (SX s)) (Cen (SC s) d) i (Ex (SX r)) (Cen (SC r) d) j t
  · rfl
theorem PM_eq (k p q) : PM k p q = potI (fun x => kindV k (PC p) x) (χ p) (χ q) := by
  have e {d} (hd : d < 3) (t) : EP p q d t = EP0 (PS p) (PL p d) (PS q) (PL q d) d t := by
    unfold EP; split_ifs with h
    --> h : Bad p = 0 ∧ Bad q = 0  ⊢ EPT (PI p d) (PI q d) d t = EP0 (PS p) (PL p d) (PS q) (PL q d) d t
    · simp [EPT, Bad_ok h.1 hd, Bad_ok h.2 hd]
    --> h : ¬(Bad p = 0 ∧ Bad q = 0)
    --> ⊢ EP0 (PS p) (PL p d) (PS q) (PL q d) d t = EP0 (PS p) (PL p d) (PS q) (PL q d) d t
    · rfl
  rw [potI, χ_f, χ_f, gto_potential (V := fun x => kindV k (PC p) x) (add_pos (Ex_pos _) (Ex_pos _)) (HV_rep k (PS p) (PS q) 0 0 0).1.weight]
  --> ⊢ PM k p q = hermiteSum (Ex (PX p)) (pos (PC p)) (fun k => PL p ↑k) (Ex (PX q)) (pos (PC q)) (fun k => PL q ↑k) fun t => ∫ (x : Space), kindV k (PC p) x * hermiteGauss (Ex (PX p) + Ex (PX q)) t (productCentre (Ex (PX p)) (pos (PC p)) (Ex (PX q)) (pos (PC q)) - x)
  simp (disch := omega) only [PM, e, EP0_eq, ← (HV_rep ..).2]; rfl
end
end

-- Module Ons
def Ons.Facts : Prop :=
  ((∀ «k» : ℕ, «k» < Numerics.«NK» → ((0 : ℝ) < (Numerics.«KA» «k»))) ∧ ((∀ «k» : ℕ, «k» < Numerics.«NKC» → (((0 : ℝ) < (Numerics.«CT» «k»)) ∧ ((0 : ℝ) < (Numerics.«CW» «k»)))) ∧ (∀ «c» : ℕ, «c» < (10 : ℕ) → ((0 : ℝ) < (Numerics.«Hard» «c»))))) ∧
  (∀ «b» : ℕ, «b» < … (the rest restates the numerics in Lean)
section
noncomputable section
open QM Finset Numerics

theorem minGB {r₀ a : ℝ} (c : ℝ) (ha : 0 ≤ a) : Minorant r₀ 7 (fun x => c * Real.exp (-a * x ^ 2)) (GB c a) := by
  unfold GB
  --> ⊢ Minorant r₀ 7 … fun r s k => if a = 0 then if k = 0 then c else 0 else qm_below_gaussian c a 7 r s k
  by_cases h : a = 0
  --> h : a = 0
  · intro r R x _ _ _ _ _; /-> r R x : ℝ;  a✝⁴ : 0 ≤ r₀;  a✝³ : r₀ ≤ r;  a✝² : 0 < x;  a✝¹ : r ≤ x;  a✝ : r < R → x ≤ R  ⊢ ∑ k ∈ range (7 + 1), (fun r s k => …) r R k * (if r < R then (x ^ 2 - r ^ 2) / (R ^ 2 - r ^ 2) else 0) ^ k ≤ (fun x => c * Real.exp (-a * x ^ 2)) x -/ simp [h]
  --> h : ¬a = 0
  · simp only [if_neg h]; /-> ⊢ Minorant r₀ 7 (fun x => c * Real.exp (-a * x ^ 2)) fun r s k => qm_below_gaussian c a 7 r s k -/ exact minorant_gaussian c ha
theorem BB_nn (b) : 0 ≤ BB b := abs_nonneg _
theorem BE_nn (b i) : 0 ≤ BE b i := abs_nonneg _
def pB (b : ℕ) (z : Space) : ℝ := ∑ i ∈ range (BN b), BP b i * gs (BE b i) (pos (BC b)) z
def qB (b : ℕ) (z : Space) : ℝ := ∑ i ∈ range (BN b), BQ b i * gs (BE b i) (pos (BC b)) z
theorem pB_w (b) : Weight (pB b) := Weight.sum _ fun i _ => (gs_slow (BE_nn b i) _).weight.const_mul _
theorem qB_w (b) : Weight (qB b) := Weight.sum _ fun i _ => (gs_slow (BE_nn b i) _).weight.const_mul _
def QF (b : ℕ) : BF := potB (qB b) (qB_w b)
/-- The smeared charge of an electron at `x`. -/
def feat (b : ℕ) (x : Space) : Fn := mulG (BB b) (BB_nn b) (pos (BC b)) (GF (BA b) x fun _ => 0)
def srcF (b : ℕ) (e : ℝ) (C : Space) (l : Fin 3 → ℕ) : Fn := Fn.of fun z => gs (-BB b) (pos (BC b)) z * gto e C l z
theorem srcF_f {b e} (h : BB b < e) (C l z) : (srcF b e C l).f z = gs (-BB b) (pos (BC b)) z * gto e C l z := by
  refine congrFun (Fn.of_f ?_) z
  --> ⊢ Trial fun z => gs (-BB b) (pos (BC b)) z * gto e C l z
  have p : 0 < -BB b + e := by linarith
  convert ((gs_trial p (productCentre (-BB b) (pos (BC b)) e C)).const_mul (gs (-BB b * e / (-BB b + e)) (pos (BC b)) C)).tempered_mul
    (tempered_gto (A := C) (l := l) le_rfl) using 2 with z
  --> ⊢ … = gto 0 C l z * (gs (-BB b * e / (-BB b + e)) (pos (BC b)) C * gs (-BB b + e) (productCentre (-BB b) (pos (BC b)) e C) z)
  rw [← gs_mul p.ne', mul_comm (gto 0 ..), mul_assoc, gto_gs, zero_add]
theorem QF_src {b e f} (h : BB b < e) (h' : BB b < f) (C D l m) : QF b (srcF b e C l) (srcF b f D m) =
    ∑ i ∈ range (BN b), BQ b i * ∏ k, Tri e (C k) (l k) f (D k) (m k) (BE b i - BB b - BB b) (Cen (BC b) k) := by
  refine (potI_sum _ _ _ (fun i _ => (gs_slow (BE_nn b i) _).weight) _ _).trans (sum_congr rfl fun i _ => ?_)
  --> i : ℕ;  x✝ : i ∈ range (BN b)
  --> ⊢ BQ b i * potI (gs (BE b i) (pos (BC b))) (srcF b e C l) (srcF b f D m) = …
  congr 1
  --> ⊢ potI (gs (BE b i) (pos (BC b))) (srcF b e C l) (srcF b f D m) = ∏ k, Tri e (C.ofLp k) (l k) f (D.ofLp k) (m k) (BE b i - BB b - BB b) (Cen (BC b) ↑k)
  refine Eq.trans ?_ (Tri3 (by linarith [BE_nn b i]) C D (pos (BC b)) l m)
  --> ⊢ … = ∫ (x : Space), gs (BE b i - BB b - BB b) (pos (BC b)) x * (gto e C l x * gto f D m x)
  simp only [potI, srcF_f h, srcF_f h', sub_eq_add_neg, ← gs_add]; congr 1; ext z; /-> z : Space  ⊢ gs (BE b i) (pos (BC b)) z * (gs (-BB b) (pos (BC b)) z * gto e C l z * (gs (-BB b) (pos (BC b)) z * gto f D m z)) = gs (BE b i) (pos (BC b)) z * gs (-BB b) (pos (BC b)) z * gs (-BB b) (pos (BC b)) z * (gto e C l z * gto f D m z) -/ ring
theorem feat_src {b e} (ha : 0 < BA b) (h : BB b < e) (C l x) : ip (feat b x) (srcF b e C l) = ∫ z, gs (BA b) x z * gto e C l z := by
  simp only [ip_apply, feat, mulG_f, srcF_f h, GF_f ha, gs_gto]; congr 1; ext z
  --> z : Space
  --> ⊢ gs (BB b) (pos (BC b)) z * gs (BA b) x z * (gs (-BB b) (pos (BC b)) z * gto e C l z) = gs (BA b) x z * gto e C l z
  rw [mul_mul_mul_comm, gs_add]; /-> ⊢ gs (BB b + -BB b) (pos (BC b)) z * (gs (BA b) x z * gto e C l z) = gs (BA b) x z * gto e C l z -/ simp
def midp (x y : Space) : Space := (1 / 2 : ℝ) • (x + y)
def prof (b : ℕ) (z : Space) : ℝ := ∑ i ∈ range (BN b), KC b i * gs (KB b i) (pos (BC b)) z
def kerB (b : ℕ) (x y : Space) : ℝ := gs (BA b / 2) x y * prof b (midp x y)
theorem feat_feat {b} (ha : 0 < BA b) (x y) : potB (pB b) (pB_w b) (feat b x) (feat b y) = kerB b x y := by
  rw [kerB, prof, mul_sum]
  --> ⊢ … = ∑ i ∈ range (BN b), gs (BA b / 2) x y * (KC b i * gs (KB b i) (pos (BC b)) (midp x y))
  refine (potI_sum _ _ _ (fun i _ => (gs_slow (BE_nn b i) _).weight) _ _).trans (sum_congr rfl fun i _ => ?_)
  --> i : ℕ;  x✝ : i ∈ range (BN b)  ⊢ BP b i * potI (gs (BE b i) (pos (BC b))) (feat b x) (feat b y) = …
  have e (z) : gs (BE b i) (pos (BC b)) z * ((feat b x).f z * (feat b y).f z) =
      gs (BA b / 2) x y * (gs (BB b + BB b + BE b i) (pos (BC b)) z * gs (BA b + BA b) (midp x y) z) := by
    simp only [feat, mulG_f, GF_f ha, gs_gto, gs, ← Real.exp_add, nsq, midp, PiLp.smul_apply, PiLp.add_apply, smul_eq_mul]; congr 1; ring
  simp only [potI, e, integral_const_mul]
  --> ⊢ BP b i * (gs (BA b / 2) x y * ∫ (a : Space), gs (BB b + BB b + BE b i) (pos (BC b)) a * gs (BA b + BA b) (midp x y) a) = …
  rw [gs_int2 (add_pos ha ha) (by linarith [BB_nn b, BE_nn b i]), KC, KB, Vol_eq, gs_comm _ (midp x y)]; /-> ⊢ BP b i * (gs (BA b / 2) x y * (Vol (BA b + BA b + (BB b + BB b + BE b i)) * gs ((BA b + BA b) * (BB b + BB b + BE b i) / (BA b + BA b + (BB b + BB b + BE b i))) (pos (BC b)) (midp x y))) = gs (BA b / 2) x y * (BP b i * Vol (BA b + BA b + (BB b + BB b + BE b i)) * gs ((BA b + BA b) * (BB b + BB b + BE b i) / (BA b + BA b + (BB b + BB b + BE b i))) (pos (BC b)) (midp x y)) -/ ring
def fB (b : ℕ) : Fn := ∑ c ∈ range 10, ∑ l ∈ range (FN b c), FC b c l • srcF b (FE b c l) (pos c) fun _ => 0
def uAt (c : ℕ) (x : Space) : ℝ :=
  ∑ b ∈ range NBL, ∑ l ∈ range (FN b c), FC b c l * Vol (FE b c l + BA b) * gs (FE b c l * BA b / (FE b c l + BA b)) (pos c) x +
  ∑ b ∈ range NBL, ∑ i ∈ range (if BC b = c then BN b else 0), -(KC b i / 2) * gs (KB b i) (pos c) x

namespace Ons.Facts
variable (h : Ons.Facts)
include h
theorem BA_pos {b} (hb : b < NBL) : 0 < BA b := h.1.1 _ (h.2.1 b hb).1
theorem rad {f P B} (m : Minorant (Mesh 0) 7 f P)
    (c : ∀ i < NMS, B ≤ P (Mesh i) (Mesh (i + 1)) 0 + ∑ k ∈ range 7, min 0 (P (Mesh i) (Mesh (i + 1)) (k + 1)))
    {x A : Space} (ne : x ≠ A) : B ≤ f ‖x - A‖ :=
  have q := h.2.2.2.2.2.2.1
  m.le c q.1 q.2.1.ge (norm_sub_pos_iff.2 ne) (q.2.1.trans_le (norm_nonneg _)) (.inl q.2.2)
theorem kernel {x y : Space} (ne : y ≠ x) :
    ∑ k ∈ range NK, KW k * gs (KA k / 2) x y + ∑ k ∈ range NKC, CW k * gs (CT k) x y ≤ 1 / ‖y - x‖ + 0.000000001 := by
  have := h.rad (((minorant_poles 0 1 (by simp)).add (.sum fun j hj => minGB (-KW j) (half_pos (h.1.1 j hj)).le)).add
    (.sum fun j hj => minGB (-CW j) (h.1.2.1 j hj).1.le)) h.2.2.1 ne
  --> this : -1e-9 ≤ 0 / ‖y - x‖ ^ 2 + 1 / ‖y - x‖ + ∑ j ∈ range NK, -KW j * Real.exp (-(KA j / 2) * ‖y - x‖ ^ 2) + ∑ j ∈ range NKC, -CW j * Real.exp (-CT j * ‖y - x‖ ^ 2)
  simp only [gs, neg_mul, sum_neg_distrib, zero_div] at this ⊢; /-> this : -1e-9 ≤ 0 + 1 / ‖y - x‖ + -∑ x_1 ∈ range NK, KW x_1 * Real.exp (-(KA x_1 / 2 * ‖y - x‖ ^ 2)) + -∑ x_1 ∈ range NKC, CW x_1 * Real.exp (-(CT x_1 * ‖y - x‖ ^ 2))  ⊢ ∑ x_1 ∈ range NK, KW x_1 * Real.exp (-(KA x_1 / 2 * ‖y - x‖ ^ 2)) + ∑ x_1 ∈ range NKC, CW x_1 * Real.exp (-(CT x_1 * ‖y - x‖ ^ 2)) ≤ 1 / ‖y - x‖ + 1e-9 -/ linarith
theorem pq {b} (hb : b < NBL) : ∀ᵐ z, 1 ≤ pB b z * qB b z ∧ 0 ≤ qB b z := by
  filter_upwards [volume.ae_ne (pos (BC b))] with z hz
  --> z : Space;  hz : z ≠ pos (BC b)
  refine ⟨?_, h.rad (.sum fun j _ => minGB (BQ b j) (BE_nn b j)) (h.2.2.2.2.1 b hb) hz⟩
  --> ⊢ 1 ≤ pB b z * qB b z
  refine (h.rad (.sum fun i _ => .sum fun j _ => minGB (BP b i * BQ b j) (add_nonneg (BE_nn b i) (BE_nn b j))) (h.2.2.2.1 b hb) hz).trans_eq ?_
  --> ⊢ ∑ j ∈ range (BN b), ∑ j_1 ∈ range (BN b), BP b j * BQ b j_1 * Real.exp (-(BE b j + BE b j_1) * ‖z - pos (BC b)‖ ^ 2) = pB b z * qB b z
  rw [pB, qB, sum_mul_sum]
  --> ⊢ … = ∑ i ∈ range (BN b), ∑ j ∈ range (BN b), BP b i * gs (BE b i) (pos (BC b)) z * (BQ b j * gs (BE b j) (pos (BC b)) z)
  exact sum_congr rfl fun _ _ => sum_congr rfl fun _ _ => by rw [mul_mul_mul_comm, gs_add]; /-> x✝² : x✝³ ∈ range (BN b);  x✝ : x✝¹ ∈ range (BN b)  ⊢ BP b x✝³ * BQ b x✝¹ * Real.exp (-(BE b x✝³ + BE b x✝¹) * ‖z - pos (BC b)‖ ^ 2) = BP b x✝³ * BQ b x✝¹ * gs (BE b x✝³ + BE b x✝¹) (pos (BC b)) z -/ rfl
theorem KB_nn {b} (hb : b < NBL) (i) : 0 ≤ KB b i := by
  have := h.BA_pos hb; have := BB_nn b; have := BE_nn b i; unfold KB; /-> this✝¹ : 0 < BA b;  this✝ : 0 ≤ BB b;  this : 0 ≤ BE b i  ⊢ 0 ≤ (BA b + BA b) * (BB b + BB b + BE b i) / (BA b + BA b + (BB b + BB b + BE b i)) -/ positivity
theorem FE_nn {b c l} (hb : b < NBL) (hc : c < 10) (hl : l < FN b c) : 0 ≤ FE b c l * BA b / (FE b c l + BA b) := by
  have := h.BA_pos hb; have := (BB_nn b).trans_lt ((h.2.1 b hb).2.2 c hc l hl); /-> this✝ : 0 < BA b;  this : 0 < FE b c l -/ positivity
theorem atom {c} (hc : c < 10) {x : Space} (ne : x ≠ pos c) :
    VSl c + hiV (BW + BW) c x + ∑ j ∈ range 2, LoC (c * 2 + j) * gs (Ex (LoE (c * 2 + j))) (pos c) x ≤
      Hard c * (1 / ‖x - pos c‖ ^ 2) - NucZ c / ‖x - pos c‖ + uAt c x := by
  have := h.rad (((((minorant_poles (Hard c) (-NucZ c) (.inl (h.1.2.2 c hc))).add
    (.sum fun b hb => .sum fun l hl => minGB (FC b c l * Vol (FE b c l + BA b)) (h.FE_nn hb hc hl))).add
    (.sum fun b hb => .sum (J := if BC b = c then BN b else 0) fun i _ => minGB (-(KC b i / 2)) (h.KB_nn hb i))).add
    (.sum (J := HiN c) fun j _ => minGB (-HiC c j) (add_nonneg (HiE_nn c j) (add_nonneg BW_nn BW_nn)))).add
    (.sum (J := 2) fun j _ => minGB (-LoC (c * 2 + j)) (Ex_pos (LoE (c * 2 + j))).le)) (h.2.2.2.2.2.1 c hc) ne
  simp only [uAt, hiV, gs, neg_mul, sum_neg_distrib, neg_div, mul_one_div] at this ⊢; linarith
theorem uAt_w {c} (hc : c < 10) : Weight (uAt c) :=
  (Weight.sum _ fun b hb => .sum _ fun l hl => (gs_slow (h.FE_nn (mem_range.1 hb) hc (mem_range.1 hl)) _).weight.const_mul _).add
    (.sum _ fun b hb => .sum _ fun i _ => (gs_slow (h.KB_nn (mem_range.1 hb) i) _).weight.const_mul _)
theorem QF_nn {b} (hb : b < NBL) (u : Fn) : 0 ≤ QF b u u :=
  integral_nonneg_of_ae ((h.pq hb).mono fun _ p => mul_nonneg p.2 (mul_self_nonneg _))
theorem block {b} (hb : b < NBL) {N} (x : Config N) (F : Fn) :
    ∑ i, (ip (feat b (x i)) F - prof b (x i) / 2) - QF b F F / 2 ≤ ∑ i, ∑ j ∈ Iio i, kerB b (x i) (x j) := by
  have k (D : Fn) : 2 * ip D F ≤ potB (pB b) (pB_w b) D D + QF b F F := by
    have := pB_w b; have := qB_w b
    --> this✝ : Weight (pB b);  this : Weight (qB b)
    simp only [QF, potB_apply, potI, ip_apply]
    --> ⊢ 2 * ∫ (x : Space), D.f x * F.f x ≤ (∫ (x : Space), pB b x * (D.f x * D.f x)) + ∫ (x : Space), qB b x * (F.f x * F.f x)
    rw [← integral_const_mul, ← integral_add (by fun_prop) (by fun_prop)]
    --> ⊢ ∫ (a : Space), 2 * (D.f a * F.f a) ≤ ∫ (a : Space), pB b a * (D.f a * D.f a) + qB b a * (F.f a * F.f a)
    refine integral_mono_ae (by fun_prop) (by fun_prop) ((h.pq hb).mono fun z p => ?_)
    --> z : Space;  p : 1 ≤ pB b z * qB b z ∧ 0 ≤ qB b z
    --> ⊢ (fun a => 2 * (D.f a * F.f a)) z ≤ (fun a => pB b a * (D.f a * D.f a) + qB b a * (F.f a * F.f a)) z
    have q : 0 < qB b z := p.2.lt_of_ne' fun e => by have := p.1; rw [e] at this; /-> e : qB b z = 0;  this : 1 ≤ pB b z * 0  ⊢ False -/ linarith
    refine le_of_mul_le_mul_left ?_ q
    --> ⊢ qB b z * (fun a => 2 * (D.f a * F.f a)) z ≤ qB b z * …
    dsimp only; /-> ⊢ qB b z * (2 * (D.f z * F.f z)) ≤ qB b z * (pB b z * (D.f z * D.f z) + qB b z * (F.f z * F.f z)) -/ nlinarith [sq_nonneg (D.f z - qB b z * F.f z), mul_le_mul_of_nonneg_right p.1 (sq_nonneg (D.f z))]
  have := k (∑ i, feat b (x i))
  --> this : 2 * (ip (∑ i, feat b (x i))) F ≤ ((potB (pB b) ⋯) (∑ i, feat b (x i))) (∑ i, feat b (x i)) + ((QF b) F) F
  simp only [map_sum, LinearMap.sum_apply, feat_feat (h.BA_pos hb)] at this
  --> this : 2 * ∑ d, (ip (feat b (x d))) F ≤ ∑ x_1, ∑ x_2, kerB b (x x_2) (x x_1) + ((QF b) F) F
  rw [sum_comm, Kernel.sum_pairs _ fun i j => by simp only [kerB, midp, add_comm (x i), gs_comm _ (x i)]] at this
  --> this : 2 * ∑ d, (ip (feat b (x d))) F ≤ 2 * ∑ i, ∑ j < i, kerB b (x i) (x j) + ∑ i, kerB b (x i) (x i) + ((QF b) F) F
  have d (y) : kerB b y y = prof b y := by rw [kerB, show midp y y = y by unfold midp; module]; /-> ⊢ gs (BA b / 2) y y * prof b y = prof b y -/ simp [gs]
  simp only [d] at this
  --> this : 2 * ∑ d, (ip (feat b (x d))) F ≤ 2 * ∑ i, ∑ j < i, kerB b (x i) (x j) + ∑ x_1, prof b (x x_1) + ((QF b) F) F
  rw [sum_sub_distrib, ← sum_div]; /-> ⊢ ∑ x_1, (ip (feat b (x x_1))) F - (∑ i, prof b (x i)) / 2 - ((QF b) F) F / 2 ≤ ∑ i, ∑ j < i, kerB b (x i) (x j) -/ linarith
theorem hart : HART = (∑ b ∈ range NBL, QF b (fB b) (fB b)) / 2 := by
  rw [HART]; congr 1; refine rsum_congr fun b hb => ?_
  --> b : ℕ;  hb : b < NBL
  --> ⊢ ∑ c ∈ range 10, ∑ l ∈ range (FN b c), FC b c l * ∑ d ∈ range 10, ∑ m ∈ range (FN b d), FC b d m * ∑ i ∈ range (BN b), BQ b i * Tri0 (FE b c l) c (FE b d m) d (BE b i - BB b - BB b) (BC b) = ((QF b) (fB b)) (fB b)
  nth_rw 1 [fB]; rw [map_sum, LinearMap.sum_apply]; refine rsum_congr fun c hc => ?_
  --> c : ℕ;  hc : c < 10
  --> ⊢ … = ((QF b) (∑ l ∈ range (FN b c), FC b c l • srcF b (FE b c l) (pos c) fun x => 0)) (fB b)
  rw [lin_l]; refine rsum_congr fun l hl => ?_
  --> l : ℕ;  hl : l < FN b c  ⊢ … = FC b c l * ((QF b) (srcF b (FE b c l) (pos c) fun x => 0)) (fB b)
  rw [fB, map_sum]; congr 1; refine rsum_congr fun d hd => ?_
  --> d : ℕ;  hd : d < 10  ⊢ … = … (∑ l ∈ range (FN b d), FC b d l • srcF b (FE b d l) (pos d) fun x => 0)
  rw [lin_r]; refine rsum_congr fun m hm => ?_
  --> m : ℕ;  hm : m < FN b d  ⊢ … = FC b d m * … (srcF b (FE b d m) (pos d) fun x => 0)
  rw [QF_src ((h.2.1 b hb).2.2 c hc l hl) ((h.2.1 b hb).2.2 d hd m hm)]; /-> ⊢ … = FC b d m * ∑ i ∈ range (BN b), BQ b i * ∏ k, Tri (FE b c l) ((pos c).ofLp k) 0 (FE b d m) ((pos d).ofLp k) 0 (BE b i - BB b - BB b) (Cen (BC b) ↑k) -/ simp only [Tri0, prod_range, pos_apply]
theorem usum (x : Space) : ∑ b ∈ range NBL, (ip (feat b x) (fB b) - prof b x / 2) = ∑ c ∈ range 10, uAt c x := by
  simp only [uAt, ← sum_add_distrib]; rw [sum_comm]; refine rsum_congr fun b hb => ?_
  --> b : ℕ;  hb : b < NBL
  --> ⊢ (ip (feat b x)) (fB b) - prof b x / 2 = ∑ x_1 ∈ range 10, (∑ l ∈ range (FN b x_1), FC b x_1 l * Vol (FE b x_1 l + BA b) * gs (FE b x_1 l * BA b / (FE b x_1 l + BA b)) (pos x_1) x + ∑ i ∈ range (if BC b = x_1 then BN b else 0), -(KC b i / 2) * gs (KB b i) (pos x_1) x)
  rw [sum_add_distrib, sub_eq_add_neg]; congr 1
  --> ⊢ (ip (feat b x)) (fB b) = ∑ x_1 ∈ range 10, …
  · rw [fB, map_sum]; refine rsum_congr fun c hc => ?_
    --> c : ℕ;  hc : c < 10
    --> ⊢ (ip (feat b x)) (∑ l ∈ range (FN b c), FC b c l • srcF b (FE b c l) (pos c) fun x => 0) = ∑ l ∈ range (FN b c), FC b c l * Vol (FE b c l + BA b) * gs (FE b c l * BA b / (FE b c l + BA b)) (pos c) x
    rw [lin_r]; refine rsum_congr fun l hl => ?_
    --> l : ℕ;  hl : l < FN b c  ⊢ FC b c l * (ip (feat b x)) (srcF b (FE b c l) (pos c) fun x => 0) = …
    have p := (h.2.1 b hb).2.2 c hc l hl
    --> p : BB b < FE b c l
    rw [feat_src (h.BA_pos hb) p, gs_gto, gs_int2 ((BB_nn b).trans_lt p) (h.BA_pos hb).le, Vol_eq, mul_assoc]
  --> ⊢ -(prof b x / 2) = ∑ x_1 ∈ range 10, …
  · rw [sum_eq_single_of_mem (BC b) (mem_range.2 (h.2.1 b hb).2.1) fun c _ ne => by simp [ne.symm], if_pos rfl, prof, sum_div, ← sum_neg_distrib]
    --> ⊢ ∑ x_1 ∈ range (BN b), -(KC b x_1 * gs (KB b x_1) (pos (BC b)) x / 2) = ∑ i ∈ range (BN b), -(KC b i / 2) * gs (KB b i) (pos (BC b)) x
    exact sum_congr rfl fun _ _ => by ring

/-- Onsager's inequality, with further sources `H`. -/
theorem onsager {ι : Type} (I : Finset ι) (H : ℕ → ι → Fn) {N} (x : Config N) (y : ι → ℝ) :
    0 ≤ (∑ i, ∑ j ∈ Iio i, ∑ b ∈ range NBL, kerB b (x i) (x j) - ∑ i, ∑ c ∈ range 10, uAt c (x i) + HART) +
      ∑ β ∈ I, y β * (∑ i, ∑ b ∈ range NBL, ip (feat b (x i)) (H b β) - ∑ b ∈ range NBL, QF b (fB b) (H b β)) +
      1 / 2 * ∑ β ∈ I, ∑ γ ∈ I, (∑ b ∈ range NBL, QF b (H b β) (H b γ)) * (y β * y γ) := by
  have := sum_le_sum fun b hb => h.block (mem_range.1 hb) x (fB b - ∑ β ∈ I, y β • H b β)
  --> this : ∑ i ∈ range NBL, (∑ i_1, ((ip (feat i (x i_1))) (fB i - ∑ β ∈ I, y β • H i β) - prof i (x i_1) / 2) - ((QF i) (fB i - ∑ β ∈ I, y β • H i β)) (fB i - ∑ β ∈ I, y β • H i β) / 2) ≤ ∑ i ∈ range NBL, ∑ i_1, ∑ j < i_1, kerB i (x i_1) (x j)
  have e (b) : QF b (∑ β ∈ I, y β • H b β) (fB b) = QF b (fB b) (∑ β ∈ I, y β • H b β) := potI_comm ..
  have e2 (b) : QF b (∑ β ∈ I, y β • H b β) (∑ β ∈ I, y β • H b β) = ∑ β ∈ I, ∑ γ ∈ I, QF b (H b β) (H b γ) * (y β * y γ) := by
    rw [lin_l]; simp only [lin_r, mul_sum]; /-> ⊢ ∑ x ∈ I, ∑ i ∈ I, y x * (y i * ((QF b) (H b x)) (H b i)) = … -/ exact sum_congr rfl fun _ _ => sum_congr rfl fun _ _ => by ring
  simp only [map_sub, LinearMap.sub_apply, e, e2] at this
  --> this : ∑ x_1 ∈ range NBL, (∑ x_2, ((ip (feat x_1 (x x_2))) (fB x_1) - (ip (feat x_1 (x x_2))) (∑ β ∈ I, y β • H x_1 β) - prof x_1 (x x_2) / 2) - (((QF x_1) (fB x_1)) (fB x_1) - ((QF x_1) (fB x_1)) (∑ β ∈ I, y β • H x_1 β) - (((QF x_1) (fB x_1)) (∑ β ∈ I, y β • H x_1 β) - ∑ β ∈ I, ∑ γ ∈ I, ((QF x_1) (H x_1 β)) (H x_1 γ) * (y β * y γ))) / 2) ≤ …
  simp only [lin_r, sum_sub_distrib, ← sum_div] at this
  simp only [← h.usum, h.hart]
  --> ⊢ 0 ≤ … - ∑ x_1, ∑ b ∈ range NBL, ((ip (feat b (x x_1))) (fB b) - prof b (x x_1) / 2) + (∑ b ∈ range NBL, ((QF b) (fB b)) (fB b)) / 2 + … + …
  rw [one_div, inv_mul_eq_div]
  --> ⊢ 0 ≤ … + (∑ β ∈ I, …) / 2
  simp only [mul_sub, mul_sum, sum_mul, sum_sub_distrib, ← sum_div]
  --> ⊢ 0 ≤ … - (∑ x_1, ∑ x_2 ∈ range NBL, (ip (feat x_2 (x x_1))) (fB x_2) - (∑ i, ∑ i_1 ∈ range NBL, prof i_1 (x i)) / 2) + … + (∑ x_1 ∈ I, ∑ x_2, ∑ i ∈ range NBL, y x_1 * (ip (feat i (x x_2))) (H i x_1) - ∑ x ∈ I, ∑ i ∈ range NBL, y x * ((QF i) (fB i)) (H i x)) + (∑ x ∈ I, ∑ x_1 ∈ I, ∑ i ∈ range NBL, ((QF i) (H i x)) (H i x_1) * (y x * y x_1)) / 2
  simp only [sum_comm (s := range NBL) (t := I), sum_comm (s := range NBL) (t := (univ : Finset (Fin N))),
    fun i : Fin N => @sum_comm _ ℝ _ _ (range NBL) (Iio i)] at this
  rw [sum_comm (s := univ) (t := I)] at this
  linarith
end Ons.Facts
end
end

-- Module Many
section
noncomputable section
open QM Finset QM.Fock
open Numerics (psd)

/-- A normalised state. -/
structure St (N : ℕ) where
  up : ℕ
  ψ : Config N → ℝ
  test : Test ψ
  pauli : Pauli up ψ
  norm : ∫ x, ψ x ^ 2 = 1

namespace St
variable {N : ℕ} (S : St N) {ι κ : Type*}
@[fun_prop] theorem rapid : Rapid S.ψ := S.test.trial.rapid
def Ψ : Fock := embed S.up S.ψ
theorem Ψ_norm : inner ℝ S.Ψ S.Ψ = 1 := by
  rw [Ψ, inner_embed S.pauli S.rapid S.rapid, ← S.norm]; /-> ⊢ ∫ (x : Config N), S.ψ x * S.ψ x = ∫ (x : Config N), S.ψ x ^ 2 -/ simp only [sq]

/-- `Q` is the mean of the one-body form `q`, summed over the electrons. -/
def Tot (q : Fn → ℝ) (Q : ℝ) : Prop :=
  ∃ F : Fin N → ℝ, (∀ i, (Slice.one i).Lifts S.ψ (fun u => q (Fn.of u)) (F i)) ∧ ∑ i, F i = Q
variable {S} {q r : Fn → ℝ} {Q R : ℝ}
theorem Tot.mk' {q' : (Space → ℝ) → ℝ} {F : Fin N → ℝ} (h : ∀ i, (Slice.one i).Lifts S.ψ q' (F i))
    (e : ∀ u, q u = q' u.f) : S.Tot q (∑ i, F i) := by
  refine ⟨F, fun i => ?_, rfl⟩
  --> i : Fin N  ⊢ (Slice.one i).Lifts S.ψ (fun u => q (Fn.of u)) (F i)
  have := h i
  --> this : (Slice.one i).Lifts S.ψ q' (F i)
  simpa only [Slice.Lifts, e, Fn.of_f ((Slice.one i).test S.test _).trial] using this
theorem Tot.add (h : S.Tot q Q) (g : S.Tot r R) : S.Tot (fun u => q u + r u) (Q + R) := by
  obtain ⟨F, h, rfl⟩ := h; obtain ⟨G, g, rfl⟩ := g
  --> F : Fin N → ℝ;  h : ∀ (i : Fin N), (Slice.one i).Lifts S.ψ (fun u => q (Fn.of u)) (F i)
  --> G : Fin N → ℝ;  g : ∀ (i : Fin N), (Slice.one i).Lifts S.ψ (fun u => r (Fn.of u)) (G i)
  --> ⊢ S.Tot (fun u => q u + r u) (∑ i, F i + ∑ i, G i)
  exact ⟨_, fun i => (h i).add (g i), sum_add_distrib⟩
theorem Tot.sub (h : S.Tot q Q) (g : S.Tot r R) : S.Tot (fun u => q u - r u) (Q - R) := by
  obtain ⟨F, h, rfl⟩ := h; obtain ⟨G, g, rfl⟩ := g
  --> F : Fin N → ℝ;  h : ∀ (i : Fin N), (Slice.one i).Lifts S.ψ (fun u => q (Fn.of u)) (F i)
  --> G : Fin N → ℝ;  g : ∀ (i : Fin N), (Slice.one i).Lifts S.ψ (fun u => r (Fn.of u)) (G i)
  --> ⊢ S.Tot (fun u => q u - r u) (∑ i, F i - ∑ i, G i)
  exact ⟨_, fun i => (h i).sub (g i), sum_sub_distrib ..⟩
theorem Tot.mul (h : S.Tot q Q) (c : ℝ) : S.Tot (fun u => c * q u) (c * Q) := by
  obtain ⟨F, h, rfl⟩ := h
  --> F : Fin N → ℝ;  h : ∀ (i : Fin N), (Slice.one i).Lifts S.ψ (fun u => q (Fn.of u)) (F i)
  --> ⊢ S.Tot (fun u => c * q u) (c * ∑ i, F i)
  exact ⟨_, fun i => (h i).const_mul c, (mul_sum ..).symm⟩
theorem Tot.sum (s : Finset ι) {q : ι → Fn → ℝ} {Q : ι → ℝ} (h : ∀ a, S.Tot (q a) (Q a)) :
    S.Tot (fun u => ∑ a ∈ s, q a u) (∑ a ∈ s, Q a) := by
  choose F h e using h
  --> F : ι → Fin N → ℝ
  --> h : ∀ (a : ι) (i : Fin N), (Slice.one i).Lifts S.ψ (fun u => q a (Fn.of u)) (F a i)
  --> e : ∀ (a : ι), ∑ i, F a i = Q a
  exact ⟨_, fun i => Slice.Lifts.sum s fun a _ => h a i, by rw [sum_comm]; /-> ⊢ ∑ y ∈ s, ∑ x, F y x = ∑ a ∈ s, Q a -/ simp only [e]⟩
theorem Tot.le (h : S.Tot q Q) (g : S.Tot r R) (le : ∀ u : Fn, Test u.f → q u ≤ r u) : Q ≤ R := by
  obtain ⟨F, h, rfl⟩ := h; obtain ⟨G, g, rfl⟩ := g
  --> F : Fin N → ℝ;  h : ∀ (i : Fin N), (Slice.one i).Lifts S.ψ (fun u => q (Fn.of u)) (F i)
  --> G : Fin N → ℝ;  g : ∀ (i : Fin N), (Slice.one i).Lifts S.ψ (fun u => r (Fn.of u)) (G i)
  --> ⊢ ∑ i, F i ≤ ∑ i, G i
  refine sum_le_sum fun i _ => (h i).le (g i) fun x => le _ ?_
  --> i : Fin N;  x✝ : i ∈ univ;  x : Config N  ⊢ Test (Fn.of fun y => S.ψ ((Slice.one i).put x y)).f
  have := (Slice.one i).test S.test x
  --> this : Test fun y => S.ψ ((Slice.one i).put x y)
  rwa [Fn.of_f this.trial]
variable (S)

def γs (s : ℕ) (f g : Fn) : ℝ := inner ℝ (destroy s f.f S.Ψ) (destroy s g.f S.Ψ)
def γ (f g : Fn) : ℝ := ∑ s ∈ range 2, S.γs s f g
theorem γ_comm (f g : Fn) : S.γ f g = S.γ g f := sum_congr rfl fun _ _ => real_inner_comm ..
theorem tot_γ (f g : Fn) : S.Tot (fun u => ip f u * ip g u) (S.γ f g) := by
  have : S.γ f g = ∑ i, (Slice.one i).rdm S.ψ f.f g.f := by
    rw [sum_by_spin S.up]
    --> ⊢ S.γ f g = ∑ s ∈ range 2, ∑ i with spin S.up i = s, (Slice.one i).rdm S.ψ f.f g.f
    simp [γ, γs, Ψ, inner_destroy₁ _ S.pauli S.rapid f.rapid g.rapid, spinRdm₁]
  rw [this]
  --> ⊢ S.Tot (fun u => (ip f) u * (ip g) u) (∑ i, (Slice.one i).rdm S.ψ f.f g.f)
  exact .mk' (fun i => (Slice.one i).lifts_overlaps S.rapid (by fun_prop) (by fun_prop)) fun u => by simp only [ip_apply]
def mean (V : Config N → ℝ) : ℝ := ∫ x, V x * S.ψ x ^ 2
theorem integ {V : Config N → ℝ} (h : Weight V) : Integrable fun x => V x * S.ψ x ^ 2 := by
  have := S.test; /-> this : Test S.ψ -/ fun_prop
theorem mean_const (c : ℝ) : S.mean (fun _ => c) = c := by simp [mean, integral_const_mul, S.norm]
theorem mean_add {V W : Config N → ℝ} (h : Weight V) (g : Weight W) : S.mean (fun x => V x + W x) = S.mean V + S.mean W := by
  simp only [mean, add_mul]; /-> ⊢ ∫ (x : Config N), V x * S.ψ x ^ 2 + W x * S.ψ x ^ 2 = (∫ (x : Config N), V x * S.ψ x ^ 2) + ∫ (x : Config N), W x * S.ψ x ^ 2 -/ exact integral_add (S.integ h) (S.integ g)
theorem mean_mul (c : ℝ) (V : Config N → ℝ) : S.mean (fun x => c * V x) = c * S.mean V := by
  simp only [mean, mul_assoc, integral_const_mul]
theorem mean_sum (s : Finset ι) {V : ι → Config N → ℝ} (h : ∀ i ∈ s, Weight (V i)) :
    S.mean (fun x => ∑ i ∈ s, V i x) = ∑ i ∈ s, S.mean (V i) := by
  simp only [mean, sum_mul]; /-> ⊢ ∫ (x : Config N), ∑ i ∈ s, V i x * S.ψ x ^ 2 = ∑ i ∈ s, ∫ (x : Config N), V i x * S.ψ x ^ 2 -/ exact integral_finsetSum _ fun i hi => S.integ (h i hi)
theorem mean_mono {V W : Config N → ℝ} (h : Weight V) (g : Weight W) (le : ∀ᵐ x, V x ≤ W x) : S.mean V ≤ S.mean W :=
  integral_mono_ae (S.integ h) (S.integ g) (le.mono fun x hx => mul_le_mul_of_nonneg_right hx (sq_nonneg _))
theorem tot_pot {V : Space → ℝ} (h : Weight V) : S.Tot (fun u => potI V u u) (S.mean fun x => ∑ i, V (x i)) := by
  rw [S.mean_sum _ fun i _ => by fun_prop]
  --> ⊢ S.Tot (fun u => potI V u u) (∑ i, S.mean fun x => V (x i))
  exact .mk' (fun i => (Slice.one i).lifts_mean S.rapid h) fun u => by simp only [potI, sq]
theorem tot_kin : S.Tot (fun u => kin u u) (∑ i, (∫ x, gradSqOf i S.ψ x) / 2) := by
  have := fun i => (lifts_gradSq S.test i (w := fun _ => 1) (by fun_prop)).div_const 2
  --> this : ∀ (i : Fin N), (Slice.one i).Lifts S.ψ (fun u => (∫ (y : Space), 1 * gradSq u y) / 2) ((∫ (x : Config N), 1 * gradSqOf i S.ψ x) / 2)
  simp only [one_mul] at this
  --> this : ∀ (i : Fin N), (Slice.one i).Lifts S.ψ (fun u => (∫ (y : Space), gradSq u y) / 2) ((∫ (x : Config N), gradSqOf i S.ψ x) / 2)
  exact .mk' this kin_self

theorem _root_.inner_cc (s t : ℕ) (f g : Fn) (a b : Fock) : inner ℝ (create s f.f a) (create t g.f b) =
    (if s = t then ip f g else 0) * inner ℝ a b - inner ℝ (destroy t g.f a) (destroy s f.f b) := by
  rw [inner_create, destroy_create _ _ _ f.rapid g.rapid, inner_sub_right, real_inner_smul_right, ← inner_destroy, ip_apply]
theorem _root_.create_le (s : ℕ) (f : Fn) (a : Fock) : inner ℝ (create s f.f a) (create s f.f a) ≤ ip f f * inner ℝ a a := by
  rw [inner_cc, if_pos rfl]; /-> ⊢ (ip f) f * inner ℝ a a - inner ℝ ((destroy s f.f) a) ((destroy s f.f) a) ≤ (ip f) f * inner ℝ a a -/ exact sub_le_self _ real_inner_self_nonneg
theorem γs_le (s : ℕ) (f : Fn) : S.γs s f f ≤ ip f f := by
  have := real_inner_self_nonneg.trans_eq (inner_cc s s f f S.Ψ S.Ψ)
  --> this : 0 ≤ (if s = s then (ip f) f else 0) * inner ℝ S.Ψ S.Ψ - inner ℝ ((destroy s f.f) S.Ψ) ((destroy s f.f) S.Ψ)
  rw [if_pos rfl, Ψ_norm] at this; unfold γs; /-> this : 0 ≤ (ip f) f * 1 - inner ℝ ((destroy s f.f) S.Ψ) ((destroy s f.f) S.Ψ)  ⊢ inner ℝ ((destroy s f.f) S.Ψ) ((destroy s f.f) S.Ψ) ≤ (ip f) f -/ linarith
theorem γ_le (f : Fn) : S.γ f f ≤ 2 * ip f f := by
  simp only [γ, sum_range_succ, sum_range_zero]; /-> ⊢ 0 + S.γs 0 f f + S.γs 1 f f ≤ 2 * (ip f) f -/ linarith [S.γs_le 0 f, S.γs_le 1 f]

theorem _root_.destroy_lc (s : ℕ) (I : Finset ι) (c : ι → ℝ) (f : ι → Fn) (a : Fock) :
    destroy s (∑ i ∈ I, c i • f i).f a = ∑ i ∈ I, c i • destroy s (f i).f a := by
  rw [← destroy_sum s a (fun i _ => (f i).rapid)]; congr 2; ext x; /-> x : Space  ⊢ (∑ i ∈ I, c i • f i).f x = ∑ a ∈ I, c a * (f a).f x -/ simp
theorem _root_.create_lc (s : ℕ) (I : Finset ι) (c : ι → ℝ) (f : ι → Fn) (a : Fock) :
    create s (∑ i ∈ I, c i • f i).f a = ∑ i ∈ I, c i • create s (f i).f a := by
  rw [← create_sum s a (fun i _ => (f i).rapid)]; congr 2; ext x; simp

/-- Moves an electron from `f` to `u`. -/
def hop (u f : Fn) : Fock := ∑ s ∈ range 2, create s u.f (destroy s f.f S.Ψ)

theorem hop_swap (u f u' f' : Fn) : inner ℝ (S.hop f u) (S.hop f' u') + ip u u' * S.γ f f' =
    inner ℝ (S.hop u f) (S.hop u' f') + ip f f' * S.γ u u' := by
  have e (s t : ℕ) : inner ℝ (destroy t f'.f (destroy s u.f S.Ψ)) (destroy s f.f (destroy t u'.f S.Ψ)) =
      inner ℝ (destroy t u'.f (destroy s f.f S.Ψ)) (destroy s u.f (destroy t f'.f S.Ψ)) := by
    rw [real_inner_comm, destroy_destroy s t, destroy_destroy t s (f := f'.f), inner_neg_neg]
  simp only [hop, γ, γs, sum_range_succ, sum_range_zero, zero_add, inner_add_left, inner_add_right, inner_cc, e]
  simp; ring

theorem _root_.Fn.bdd (g : Fn) : ∃ C, ∀ y, |g.f y| ≤ C := by simpa using g.rapid.decay 0

def dens (g : Fn) : Fock := ∑ s ∈ range 2, number s g.f S.Ψ

theorem dens_hop (g u f : Fn) : inner ℝ (S.dens g) (S.hop u f - S.hop f u) = S.γ (mulF g u) f - S.γ u (mulF g f) := by
  obtain ⟨C, hC⟩ := g.bdd
  --> C : ℝ;  hC : ∀ (y : Space), |g.f y| ≤ C
  have e (s t : ℕ) (u f : Fn) : inner ℝ (number s g.f S.Ψ) (create t u.f (destroy t f.f S.Ψ)) =
      inner ℝ (number s g.f (destroy t u.f S.Ψ)) (destroy t f.f S.Ψ) + if t = s then S.γs t (mulF g u) f else 0 := by
    rw [number_destroy s t _ u.rapid g.rapid.measurable hC, inner_sub_left, ← inner_destroy,
      show (fun y => g.f y * u.f y) = (mulF g u).f by ext; /-> x✝ : Space  ⊢ g.f x✝ * u.f x✝ = ((mulF g) u).f x✝ -/ simp]
    --> ⊢ inner ℝ ((destroy t u.f) ((number s g.f) S.Ψ)) ((destroy t f.f) S.Ψ) = inner ℝ ((destroy t u.f) ((number s g.f) S.Ψ)) ((destroy t f.f) S.Ψ) - inner ℝ (if t = s then (destroy t ((mulF g) u).f) S.Ψ else 0) ((destroy t f.f) S.Ψ) + …
    split_ifs <;> simp [γs]
  have e2 (s t : ℕ) : inner ℝ (number s g.f (destroy t f.f S.Ψ)) (destroy t u.f S.Ψ) =
      inner ℝ (number s g.f (destroy t u.f S.Ψ)) (destroy t f.f S.Ψ) := by
    rw [inner_number s _ _ g.rapid.measurable hC, real_inner_comm]
  rw [S.γ_comm u]
  --> ⊢ inner ℝ (S.dens g) (S.hop u f - S.hop f u) = S.γ ((mulF g) u) f - S.γ ((mulF g) f) u
  simp only [dens, hop, γ, sum_range_succ, sum_range_zero, zero_add, inner_add_left, inner_add_right, inner_sub_right, e, e2]
  simp; ring

theorem Ψ_hop (u f : Fn) : inner ℝ S.Ψ (S.hop u f) = S.γ u f := by
  simp only [hop, inner_sum, ← inner_destroy, γ, γs]

theorem dens_gram (g h : Fn) (a b : ℝ) : inner ℝ (S.dens g - a • S.Ψ) (S.dens h - b • S.Ψ) =
    S.mean fun x => (∑ i, g.f (x i) - a) * (∑ i, h.f (x i) - b) := by
  have e (g : Fn) (φ : Config N → ℝ) (hφ : Rapid φ) :
      inner ℝ (S.dens g) (embed S.up φ) = ∫ x, (∑ i, g.f (x i)) * (S.ψ x * φ x) := by
    obtain ⟨C, hC⟩ := g.bdd
    --> C : ℝ;  hC : ∀ (y : Space), |g.f y| ≤ C
    simp only [dens, sum_inner, inner_number _ _ _ g.rapid.measurable hC, number_embed _ hφ g.rapid.measurable hC, Ψ]
    --> ⊢ ∑ x ∈ range 2, inner ℝ (embed S.up S.ψ) (embed S.up fun x_1 => (∑ i with spin S.up i = x, g.f (x_1 i)) * φ x_1) = …
    rw [sum_congr rfl fun s _ => inner_embed S.pauli S.rapid (by fun_prop), ← integral_finsetSum _ fun s _ => by fun_prop]
    --> ⊢ ∫ (a : Config N), ∑ i ∈ range 2, S.ψ a * ((∑ i with spin S.up i = i, g.f (a i)) * φ a) = …
    congr 1; ext x
    --> x : Config N
    --> ⊢ ∑ i ∈ range 2, S.ψ x * ((∑ i with spin S.up i = i, g.f (x i)) * φ x) = (∑ i, g.f (x i)) * (S.ψ x * φ x)
    rw [← mul_sum, ← sum_mul, ← sum_by_spin]; /-> ⊢ S.ψ x * ((∑ i, g.f (x i)) * φ x) = (∑ i, g.f (x i)) * (S.ψ x * φ x) -/ ring
  have e1 (g : Fn) : inner ℝ (S.dens g) S.Ψ = S.mean fun x => ∑ i, g.f (x i) := by
    rw [Ψ, e g _ S.rapid]; /-> ⊢ ∫ (x : Config N), (∑ i, g.f (x i)) * (S.ψ x * S.ψ x) = S.mean fun x => ∑ i, g.f (x i) -/ simp only [mean, sq]
  have e2 : inner ℝ (S.dens g) (S.dens h) = S.mean fun x => (∑ i, g.f (x i)) * ∑ i, h.f (x i) := by
    obtain ⟨C, hC⟩ := h.bdd
    --> C : ℝ;  hC : ∀ (y : Space), |h.f y| ≤ C
    rw [dens.eq_1 S h]
    --> ⊢ inner ℝ (S.dens g) (∑ s ∈ range 2, (number s h.f) S.Ψ) = S.mean fun x => (∑ i, g.f (x i)) * ∑ i, h.f (x i)
    simp only [inner_sum, Ψ, number_embed _ S.rapid h.rapid.measurable hC]
    --> ⊢ ∑ i ∈ range 2, inner ℝ (S.dens g) (embed S.up fun x => (∑ i with spin S.up i = i, h.f (x i)) * S.ψ x) = …
    rw [sum_congr rfl fun s _ => e g _ (by fun_prop), ← integral_finsetSum _ fun s _ => by fun_prop]
    --> ⊢ ∫ (a : Config N), ∑ i ∈ range 2, (∑ i, g.f (a i)) * (S.ψ a * ((∑ i with spin S.up i = i, h.f (a i)) * S.ψ a)) = …
    unfold mean; congr 1; ext x
    --> x : Config N
    --> ⊢ ∑ i ∈ range 2, (∑ i, g.f (x i)) * (S.ψ x * ((∑ i with spin S.up i = i, h.f (x i)) * S.ψ x)) = (fun x => (∑ i, g.f (x i)) * ∑ i, h.f (x i)) x * S.ψ x ^ 2
    rw [← mul_sum, ← mul_sum, ← sum_mul, ← sum_by_spin]; /-> ⊢ (∑ i, g.f (x i)) * (S.ψ x * ((∑ i, h.f (x i)) * S.ψ x)) = … -/ ring
  rw [show (fun x : Config N => (∑ i, g.f (x i) - a) * (∑ i, h.f (x i) - b)) = fun x =>
    (∑ i, g.f (x i)) * (∑ i, h.f (x i)) + (-a) * (∑ i, h.f (x i)) + (-b) * (∑ i, g.f (x i)) + a * b by ext; /-> x✝ : Config N  ⊢ (∑ i, g.f (x✝ i) - a) * (∑ i, h.f (x✝ i) - b) = (∑ i, g.f (x✝ i)) * ∑ i, h.f (x✝ i) + -a * ∑ i, h.f (x✝ i) + -b * ∑ i, g.f (x✝ i) + a * b -/ ring,
    S.mean_add (by fun_prop) (by fun_prop), S.mean_add (by fun_prop) (by fun_prop), S.mean_add (by fun_prop) (by fun_prop),
    mean_const, mean_mul, mean_mul, ← e2, ← e1, ← e1]
  --> ⊢ … = inner ℝ (S.dens g) (S.dens h) + -a * inner ℝ (S.dens h) S.Ψ + -b * inner ℝ (S.dens g) S.Ψ + a * b
  simp only [inner_sub_left, inner_sub_right, real_inner_smul_left, real_inner_smul_right, Ψ_norm, real_inner_comm S.Ψ]
  --> ⊢ inner ℝ (S.dens g) (S.dens h) - a * inner ℝ S.Ψ (S.dens h) - (b * inner ℝ S.Ψ (S.dens g) - b * (a * 1)) = inner ℝ (S.dens g) (S.dens h) + -a * inner ℝ S.Ψ (S.dens h) + -b * inner ℝ S.Ψ (S.dens g) + a * b
  ring

/-- The uncertainty relation, from a pointwise bound. -/
theorem uncertain (I : Finset ι) (g : ι → Fn) (m : ι → ℝ) (Γ : ι → ι → ℝ) (hΓ : PosKernel Γ)
    {W : Config N → ℝ} (hW : Weight W)
    (h : ∀ᵐ x, ∀ (y : ι → ℝ), 0 ≤ W x + ∑ b ∈ I, y b * (∑ i, (g b).f (x i) - m b) + 1 / 2 * ∑ b ∈ I, ∑ c ∈ I, Γ b c * (y b * y c))
    (v : ι → Fock) : 0 ≤ S.mean W + ∑ b ∈ I, inner ℝ (S.dens (g b) - m b • S.Ψ) (v b) +
      1 / 2 * ∑ b ∈ I, ∑ c ∈ I, Γ b c * inner ℝ (v b) (v c) := by
  obtain ⟨D, hD⟩ : ∃ D : ι → Fock, ∀ b, S.dens (g b) - m b • S.Ψ = D b := ⟨_, fun _ => rfl⟩
  obtain ⟨d, hd⟩ : ∃ d : ι → Config N → ℝ, ∀ b x, ∑ i, (g b).f (x i) - m b = d b x := ⟨_, fun _ _ => rfl⟩
  have sl (b) : Slow (d b) := by rw [← funext (hd b)]; /-> ⊢ Slow fun x => ∑ i, (g b).f (x i) - m b -/ fun_prop
  have G (b c) := S.dens_gram (g b) (g c) (m b) (m c)
  --> G : ∀ (b c : ι), inner ℝ (S.dens (g b) - m b • S.Ψ) (S.dens (g c) - m c • S.Ψ) = S.mean fun x => (∑ i, (g b).f (x i) - m b) * (∑ i, (g c).f (x i) - m c)
  simp only [hD, hd] at G h ⊢
  --> G : ∀ (b c : ι), inner ℝ (D b) (D c) = S.mean fun x => d b x * d c x
  --> h : ∀ᵐ (x : Config N), ∀ (y : ι → ℝ), 0 ≤ W x + ∑ x_1 ∈ I, y x_1 * d x_1 x + …
  --> ⊢ 0 ≤ S.mean W + ∑ x ∈ I, inner ℝ (D x) (v x) + 1 / 2 * ∑ b ∈ I, ∑ c ∈ I, Γ b c * inner ℝ (v b) (v c)
  choose k hk using fun b => exists_proj (innerₗ Fock) (fun a b => real_inner_comm b a) (fun a => real_inner_self_nonneg (x := a)) I D (v b)
  --> k : ι → ι → ℝ;  hk : ∀ (b i : ι), i ∈ I → ((innerₗ Fock) (D i)) (v b - ∑ j ∈ I, k b j • D j) = 0
  let p (b) := ∑ j ∈ I, k b j • D j
  let y (b) (x) := ∑ j ∈ I, k b j * d j x
  have sy (b) : Slow (y b) := Slow.sum _ fun j _ => by have := sl j; /-> b j : ι;  x✝ : j ∈ I;  this : Slow (d j)  ⊢ Slow fun x => k b j * d j x -/ fun_prop
  have ex (b) (a : Fock) (z : Config N → ℝ) (hz : Slow z) (H : ∀ j, inner ℝ (D j) a = S.mean fun x => d j x * z x) :
      inner ℝ (p b) a = S.mean fun x => y b x * z x := by
    simp only [p, y, sum_inner, real_inner_smul_left, H, sum_mul, mul_assoc, ← mean_mul]
    --> ⊢ (∑ x ∈ I, S.mean fun x_1 => k b x * (d x x_1 * z x_1)) = S.mean fun x => ∑ x_1 ∈ I, k b x_1 * (d x_1 x * z x)
    exact (S.mean_sum _ fun j _ => by have := sl j; fun_prop).symm
  have g1 (b c) := ex b (D c) (d c) (sl c) fun j => G j c
  --> g1 : ∀ (b c : ι), inner ℝ (p b) (D c) = S.mean fun x => y b x * d c x
  have g2 (b c) := ex b (p c) (y c) (sy c) fun j => by rw [real_inner_comm, g1]; /-> b c j : ι  ⊢ (S.mean fun x => y c x * d j x) = S.mean fun x => d j x * y c x -/ simp only [mul_comm]
  --> g2 : ∀ (b c : ι), inner ℝ (p b) (p c) = S.mean fun x => y b x * y c x
  have o1 (b) : ∀ j ∈ I, inner ℝ (D j) (v b) = inner ℝ (D j) (p b) := fun j hj => by
    --> b j : ι;  hj : j ∈ I  ⊢ inner ℝ (D j) (v b) = inner ℝ (D j) (p b)
    have : inner ℝ (D j) (v b - p b) = 0 := hk b j hj
    rwa [inner_sub_right, sub_eq_zero] at this
  have o2 (b c) : inner ℝ (p c) (v b) = inner ℝ (p c) (p b) := by
    change inner ℝ (∑ j ∈ I, _) _ = inner ℝ (∑ j ∈ I, _) _
    --> ⊢ inner ℝ (∑ j ∈ I, k c j • D j) (v b) = inner ℝ (∑ j ∈ I, k c j • D j) (p b)
    rw [sum_inner, sum_inner]; /-> ⊢ ∑ i ∈ I, inner ℝ (k c i • D i) (v b) = ∑ i ∈ I, inner ℝ (k c i • D i) (p b) -/ exact sum_congr rfl fun j hj => by simp only [real_inner_smul_left, o1 b j hj]
  clear_value p y
  have r := (hΓ.mul (L := fun b c => inner ℝ (v b - p b) (v c - p c)) ⟨fun _ _ => real_inner_comm .., fun n c x => by
    --> n : ℕ;  c : Fin n → ℝ;  x : Fin n → ι
    --> ⊢ 0 ≤ ∑ i, ∑ j, c i * inner ℝ (v (x i) - p (x i)) (v (x j) - p (x j)) * c j
    have := real_inner_self_nonneg (x := ∑ i, c i • (v (x i) - p (x i)))
    --> this : 0 ≤ inner ℝ (∑ i, c i • (v (x i) - p (x i))) (∑ i, c i • (v (x i) - p (x i)))
    rw [sum_inner] at this
    --> this : 0 ≤ ∑ i, inner ℝ (c i • (v (x i) - p (x i))) (∑ i, c i • (v (x i) - p (x i)))
    simp only [inner_sum, real_inner_smul_left, real_inner_smul_right] at this
    --> this : 0 ≤ ∑ x_1, ∑ x_2, c x_2 * (c x_1 * inner ℝ (v (x x_1) - p (x x_1)) (v (x x_2) - p (x x_2)))
    exact this.trans_eq (sum_congr rfl fun _ _ => sum_congr rfl fun _ _ => by ring)⟩).sum_nonneg I (fun _ => 1) id
  --> r : 0 ≤ ∑ i ∈ I, ∑ j ∈ I, 1 * (Γ (id i) (id j) * inner ℝ (v (id i) - p (id i)) (v (id j) - p (id j))) * 1
  have o3 (b c) : inner ℝ (v b - p b) (v c - p c) = inner ℝ (v b) (v c) - inner ℝ (p b) (p c) := by
    simp only [inner_sub_left, inner_sub_right, real_inner_comm (p c) (v b), o2, real_inner_comm (p c) (p b)]; /-> ⊢ inner ℝ (v b) (v c) - inner ℝ (p c) (p b) - (inner ℝ (p c) (p b) - inner ℝ (p c) (p b)) = inner ℝ (v b) (v c) - inner ℝ (p c) (p b) -/ ring
  simp only [id, one_mul, mul_one, o3, mul_sub, sum_sub_distrib] at r
  --> r : 0 ≤ ∑ x ∈ I, ∑ x_1 ∈ I, Γ x x_1 * inner ℝ (v x) (v x_1) - ∑ x ∈ I, ∑ x_1 ∈ I, Γ x x_1 * inner ℝ (p x) (p x_1)
  have w1 (b) : Weight fun x => y b x * d b x := by have := sy b; have := sl b; /-> this✝ : Slow (y b);  this : Slow (d b) -/ fun_prop
  have w2 (b c) : Weight fun x => Γ b c * (y b x * y c x) := by have := sy b; have := sy c; /-> this✝ : Slow (y b);  this : Slow (y c) -/ fun_prop
  have w3 (b) := Weight.sum I fun c _ => w2 b c
  --> w3 : ∀ (b : ι), Weight fun x => ∑ i ∈ I, Γ b i * (y b x * y i x)
  have w4 := Weight.sum I fun c _ => w1 c
  --> w4 : Weight fun x => ∑ i ∈ I, y i x * d i x
  have w5 := (Weight.sum I fun c _ => w3 c).const_mul (1 / 2)
  --> w5 : Weight fun x => 1 / 2 * ∑ i ∈ I, ∑ i_1 ∈ I, Γ i i_1 * (y i x * y i_1 x)
  have := S.mean_mono (V := fun _ => 0) (by fun_prop) ((hW.add w4).add w5) (h.mono fun x h => h (y · x))
  --> this : (S.mean fun x => 0) ≤ S.mean fun x => W x + ∑ i ∈ I, y i x * d i x + 1 / 2 * ∑ i ∈ I, ∑ i_1 ∈ I, Γ i i_1 * (y i x * y i_1 x)
  rw [mean_const, S.mean_add (hW.add w4) w5, S.mean_add hW w4, mean_mul, S.mean_sum _ fun b _ => w1 b,
    S.mean_sum _ fun b _ => w3 b] at this
  --> this : 0 ≤ (S.mean W + ∑ i ∈ I, S.mean fun x => y i x * d i x) + 1 / 2 * ∑ i ∈ I, S.mean fun x => …
  simp only [fun b => S.mean_sum I fun c _ => w2 b c, mean_mul, ← g1, ← g2] at this
  --> this : 0 ≤ S.mean W + ∑ x ∈ I, inner ℝ (p x) (D x) + 1 / 2 * ∑ x ∈ I, ∑ x_1 ∈ I, Γ x x_1 * inner ℝ (p x) (p x_1)
  rw [sum_congr rfl fun b hb => (o1 b b hb).trans (real_inner_comm ..)]
  --> ⊢ 0 ≤ S.mean W + ∑ b ∈ I, inner ℝ (p b) (D b) + 1 / 2 * ∑ b ∈ I, ∑ c ∈ I, Γ b c * inner ℝ (v b) (v c)
  linarith

theorem _root_.pk_inner (v : ι → Fock) : PosKernel fun b c => inner ℝ (v b) (v c) :=
  ⟨fun _ _ => real_inner_comm .., fun n c x => by
    have := real_inner_self_nonneg (x := ∑ i, c i • v (x i))
    rw [sum_inner] at this
    simp only [inner_sum, real_inner_smul_left, real_inner_smul_right] at this
    exact this.trans_eq (sum_congr rfl fun _ _ => sum_congr rfl fun _ _ => by ring)⟩
theorem _root_.pk_ip (v : ι → Fn) : PosKernel fun b c => ip (v b) (v c) :=
  ⟨fun _ _ => ip_comm .., fun n c x => by
    --> ⊢ 0 ≤ ∑ i, ∑ j, c i * (ip (v (x i))) (v (x j)) * c j
    have := ip_nonneg (∑ i, c i • v (x i))
    --> this : 0 ≤ (ip (∑ i, c i • v (x i))) (∑ i, c i • v (x i))
    rw [lin_l] at this
    --> this : 0 ≤ ∑ j, c j * (ip (v (x j))) (∑ i, c i • v (x i))
    simp only [lin_r, mul_sum] at this
    --> this : 0 ≤ ∑ x_1, ∑ i, c x_1 * (c i * (ip (v (x x_1))) (v (x i)))
    exact this.trans_eq (sum_congr rfl fun _ _ => sum_congr rfl fun _ _ => by ring)⟩
theorem _root_.QM.PosKernel.total {K : ι → ι → ℝ} (h : PosKernel K) (I : Finset ι) : 0 ≤ ∑ b ∈ I, ∑ c ∈ I, K b c := by
  simpa using h.sum_nonneg I (fun _ => 1) id

theorem hop_le (J : Finset κ) (u f : κ → Fn) (h : ∑ k ∈ J, ip (u k) (u k) ≤ 1) :
    inner ℝ (∑ k ∈ J, S.hop (u k) (f k)) (∑ k ∈ J, S.hop (u k) (f k)) ≤ 2 * ∑ k ∈ J, S.γ (f k) (f k) := by
  obtain ⟨B, hB⟩ : ∃ B, B = ∑ k ∈ J, S.hop (u k) (f k) := ⟨_, rfl⟩
  have e (s k) : inner ℝ (create s (u k).f (destroy s (f k).f S.Ψ)) B ≤ S.γs s (f k) (f k) + ip (u k) (u k) * inner ℝ B B / 4 := by
    have a := real_inner_self_nonneg.trans_eq (inner_cc s s (u k) (u k) B B)
    --> a : 0 ≤ (if s = s then (ip (u k)) (u k) else 0) * inner ℝ B B - inner ℝ ((destroy s (u k).f) B) ((destroy s (u k).f) B)
    have b := real_inner_self_nonneg (x := (2 : ℝ) • destroy s (f k).f S.Ψ - destroy s (u k).f B)
    --> b : 0 ≤ inner ℝ (2 • (destroy s (f k).f) S.Ψ - (destroy s (u k).f) B) (2 • (destroy s (f k).f) S.Ψ - (destroy s (u k).f) B)
    simp only [inner_sub_left, inner_sub_right, real_inner_smul_left, real_inner_smul_right,
      real_inner_comm (destroy s (f k).f S.Ψ) (destroy s (u k).f B)] at b
    --> b : 0 ≤ 2 * (2 * inner ℝ ((destroy s (f k).f) S.Ψ) ((destroy s (f k).f) S.Ψ)) - 2 * inner ℝ ((destroy s (f k).f) S.Ψ) ((destroy s (u k).f) B) - (2 * inner ℝ ((destroy s (f k).f) S.Ψ) ((destroy s (u k).f) B) - inner ℝ ((destroy s (u k).f) B) ((destroy s (u k).f) B))
    rw [if_pos rfl] at a
    --> a : 0 ≤ (ip (u k)) (u k) * inner ℝ B B - inner ℝ ((destroy s (u k).f) B) ((destroy s (u k).f) B)
    rw [inner_create, γs]; /-> ⊢ inner ℝ ((destroy s (f k).f) S.Ψ) ((destroy s (u k).f) B) ≤ inner ℝ ((destroy s (f k).f) S.Ψ) ((destroy s (f k).f) S.Ψ) + (ip (u k)) (u k) * inner ℝ B B / 4 -/ linarith
  have : inner ℝ B B ≤ ∑ k ∈ J, (S.γ (f k) (f k) + ip (u k) (u k) * (inner ℝ B B / 2)) := by
    nth_rw 1 [hB]; rw [sum_inner]
    --> ⊢ ∑ i ∈ J, inner ℝ (S.hop (u i) (f i)) B ≤ ∑ k ∈ J, (S.γ (f k) (f k) + (ip (u k)) (u k) * (inner ℝ B B / 2))
    refine sum_le_sum fun k _ => ?_
    --> k : κ;  x✝ : k ∈ J
    --> ⊢ inner ℝ (S.hop (u k) (f k)) B ≤ S.γ (f k) (f k) + (ip (u k)) (u k) * (inner ℝ B B / 2)
    simp only [hop, γ, sum_range_succ, sum_range_zero, zero_add, inner_add_left]
    --> ⊢ inner ℝ ((create 0 (u k).f) ((destroy 0 (f k).f) S.Ψ)) B + inner ℝ ((create 1 (u k).f) ((destroy 1 (f k).f) S.Ψ)) B ≤ S.γs 0 (f k) (f k) + S.γs 1 (f k) (f k) + …
    linarith [e 0 k, e 1 k]
  rw [sum_add_distrib, ← sum_mul] at this
  --> this : inner ℝ B B ≤ ∑ x ∈ J, S.γ (f x) (f x) + (∑ i ∈ J, (ip (u i)) (u i)) * (inner ℝ B B / 2)
  rw [← hB]; /-> ⊢ inner ℝ B B ≤ 2 * ∑ k ∈ J, S.γ (f k) (f k) -/ nlinarith [real_inner_self_nonneg (x := B)]

/-- The zero-point fluctuations of the density. -/
theorem gtype (I : Finset ι) (g : ι → Fn) (m : ι → ℝ) (Γ Γ' K : ι → ι → ℝ)
    (J : Finset ℕ) (G : ℕ → ι → ι → ℝ) (η : ℕ → ℝ) (hG : ∀ k ∈ J, PosKernel (G k)) (hη : ∀ k ∈ J, 0 < η k)
    (e1 : ∀ b c, ∑ k ∈ J, G k b c = Γ b c) (e2 : ∀ b c, ∑ k ∈ J, (1 + η k) * G k b c = Γ' b c)
    (e3 : ∀ b c, ∑ k ∈ J, (1 + η k) ^ 2 / η k * G k b c = K b c)
    (h1 : ∀ v : ι → Fock, ∑ b ∈ I, ∑ c ∈ I, K b c * inner ℝ (v b) (v c) ≤ ∑ b ∈ I, inner ℝ (v b) (v b))
    {W : Config N → ℝ} (hW : Weight W)
    (h : ∀ᵐ x, ∀ (y : ι → ℝ), 0 ≤ W x + ∑ b ∈ I, y b * (∑ i, (g b).f (x i) - m b) + 1 / 2 * ∑ b ∈ I, ∑ c ∈ I, Γ b c * (y b * y c))
    (n : ι → ℕ) (u f f' : ι → ℕ → Fn) (r : ι → ℕ → ℕ → ℝ)
    (hf : ∀ b i, f b i = ∑ k ∈ range (n b), r b i k • f' b k)
    (hu : ∀ b ∈ I, ∑ k ∈ range (n b), ip (∑ i ∈ range (n b), r b i k • u b i) (∑ i ∈ range (n b), r b i k • u b i) ≤ 1) :
    ∑ b ∈ I, (∑ i ∈ range (n b), (S.γ (u b i) (mulF (g b) (f b i)) - S.γ (mulF (g b) (u b i)) (f b i) -
        S.γ (f' b i) (f' b i))) -
      1 / 2 * ∑ b ∈ I, ∑ c ∈ I, Γ' b c * ∑ i ∈ range (n b), ∑ j ∈ range (n c), ip (f b i) (f c j) * S.γ (u b i) (u c j)
      ≤ S.mean W := by
  have hΓ := (PosKernel.sum hG).congr e1
  --> hΓ : PosKernel Γ
  have hΓ' := (PosKernel.sum fun k hk => (hG k hk).const_mul (add_pos one_pos (hη k hk)).le).congr e2
  --> hΓ' : PosKernel Γ'
  let B (b) := ∑ i ∈ range (n b), S.hop (u b i) (f b i)
  let C (b) := ∑ i ∈ range (n b), S.hop (f b i) (u b i)
  have a1 := S.uncertain I g m Γ hΓ hW h fun b => B b - C b
  --> a1 : 0 ≤ S.mean W + ∑ b ∈ I, inner ℝ (S.dens (g b) - m b • S.Ψ) (B b - C b) + 1 / 2 * ∑ b ∈ I, ∑ c ∈ I, Γ b c * inner ℝ (B b - C b) (B c - C c)
  have l (b) : inner ℝ (S.dens (g b) - m b • S.Ψ) (B b - C b) =
      ∑ i ∈ range (n b), (S.γ (mulF (g b) (u b i)) (f b i) - S.γ (u b i) (mulF (g b) (f b i))) := by
    rw [← sum_sub_distrib, inner_sum]
    --> ⊢ ∑ i ∈ range (n b), inner ℝ (S.dens (g b) - m b • S.Ψ) (S.hop (u b i) (f b i) - S.hop (f b i) (u b i)) = …
    refine sum_congr rfl fun i _ => ?_
    --> i : ℕ;  x✝ : i ∈ range (n b)
    --> ⊢ … = S.γ ((mulF (g b)) (u b i)) (f b i) - S.γ (u b i) ((mulF (g b)) (f b i))
    rw [inner_sub_left, dens_hop, real_inner_smul_left, inner_sub_right, Ψ_hop, Ψ_hop, S.γ_comm (f b i)]; /-> ⊢ … - m b * (S.γ (u b i) (f b i) - S.γ (u b i) (f b i)) = S.γ ((mulF (g b)) (u b i)) (f b i) - S.γ (u b i) ((mulF (g b)) (f b i)) -/ ring
  have a2 := (PosKernel.sum fun k hk => ((hG k hk).mul (pk_inner fun b => B b + η k • C b)).const_mul (inv_pos.2 (hη k hk)).le).total I
  --> a2 : 0 ≤ ∑ b ∈ I, ∑ c ∈ I, ∑ a ∈ J, (η a)⁻¹ * (G a b c * inner ℝ (B b + η a • C b) (B c + η a • C c))
  have a3 := ((hΓ'.comp (fun p : Σ _ : ι, ℕ => p.1)).mul ((pk_ip fun p : Σ _ : ι, ℕ => u p.1 p.2).mul
    (PosKernel.sum (s := range 2) fun s _ => pk_inner fun p : Σ _ : ι, ℕ => destroy s (f p.1 p.2).f S.Ψ))).total
    (I.sigma fun b => range (n b))
  --> a3 : 0 ≤ ∑ b ∈ I.sigma fun b => range (n b), ∑ c ∈ I.sigma fun b => range (n b), Γ' b.fst c.fst * ((ip (u b.fst b.snd)) (u c.fst c.snd) * ∑ a ∈ range 2, inner ℝ ((destroy a (f b.fst b.snd).f) S.Ψ) ((destroy a (f c.fst c.snd).f) S.Ψ))
  replace a3 : 0 ≤ ∑ b ∈ I, ∑ c ∈ I, Γ' b c * ∑ i ∈ range (n b), ∑ j ∈ range (n c), ip (u b i) (u c j) * S.γ (f b i) (f c j) := by
    simp only [sum_sigma] at a3
    --> a3 : 0 ≤ ∑ x ∈ I, ∑ x_1 ∈ range (n x), ∑ x_2 ∈ I, ∑ x_3 ∈ range (n x_2), Γ' x x_2 * ((ip (u x x_1)) (u x_2 x_3) * ∑ x_4 ∈ range 2, inner ℝ ((destroy x_4 (f x x_1).f) S.Ψ) ((destroy x_4 (f x_2 x_3).f) S.Ψ))
    refine a3.trans_eq (sum_congr rfl fun b _ => ?_)
    --> b : ι;  x✝ : b ∈ I
    --> ⊢ ∑ x ∈ range (n b), ∑ x_1 ∈ I, ∑ x_2 ∈ range (n x_1), Γ' b x_1 * ((ip (u b x)) (u x_1 x_2) * ∑ x_3 ∈ range 2, inner ℝ ((destroy x_3 (f b x).f) S.Ψ) ((destroy x_3 (f x_1 x_2).f) S.Ψ)) = …
    rw [sum_comm]; simp only [← mul_sum]; /-> ⊢ ∑ x ∈ I, Γ' b x * ∑ i ∈ range (n b), ∑ i_1 ∈ range (n x), (ip (u b i)) (u x i_1) * ∑ x_1 ∈ range 2, inner ℝ ((destroy x_1 (f b i).f) S.Ψ) ((destroy x_1 (f x i_1).f) S.Ψ) = … -/ rfl
  have sw (b c) : inner ℝ (C b) (C c) + ∑ i ∈ range (n b), ∑ j ∈ range (n c), ip (u b i) (u c j) * S.γ (f b i) (f c j) =
      inner ℝ (B b) (B c) + ∑ i ∈ range (n b), ∑ j ∈ range (n c), ip (f b i) (f c j) * S.γ (u b i) (u c j) := by
    rw [sum_inner, sum_inner]; simp only [B, C, inner_sum, ← sum_add_distrib]
    --> ⊢ ∑ x ∈ range (n b), ∑ x_1 ∈ range (n c), (inner ℝ (S.hop (f b x) (u b x)) (S.hop (f c x_1) (u c x_1)) + (ip (u b x)) (u c x_1) * S.γ (f b x) (f c x_1)) = ∑ x ∈ range (n b), ∑ x_1 ∈ range (n c), (inner ℝ (S.hop (u b x) (f b x)) (S.hop (u c x_1) (f c x_1)) + (ip (f b x)) (f c x_1) * S.γ (u b x) (u c x_1))
    exact sum_congr rfl fun _ _ => sum_congr rfl fun _ _ => S.hop_swap ..
  have a4 : ∑ b ∈ I, inner ℝ (B b) (B b) ≤ ∑ b ∈ I, 2 * ∑ i ∈ range (n b), S.γ (f' b i) (f' b i) := by
    refine sum_le_sum fun b hb => ?_
    --> b : ι;  hb : b ∈ I  ⊢ inner ℝ (B b) (B b) ≤ 2 * ∑ i ∈ range (n b), S.γ (f' b i) (f' b i)
    have := S.hop_le _ _ (f' b) (hu b hb)
    --> this : inner ℝ (∑ k ∈ range (n b), S.hop (∑ i ∈ range (n b), r b i k • u b i) (f' b k)) (∑ k ∈ range (n b), S.hop (∑ i ∈ range (n b), r b i k • u b i) (f' b k)) ≤ 2 * ∑ k ∈ range (n b), S.γ (f' b k) (f' b k)
    rwa [show ∑ k ∈ range (n b), S.hop (∑ i ∈ range (n b), r b i k • u b i) (f' b k) = B b by
      simp only [B, hop, hf, destroy_lc, create_lc, map_sum, map_smul]
      --> ⊢ ∑ k ∈ range (n b), ∑ x ∈ range 2, ∑ i ∈ range (n b), r b i k • (create x (u b i).f) ((destroy x (f' b k).f) S.Ψ) = ∑ i ∈ range (n b), ∑ x ∈ range 2, ∑ x_1 ∈ range (n b), r b i x_1 • (create x (u b i).f) ((destroy x (f' b x_1).f) S.Ψ)
      rw [sum_comm, sum_comm (s := range (n b)) (t := range 2)]
      --> ⊢ ∑ y ∈ range 2, ∑ x ∈ range (n b), ∑ i ∈ range (n b), r b i x • (create y (u b i).f) ((destroy y (f' b x).f) S.Ψ) = ∑ y ∈ range 2, ∑ x ∈ range (n b), ∑ x_1 ∈ range (n b), r b x x_1 • (create y (u b x).f) ((destroy y (f' b x_1).f) S.Ψ)
      exact sum_congr rfl fun _ _ => sum_comm] at this
  clear_value B C
  have key : ∑ b ∈ I, ∑ c ∈ I, (Γ b c * inner ℝ (B b - C b) (B c - C c) +
      (∑ k ∈ J, (η k)⁻¹ * (G k b c * inner ℝ (B b + η k • C b) (B c + η k • C c))) +
      (Γ' b c * ∑ i ∈ range (n b), ∑ j ∈ range (n c), ip (u b i) (u c j) * S.γ (f b i) (f c j))) =
      ∑ b ∈ I, ∑ c ∈ I, ((K b c * inner ℝ (B b) (B c)) +
      (Γ' b c * ∑ i ∈ range (n b), ∑ j ∈ range (n c), ip (f b i) (f c j) * S.γ (u b i) (u c j))) := by
    refine sum_congr rfl fun b _ => sum_congr rfl fun c _ => ?_
    --> b : ι;  x✝¹ : b ∈ I;  c : ι;  x✝ : c ∈ I  ⊢ … + … = K b c * inner ℝ (B b) (B c) + …
    rw [← e1, ← e2, ← e3, sum_mul, sum_mul, sum_mul, sum_mul, ← sum_add_distrib, ← sum_add_distrib, ← sum_add_distrib]
    --> ⊢ ∑ x ∈ J, (G x b c * inner ℝ (B b - C b) (B c - C c) + (η x)⁻¹ * (G x b c * inner ℝ (B b + η x • C b) (B c + η x • C c)) + (1 + η x) * G x b c * …) = ∑ x ∈ J, ((1 + η x) ^ 2 / η x * G x b c * inner ℝ (B b) (B c) + (1 + η x) * G x b c * …)
    refine sum_congr rfl fun k hk => ?_
    --> k : ℕ;  hk : k ∈ J
    --> ⊢ G k b c * inner ℝ (B b - C b) (B c - C c) + (η k)⁻¹ * (G k b c * inner ℝ (B b + η k • C b) (B c + η k • C c)) + (1 + η k) * G k b c * … = (1 + η k) ^ 2 / η k * G k b c * inner ℝ (B b) (B c) + (1 + η k) * G k b c * …
    have := hη k hk
    --> this : 0 < η k
    rw [eq_sub_of_add_eq' (sw b c)]
    --> ⊢ … + (1 + η k) * G k b c * (inner ℝ (B b) (B c) + … - inner ℝ (C b) (C c)) = (1 + η k) ^ 2 / η k * G k b c * inner ℝ (B b) (B c) + (1 + η k) * G k b c * ∑ i ∈ range (n b), ∑ j ∈ range (n c), (ip (f b i)) (f c j) * S.γ (u b i) (u c j)
    simp only [inner_sub_left, inner_sub_right, inner_add_left, inner_add_right, real_inner_smul_left, real_inner_smul_right]
    --> ⊢ G k b c * (inner ℝ (B b) (B c) - inner ℝ (C b) (B c) - (inner ℝ (B b) (C c) - inner ℝ (C b) (C c))) + (η k)⁻¹ * (G k b c * (inner ℝ (B b) (B c) + η k * inner ℝ (C b) (B c) + (η k * inner ℝ (B b) (C c) + η k * (η k * inner ℝ (C b) (C c))))) + … = …
    field_simp; ring
  simp only [sum_add_distrib, ← mul_sum] at key a4
  --> a4 : ∑ b ∈ I, inner ℝ (B b) (B b) ≤ 2 * ∑ i ∈ I, ∑ i_1 ∈ range (n i), S.γ (f' i i_1) (f' i i_1)
  simp only [l] at a1
  --> a1 : 0 ≤ S.mean W + ∑ x ∈ I, ∑ i ∈ range (n x), (S.γ ((mulF (g x)) (u x i)) (f x i) - S.γ (u x i) ((mulF (g x)) (f x i))) + …
  simp only [sum_sub_distrib, ← mul_sum] at a1 ⊢
  --> a1 : 0 ≤ S.mean W + (∑ x ∈ I, ∑ x_1 ∈ range (n x), S.γ ((mulF (g x)) (u x x_1)) (f x x_1) - ∑ x ∈ I, ∑ x_1 ∈ range (n x), S.γ (u x x_1) ((mulF (g x)) (f x x_1))) + …
  --> ⊢ ∑ x ∈ I, ∑ x_1 ∈ range (n x), S.γ (u x x_1) ((mulF (g x)) (f x x_1)) - ∑ x ∈ I, ∑ x_1 ∈ range (n x), S.γ ((mulF (g x)) (u x x_1)) (f x x_1) - ∑ x ∈ I, ∑ x_1 ∈ range (n x), S.γ (f' x x_1) (f' x x_1) - … ≤ S.mean W
  linarith [h1 B]
end St
end
end

-- Module Clus
def Clus.Facts : Prop :=
  (((0 : ℝ) < Numerics.«DEL») ∧ ((∀ «b» : ℕ, «b» < Numerics.«NBL» → ((0 : ℝ) < (Numerics.«Eta» «b»))) ∧ (∀ «c» : ℕ, «c» < (10 : ℕ) → (((Numerics.«NH» «c») ≤ (Numerics.«NE» «c»)) ∧ ((0 : ℝ) < (Numerics.«LamC» «c»)))))) ∧
  (∀ «c» : ℕ, «c» < (10 : ℕ) → (∀ «a» : ℕ, «a» < … (the rest restates the numerics in Lean)
section
noncomputable section
open QM Finset Numerics QM.Gaussian

def vecF (v : ℕ) : Fn := ∑ j ∈ range (VL v), VC v j • χ (VO v + j)
def onP (c : ℕ) (y : ℕ → ℝ) : Fn := ∑ p ∈ range (NP c), y p • χ (DO c + p)
def md (c a : ℕ) : Fn := onP c (EC c a)
def onM (c : ℕ) (y : ℕ → ℝ) : Fn := ∑ a ∈ range (NE c), y a • md c a
def gF (c x : ℕ) : Fn := onP c (GC c x)
def fF (c x i : ℕ) : Fn := onM c (XX c x i)
def rowF (r : ℕ) : Fn := srcF (RB r) (SE (RB r) (PS (RP r))) (pos (PC (RP r))) fun k => PL (RP r) k
def hF (b c x : ℕ) : Fn := ∑ j ∈ range (QN b c), RM (QO b c + j) x • rowF (QO b c + j)
def bil (c v : ℕ) : Fn := ∑ j ∈ range (NJ c), MG c v j • χ (JO c + j)
def remF (c i : ℕ) : Fn := bil c i - onP c (YP c i)
def remW (c i : ℕ) : Fn := ∑ j ∈ range (NJ c), MG c i j • χw 1 (JO c + j) - ∑ p ∈ range (NP c), YP c i p • χw 1 (DO c + p)
def remP (c x i : ℕ) : Fn := mulF (gF c x) (md c i) - onM c (G5 c x i)

theorem sum_comp2 (s t : Finset ℕ) (x : ℕ → ℝ) (E : ℕ → ℕ → ℝ) (f : ℕ → Fn) :
    ∑ a ∈ s, x a • ∑ p ∈ t, E a p • f p = ∑ p ∈ t, (∑ a ∈ s, x a * E a p) • f p := by
  simp only [smul_sum, sum_smul, mul_smul]; /-> ⊢ ∑ x_1 ∈ s, ∑ x_2 ∈ t, x x_1 • E x_1 x_2 • f x_2 = ∑ x_1 ∈ t, ∑ x_2 ∈ s, x x_2 • E x_2 x_1 • f x_1 -/ exact sum_comm
theorem fF_rot (c x i) : fF c x i = ∑ k ∈ range (NH c), XR c x i k • onM c (XF c x k) := by
  simp only [fF, onM, XX]; /-> ⊢ ∑ a ∈ range (NE c), (∑ k ∈ range (NH c), XR c x i k * XF c x k a) • md c a = ∑ k ∈ range (NH c), XR c x i k • ∑ a ∈ range (NE c), XF c x k a • md c a -/ rw [sum_comp2]
theorem ip_mul (a b c : Fn) : ip (mulF a b) c = ip a (mulF b c) := by simp only [ip_apply, mulF_f, mul_assoc]
theorem conv1 {a e : ℝ} (ha : 0 < a) (he : 0 < e) (A x : ℝ) (l : ℕ) :
    ∫ z, line a x 0 z * line e A l z = ∑ i ∈ range (l + 1), CV1 a e l i * line (e * a / (e + a)) A i x := by
  have hp := add_pos he ha
  --> hp : 0 < e + a
  have k (z : ℝ) : line a x 0 z * line e A l z = ∑ i ∈ range (l + 1), (a / (e + a)) ^ i * Bin l i * line (e * a / (e + a)) A i x *
      line (e + a) (A + a / (e + a) * (x - A)) (l - i) z := by
    have q : Real.exp (-a * (z - x) ^ 2) * Real.exp (-e * (z - A) ^ 2) =
        Real.exp (-(e * a / (e + a)) * (x - A) ^ 2) * Real.exp (-(e + a) * (z - (A + a / (e + a) * (x - A))) ^ 2) := by
      simp only [← Real.exp_add]; congr 1; field_simp; /-> ⊢ (-(a * (z - x) ^ 2) + -(e * (z - A) ^ 2)) * (e + a) = -(a * e * (x - A) ^ 2) + -(z * (e + a) - (A * (e + a) + a * (x - A))) ^ 2 -/ ring
    trans (z - A) ^ l * (Real.exp (-a * (z - x) ^ 2) * Real.exp (-e * (z - A) ^ 2))
    --> ⊢ line a x 0 z * line e A l z = (z - A) ^ l * (Real.exp (-a * (z - x) ^ 2) * Real.exp (-e * (z - A) ^ 2))
    · simp only [line]; /-> ⊢ (z - x) ^ 0 * Real.exp (-a * (z - x) ^ 2) * ((z - A) ^ l * Real.exp (-e * (z - A) ^ 2)) = … -/ ring
    --> ⊢ (z - A) ^ l * (Real.exp (-a * (z - x) ^ 2) * Real.exp (-e * (z - A) ^ 2)) = …
    rw [q, show z - A = a / (e + a) * (x - A) + (z - (A + a / (e + a) * (x - A))) by ring, add_pow, sum_mul]
    --> ⊢ ∑ i ∈ range (l + 1), (a / (e + a) * (x - A)) ^ i * (z - (A + a / (e + a) * (x - A))) ^ (l - i) * ↑(l.choose i) * (Real.exp (-(e * a / (e + a)) * (x - A) ^ 2) * Real.exp (-(e + a) * (z - (A + a / (e + a) * (x - A))) ^ 2)) = …
    exact sum_congr rfl fun _ _ => by simp only [line, Bin, mul_pow]; /-> x✝ : x✝¹ ∈ range (l + 1)  ⊢ (a / (e + a)) ^ x✝¹ * (x - A) ^ x✝¹ * (z - (A + a / (e + a) * (x - A))) ^ (l - x✝¹) * ↑(l.choose x✝¹) * … = (a / (e + a)) ^ x✝¹ * ↑(l.choose x✝¹) * ((x - A) ^ x✝¹ * Real.exp (-(e * a / (e + a)) * (x - A) ^ 2)) * ((z - (A + a / (e + a) * (x - A))) ^ (l - x✝¹) * Real.exp (-(e + a) * (z - (A + a / (e + a) * (x - A))) ^ 2)) -/ ring
  simp only [k]; rw [integral_finsetSum _ fun _ _ => (line_int hp ..).const_mul _]
  --> ⊢ ∑ i ∈ range (l + 1), ∫ (a_1 : ℝ), (a / (e + a)) ^ i * Bin l i * line (e * a / (e + a)) A i x * line (e + a) (A + a / (e + a) * (x - A)) (l - i) a_1 = …
  exact sum_congr rfl fun _ _ => by rw [integral_const_mul, line_mom hp, CV1, PIE]; /-> x✝ : x✝¹ ∈ range (l + 1)  ⊢ (a / (e + a)) ^ x✝¹ * Bin l x✝¹ * line (e * a / (e + a)) A x✝¹ x * (√(Real.pi / (e + a)) * (Mom (l - x✝¹) / (e + a) ^ ((l - x✝¹) / 2))) = (a / (e + a)) ^ x✝¹ * Bin l x✝¹ * (√(Real.pi / (e + a)) * (Mom (l - x✝¹) / (e + a) ^ ((l - x✝¹) / 2))) * line (e * a / (e + a)) A x✝¹ x -/ ring
theorem sum_lt_ite {n m : ℕ} (h : n ≤ m) (F : ℕ → ℝ) : ∑ a ∈ range m, (if a < n then F a else 0) = ∑ a ∈ range n, F a := by
  simpa using sum_window (lo := 0) (by simpa using h) fun _ d => F d

namespace Clus.Facts
variable (h : Clus.Facts) (ho : Ons.Facts) {c d x y i j b r : ℕ}
include h
theorem vec_md (hc : c < 10) {a} (ha : a < NE c) : vecF (MO c + a) = md c a := by
  rw [vecF, (h.2.1 c hc a ha).1, (h.2.1 c hc a ha).2]; /-> ⊢ ∑ j ∈ range (NP c), VC (MO c + a) j • χ (DO c + j) = md c a -/ exact rsum_congr fun p hp => by rw [EC, if_pos ⟨ha, hp⟩]
theorem dP (hc : c < 10) {p} (hp : p < NP c) : PC (DO c + p) = c ∧ BW < Ex (PX (DO c + p)) := h.2.2.1 c hc p hp
theorem dJ (hc : c < 10) (hp : j < NJ c) : PC (JO c + j) = c ∧ BW < Ex (PX (JO c + j)) := h.2.2.2.1 c hc j hp
theorem row (hb : b < NBL) (hc : c < 10) (hj : j < QN b c) : QO b c + j < NR ∧ RB (QO b c + j) = b ∧ PC (RP (QO b c + j)) = c :=
  h.2.2.2.2.2.2.1 b hb c hc j hj
theorem prd (hc : c < 10) {p q} (hp : p < NP c) (hq : q < NP c) : χ (JO c + PRD c p q) = mulF (χ (DO c + p)) (χ (DO c + q)) := by
  obtain ⟨a, _, e, l⟩ := h.2.2.2.2.1 c hc p hp q hq
  --> a : PRD c p q < NJ c;  left✝ : INV c (PRD c p q) p = q
  --> e : Ex (PX (JO c + PRD c p q)) = Ex (PX (DO c + p)) + Ex (PX (DO c + q))
  --> l : ∀ d < 3, PL (JO c + PRD c p q) d = PL (DO c + p) d + PL (DO c + q) d
  simp only [χ, (h.dP hc hp).1, (h.dP hc hq).1, (h.dJ hc a).1, GF_mul (Ex_pos _) (Ex_pos _), e, l _ (Fin.is_lt _)]
theorem bil_eq (hc : c < 10) (v) (s : Finset ℕ) (A B : ℕ → ℕ → ℝ) (e : ∀ p q, YY c v p q = ∑ x ∈ s, A x p * B x q) :
    bil c v = ∑ x ∈ s, mulF (onP c (A x)) (onP c (B x)) := by
  trans ∑ p ∈ range (NP c), ∑ q ∈ range (NP c), YY c v p q • mulF (χ (DO c + p)) (χ (DO c + q))
  --> ⊢ bil c v = ∑ p ∈ range (NP c), ∑ q ∈ range (NP c), YY c v p q • (mulF (χ (DO c + p))) (χ (DO c + q))
  · simp only [bil, MG, sum_smul]; rw [sum_comm]; refine rsum_congr fun p hp => Eq.symm ?_
    --> p : ℕ;  hp : p < NP c
    --> ⊢ … = ∑ x ∈ range (NJ c), (if INV c x p < NP c then YY c v p (INV c x p) else 0) • χ (JO c + x)
    have k (q) (hq : q ∈ range (NP c)) := h.2.2.2.2.1 c hc p hp q (mem_range.1 hq)
    --> k : ∀ q ∈ range (NP c), PRD c p q < NJ c ∧ INV c (PRD c p q) p = q ∧ Ex (PX (JO c + PRD c p q)) = Ex (PX (DO c + p)) + Ex (PX (DO c + q)) ∧ ∀ d < 3, PL (JO c + PRD c p q) d = PL (DO c + p) d + PL (DO c + q) d
    refine sum_of_injOn (PRD c p) (fun a ha b hb e => by rw [← (k a ha).2.1, e, (k b hb).2.1]) (fun a ha => mem_range.2 (k a ha).1)
      (fun j hj n => ?_) fun q hq => ?_
    --> j : ℕ;  hj : j ∈ range (NJ c);  n : j ∉ PRD c p '' ↑(range (NP c))
    --> ⊢ (if INV c j p < NP c then YY c v p (INV c j p) else 0) • χ (JO c + j) = 0
    · rw [if_neg, zero_smul]
      --> ⊢ ¬INV c j p < NP c
      exact fun l => n ⟨_, mem_range.2 l, (h.2.2.2.2.2.1 c hc j (mem_range.1 hj) p hp).resolve_left (by omega)⟩
    --> q : ℕ;  hq : q ∈ range (NP c)
    --> ⊢ … = (if INV c (PRD c p q) p < NP c then YY c v p (INV c (PRD c p q) p) else 0) • χ (JO c + PRD c p q)
    · rw [(k q hq).2.1, if_pos (mem_range.1 hq), h.prd hc hp (mem_range.1 hq)]
  --> ⊢ ∑ p ∈ range (NP c), ∑ q ∈ range (NP c), YY c v p q • (mulF (χ (DO c + p))) (χ (DO c + q)) = …
  · simp only [e, sum_smul, sum_comm (t := s)]; refine sum_congr rfl fun x _ => ?_
    --> x : ℕ;  x✝ : x ∈ s
    --> ⊢ ∑ x_1 ∈ range (NP c), ∑ x_2 ∈ range (NP c), (A x x_1 * B x x_2) • (mulF (χ (DO c + x_1))) (χ (DO c + x_2)) = (mulF (onP c (A x))) (onP c (B x))
    simp only [onP, map_sum, LinearMap.sum_apply, map_smul, LinearMap.smul_apply, smul_sum]
    --> ⊢ … = ∑ x_1 ∈ range (NP c), ∑ x_2 ∈ range (NP c), B x x_1 • A x x_2 • (mulF (χ (DO c + x_2))) (χ (DO c + x_1))
    rw [sum_comm]; /-> ⊢ ∑ y ∈ range (NP c), ∑ x_1 ∈ range (NP c), (A x x_1 * B x y) • (mulF (χ (DO c + x_1))) (χ (DO c + y)) = … -/ exact sum_congr rfl fun _ _ => sum_congr rfl fun _ _ => by module
omit h in
theorem fF_eq (hx : x < NX c) (hi : i < NH c) : fF c x i = onP c (XP c x i) := by
  simp only [fF, onM, md, onP]; rw [sum_comp2]; /-> ⊢ ∑ p ∈ range (NP c), (∑ a ∈ range (NE c), XX c x i a * EC c a p) • χ (DO c + p) = ∑ p ∈ range (NP c), XP c x i p • χ (DO c + p) -/ exact rsum_congr fun p hp => by rw [XP, if_pos ⟨hx, hi, hp⟩]
omit h in
theorem ovc (A : ℕ → ℝ) {q} (hq : q < NP d) : ∑ p ∈ range (NP c), A p * OVC c d q p = ip (onP c A) (χ (DO d + q)) := by
  rw [onP, lin_l]; /-> ⊢ ∑ p ∈ range (NP c), A p * OVC c d q p = ∑ j ∈ range (NP c), A j * (ip (χ (DO c + j))) (χ (DO d + q)) -/ exact rsum_congr fun p hp => by rw [OVC, if_pos ⟨hp, hq⟩, OV_eq]
theorem gram (hc : c < 10) (A : ℕ → ℝ) : ip (onM c A) (onM c A) ≤ ∑ a ∈ range (NE c), A a * A a := by
  refine gram_le ip (psd_congr (h.2.2.2.2.2.2.2.2.2.2.1 c hc) fun a _ b _ => ?_) A
  --> a : ℕ;  x✝¹ : a < NE c;  b : ℕ;  x✝ : b < NE c
  --> ⊢ (if a = b then 1 else 0) - ∑ q ∈ range (NP c), EC c b q * EO c a q = (if a = b then 1 else 0) - (ip (md c a)) (md c b)
  congr 1; rw [md.eq_1 c b, onP, lin_r]; /-> ⊢ ∑ q ∈ range (NP c), EC c b q * EO c a q = ∑ j ∈ range (NP c), EC c b j * (ip (md c a)) (χ (DO c + j)) -/ exact rsum_congr fun q hq => by rw [EO, ovc _ hq]; /-> q : ℕ;  hq : q < NP c  ⊢ EC c b q * (ip (onP c (EC c a))) (χ (DO c + q)) = EC c b q * (ip (md c a)) (χ (DO c + q)) -/ rfl
theorem gb1 (hb : b < NBL) (hc : c < 10) (hd : d ≤ c) (hy : y < NX d) : GB1 b c x d y = QF b (hF b c x) (hF b d y) := by
  rw [hF, lin_l]; refine rsum_congr fun j hj => ?_
  --> j : ℕ;  hj : j < QN b c
  --> ⊢ RM (QO b c + j) x * GM d y (QO b c + j) = RM (QO b c + j) x * ((QF b) (rowF (QO b c + j))) (hF b d y)
  obtain ⟨r1, r2, r3⟩ := h.row hb hc hj
  --> r1 : QO b c + j < NR;  r2 : RB (QO b c + j) = b;  r3 : PC (RP (QO b c + j)) = c
  generalize QO b c + j = r at *
  --> r : ℕ;  r1 : r < NR;  r2 : RB r = b;  r3 : PC (RP r) = c
  --> ⊢ RM r x * GM d y r = RM r x * ((QF b) (rowF r)) (hF b d y)
  simp only [GM, r2, r3, hy, hd, and_self, if_true]
  --> ⊢ RM r x * ∑ x ∈ range (QN b d), RM (QO b d + x) y * GS0 r d x = RM r x * ((QF b) (rowF r)) (hF b d y)
  rw [hF, lin_r]; congr 1; refine rsum_congr fun k hk => ?_
  --> k : ℕ;  hk : k < QN b d
  --> ⊢ RM (QO b d + k) y * GS0 r d k = RM (QO b d + k) y * ((QF b) (rowF r)) (rowF (QO b d + k))
  obtain ⟨s1, s2, s3⟩ := h.row hb (hd.trans_lt hc) hk
  --> s1 : QO b d + k < NR;  s2 : RB (QO b d + k) = b;  s3 : PC (RP (QO b d + k)) = d
  simp only [GS0, r2, hk, if_true]
  --> ⊢ RM (QO b d + k) y * ∑ x ∈ range (BN b), BQ b x * (W1T b (RI r 0) (RI (QO b d + k) 0) 0 x * W1T b (RI r 1) (RI (QO b d + k) 1) 1 x * W1T b (RI r 2) (RI (QO b d + k) 2) 2 x) = …
  generalize QO b d + k = s at *
  --> s : ℕ;  s1 : s < NR;  s2 : RB s = b;  s3 : PC (RP s) = d
  --> ⊢ RM s y * ∑ x ∈ range (BN b), BQ b x * (W1T b (RI r 0) (RI s 0) 0 x * W1T b (RI r 1) (RI s 1) 1 x * W1T b (RI r 2) (RI s 2) 2 x) = RM s y * ((QF b) (rowF r)) (rowF s)
  obtain ⟨_, a1, a2, _⟩ := h.2.2.2.2.2.2.2.1 r r1
  --> left✝ : Ex (PX (RP r)) < BA (RB r);  a1 : BB (RB r) < SE (RB r) (PS (RP r))
  --> a2 : ∀ d < 3, RI r d < WN (RB r) ∧ WS (RB r) (RI r d) = PS (RP r) ∧ WL (RB r) (RI r d) = PL (RP r) d
  --> right✝ : ∀ i < PL (RP r) 0 + 1, ∀ j < PL (RP r) 1 + 1, ∀ k < PL (RP r) 2 + 1, RL r + TI i j k < NP (PC (RP r)) ∧ PS (DO (PC (RP r)) + (RL r + TI i j k)) = PS (RP r) ∧ PL (DO (PC (RP r)) + (RL r + TI i j k)) 0 = i ∧ PL (DO (PC (RP r)) + (RL r + TI i j k)) 1 = j ∧ PL (DO (PC (RP r)) + (RL r + TI i j k)) 2 = k
  obtain ⟨_, b1, b2, _⟩ := h.2.2.2.2.2.2.2.1 s s1
  --> left✝ : Ex (PX (RP s)) < BA (RB s);  b1 : BB (RB s) < SE (RB s) (PS (RP s))
  --> b2 : ∀ d < 3, RI s d < WN (RB s) ∧ WS (RB s) (RI s d) = PS (RP s) ∧ WL (RB s) (RI s d) = PL (RP s) d
  --> right✝ : ∀ i < PL (RP s) 0 + 1, ∀ j < PL (RP s) 1 + 1, ∀ k < PL (RP s) 2 + 1, RL s + TI i j k < NP (PC (RP s)) ∧ PS (DO (PC (RP s)) + (RL s + TI i j k)) = PS (RP s) ∧ PL (DO (PC (RP s)) + (RL s + TI i j k)) 0 = i ∧ PL (DO (PC (RP s)) + (RL s + TI i j k)) 1 = j ∧ PL (DO (PC (RP s)) + (RL s + TI i j k)) 2 = k
  rw [r2] at a1 a2; rw [s2] at b1 b2
  --> a1 : BB b < SE b (PS (RP r))
  --> a2 : ∀ d < 3, RI r d < WN b ∧ WS b (RI r d) = PS (RP r) ∧ WL b (RI r d) = PL (RP r) d
  --> b1 : BB b < SE b (PS (RP s))
  --> b2 : ∀ d < 3, RI s d < WN b ∧ WS b (RI s d) = PS (RP s) ∧ WL b (RI s d) = PL (RP s) d
  rw [rowF, rowF, r2, s2, QF_src a1 b1]; congr 1; refine rsum_congr fun i hi => ?_
  --> i : ℕ;  hi : i < BN b
  --> ⊢ BQ b i * (W1T b (RI r 0) (RI s 0) 0 i * W1T b (RI r 1) (RI s 1) 1 i * W1T b (RI r 2) (RI s 2) 2 i) = BQ b i * ∏ k, Tri (SE b (PS (RP r))) ((pos (PC (RP r))).ofLp k) (PL (RP r) ↑k) (SE b (PS (RP s))) ((pos (PC (RP s))).ofLp k) (PL (RP s) ↑k) (BE b i - BB b - BB b) (Cen (BC b) ↑k)
  simp [W1T, W1, a2, b2, hi, Fin.prod_univ_three, PC]
theorem gamT (w) (hc : c < 10) (hd : d ≤ c) (hx : x < NX c) (hy : y < NX d) :
    GamT w c x d y = ∑ b ∈ range NBL, EW w b * QF b (hF b c x) (hF b d y) := by
  rw [GamT, if_pos ⟨hd, hx, hy⟩]; /-> ⊢ ∑ b ∈ range NBL, EW w b * GB1 b c x d y = ∑ b ∈ range NBL, EW w b * ((QF b) (hF b c x)) (hF b d y) -/ exact rsum_congr fun b hb => by rw [h.gb1 hb hc hd hy]
include ho in
theorem conv (hc : c < 10) (hx : x < NX c) (z : Space) : ∑ b ∈ range NBL, ip (feat b z) (hF b c x) = (gF c x).f z := by
  simp only [gF, onP, Fn.sum_f, Fn.smul_f]
  --> ⊢ ∑ b ∈ range NBL, (ip (feat b z)) (hF b c x) = ∑ i ∈ range (NP c), GC c x i * (χ (DO c + i)).f z
  rw [rsum_congr (n := NP c) fun p hp => by rw [GC, if_pos ⟨hx, hp⟩]]
  --> ⊢ … = ∑ i ∈ range (NP c), (∑ b ∈ range NBL, ∑ j ∈ range (QN b c), RM (QO b c + j) x * CV i (QO b c + j)) * (χ (DO c + i)).f z
  simp only [sum_mul]; rw [sum_comm]; refine rsum_congr fun b hb => ?_
  --> b : ℕ;  hb : b < NBL
  --> ⊢ (ip (feat b z)) (hF b c x) = ∑ x_1 ∈ range (NP c), ∑ i ∈ range (QN b c), RM (QO b c + i) x * CV x_1 (QO b c + i) * (χ (DO c + x_1)).f z
  rw [sum_comm, hF, lin_r]; refine rsum_congr fun j hj => ?_
  --> j : ℕ;  hj : j < QN b c
  --> ⊢ RM (QO b c + j) x * (ip (feat b z)) (rowF (QO b c + j)) = ∑ x_1 ∈ range (NP c), RM (QO b c + j) x * CV x_1 (QO b c + j) * (χ (DO c + x_1)).f z
  obtain ⟨r1, r2, r3⟩ := h.row hb hc hj
  --> r1 : QO b c + j < NR;  r2 : RB (QO b c + j) = b;  r3 : PC (RP (QO b c + j)) = c
  generalize QO b c + j = r at *
  --> r : ℕ;  r1 : r < NR;  r2 : RB r = b;  r3 : PC (RP r) = c
  --> ⊢ RM r x * (ip (feat b z)) (rowF r) = ∑ x_1 ∈ range (NP c), RM r x * CV x_1 r * (χ (DO c + x_1)).f z
  obtain ⟨a0, a1, _, a3⟩ := h.2.2.2.2.2.2.2.1 r r1
  --> a0 : Ex (PX (RP r)) < BA (RB r);  a1 : BB (RB r) < SE (RB r) (PS (RP r))
  --> left✝ : ∀ d < 3, RI r d < WN (RB r) ∧ WS (RB r) (RI r d) = PS (RP r) ∧ WL (RB r) (RI r d) = PL (RP r) d
  --> a3 : ∀ i < PL (RP r) 0 + 1, ∀ j < PL (RP r) 1 + 1, ∀ k < PL (RP r) 2 + 1, RL r + TI i j k < NP (PC (RP r)) ∧ PS (DO (PC (RP r)) + (RL r + TI i j k)) = PS (RP r) ∧ PL (DO (PC (RP r)) + (RL r + TI i j k)) 0 = i ∧ PL (DO (PC (RP r)) + (RL r + TI i j k)) 1 = j ∧ PL (DO (PC (RP r)) + (RL r + TI i j k)) 2 = k
  rw [r2] at a0 a1; rw [r3] at a3
  --> a0 : Ex (PX (RP r)) < BA b;  a1 : BB b < SE b (PS (RP r))
  --> a3 : ∀ i < PL (RP r) 0 + 1, ∀ j < PL (RP r) 1 + 1, ∀ k < PL (RP r) 2 + 1, RL r + TI i j k < NP c ∧ PS (DO c + (RL r + TI i j k)) = PS (RP r) ∧ PL (DO c + (RL r + TI i j k)) 0 = i ∧ PL (DO c + (RL r + TI i j k)) 1 = j ∧ PL (DO c + (RL r + TI i j k)) 2 = k
  have ha := ho.BA_pos hb
  --> ha : 0 < BA b
  simp only [mul_assoc, ← mul_sum]; congr 1
  --> ⊢ (ip (feat b z)) (rowF r) = ∑ i ∈ range (NP c), CV i r * (χ (DO c + i)).f z
  have ee : SE b (PS (RP r)) * BA b / (SE b (PS (RP r)) + BA b) = Ex (SX (PS (RP r))) := by
    have := sub_pos.2 a0; have := add_pos ((BB_nn b).trans_lt a1) ha
    --> this✝ : 0 < BA b - Ex (PX (RP r));  this : 0 < SE b (PS (RP r)) + BA b
    rw [div_eq_iff this.ne', SE]; unfold PX at *; field_simp; /-> a0 : Ex (SX (PS (RP r))) < BA b;  this✝ : 0 < BA b - Ex (SX (PS (RP r)))  ⊢ BA b * Ex (SX (PS (RP r))) = Ex (SX (PS (RP r))) * (Ex (SX (PS (RP r))) + (BA b - Ex (SX (PS (RP r))))) -/ ring
  rw [rowF, r2, feat_src ha a1]
  --> ⊢ ∫ (z_1 : Space), gs (BA b) z z_1 * gto (SE b (PS (RP r))) (pos (PC (RP r))) (fun k => PL (RP r) ↑k) z_1 = …
  simp only [← gs_gto, gto_eq_prod, ← prod_mul_distrib]
  --> ⊢ ∫ (z_1 : Space), ∏ x, line (BA b) (z.ofLp x) 0 (z_1.ofLp x) * line (SE b (PS (RP r))) ((pos (PC (RP r))).ofLp x) (PL (RP r) ↑x) (z_1.ofLp x) = …
  rw [HermiteGaussian.integral_prod_coord fun k t => line (BA b) (z k) 0 t * line (SE b (PS (RP r))) (pos (PC (RP r)) k) (PL (RP r) k) t]
  --> ⊢ ∏ k, ∫ (x : ℝ), line (BA b) (z.ofLp k) 0 x * line (SE b (PS (RP r))) ((pos (PC (RP r))).ofLp k) (PL (RP r) ↑k) x = …
  simp only [conv1 ha ((BB_nn b).trans_lt a1), ee, Fin.prod_univ_three, CV, r2, Fin.val_zero, Fin.val_one, Fin.val_two]
  conv_rhs => simp only [sum_mul]
  rw [mul_assoc, sum_mul, sum_comm]; refine rsum_congr fun i hi => ?_
  --> i : ℕ;  hi : i < PL (RP r) 0 + 1  ⊢ (long)
  rw [sum_mul, mul_sum, sum_comm]; refine rsum_congr fun j hj => ?_
  --> hj✝ : j✝ < QN b c;  hj : j < PL (RP r) 1 + 1  ⊢ (long)
  rw [mul_sum, mul_sum, sum_comm]; refine rsum_congr fun k hk => ?_
  --> k : ℕ;  hk : k < PL (RP r) 2 + 1  ⊢ (long)
  obtain ⟨k1, k2, k3, k4, k5⟩ := a3 i hi j hj k hk
  --> k1 : RL r + TI i j k < NP c;  k2 : PS (DO c + (RL r + TI i j k)) = PS (RP r)
  --> k3 : PL (DO c + (RL r + TI i j k)) 0 = i;  k4 : PL (DO c + (RL r + TI i j k)) 1 = j
  --> k5 : PL (DO c + (RL r + TI i j k)) 2 = k  ⊢ (long)
  simp only [ite_mul, zero_mul, sum_ite_eq, mem_range, k1, if_true, χ_f, gto_eq_prod, Fin.prod_univ_three, PX, PC, k2, k3, k4, k5, Fin.val_zero, Fin.val_one, Fin.val_two]
  ring
theorem g5 (hc : c < 10) (hx : x < NX c) (hi : i < NH c) {a} (ha : a < NE c) : G5 c x i a = ip (md c a) (mulF (gF c x) (md c i)) := by
  rw [G5, if_pos ⟨hx, hi, ha⟩, md.eq_1 c a, onP, lin_l]; refine rsum_congr fun p hp => ?_
  --> p : ℕ;  hp : p < NP c
  --> ⊢ EC c a p * G4 c x i p = EC c a p * (ip (χ (DO c + p))) ((mulF (gF c x)) (md c i))
  rw [G4, if_pos ⟨hx, hi, hp⟩, ← ip_mul, gF, onP]; congr 1
  --> ⊢ ∑ q ∈ range (NP c), GC c x q * G3 c i (PRD c p q) = (ip ((mulF (χ (DO c + p))) (∑ p ∈ range (NP c), GC c x p • χ (DO c + p)))) (md c i)
  simp only [map_sum, map_smul, LinearMap.sum_apply, LinearMap.smul_apply, smul_eq_mul]; refine rsum_congr fun q hq => ?_
  --> q : ℕ;  hq : q < NP c
  --> ⊢ GC c x q * G3 c i (PRD c p q) = GC c x q * (ip ((mulF (χ (DO c + p))) (χ (DO c + q)))) (md c i)
  have J := (h.2.2.2.2.1 c hc p hp q hq).1
  --> J : PRD c p q < NJ c
  rw [← h.prd hc hp hq, G3, if_pos ⟨hi, J⟩, md, onP, lin_r]; congr 1
  --> ⊢ (∑ q_1 ∈ range (NP c), if Par (JO c + PRD c p q) = Par (DO c + q_1) then EC c i q_1 * OC 0 (JO c + PRD c p q) (DO c + q_1) else 0) = ∑ j ∈ range (NP c), EC c i j * (ip (χ (JO c + PRD c p q))) (χ (DO c + j))
  exact rsum_congr fun s hs => OC0 ((h.dJ hc J).1.trans (h.dP hc hs).1.symm) _
theorem pau : ∑ c ∈ range 10, ∑ x ∈ range (NX c), ∑ i ∈ range (NH c), ip (remP c x i) (remP c x i) ≤ PAU := by
  refine sum_le_sum fun c hc => ?_
  --> c : ℕ;  hc : c ∈ range 10
  --> ⊢ … ≤ ∑ j ∈ range (NJ c), MG c (NH c + 1) j * MW 0 c (NH c) (JO c + j) - ∑ x ∈ range (NX c), ∑ i ∈ range (NH c), ∑ a ∈ range (NE c), G5 c x i a * G5 c x i a
  have hc := mem_range.1 hc
  --> hc : c < 10
  have : ∑ j ∈ range (NJ c), MG c (NH c + 1) j * MW 0 c (NH c) (JO c + j) = ip (bil c (NH c)) (bil c (NH c + 1)) := by
    rw [bil.eq_1 c (_ + 1), lin_r]; refine rsum_congr fun j hj => ?_
    --> j : ℕ;  hj : j < NJ c
    --> ⊢ MG c (NH c + 1) j * MW 0 c (NH c) (JO c + j) = MG c (NH c + 1) j * (ip (bil c (NH c))) (χ (JO c + j))
    rw [bil, lin_l]; congr 1; /-> ⊢ MW 0 c (NH c) (JO c + j) = ∑ j_1 ∈ range (NJ c), MG c (NH c) j_1 * (ip (χ (JO c + j_1))) (χ (JO c + j)) -/ exact rsum_congr fun k hk => OC0 ((h.dJ hc hk).1.trans (h.dJ hc hj).1.symm) _
  rw [this, h.bil_eq hc (NH c) (range (NX c)) (GC c) (GC c) (by simp [YY]), h.bil_eq hc (NH c + 1) (range (NH c)) (EC c) (EC c) (by simp [YY]),
    map_sum ip, LinearMap.sum_apply, ← sum_sub_distrib]
  --> ⊢ … ≤ ∑ x ∈ range (NX c), ((ip ((mulF (onP c (GC c x))) (onP c (GC c x)))) (∑ x ∈ range (NH c), (mulF (onP c (EC c x))) (onP c (EC c x))) - …)
  refine sum_le_sum fun x hx => ?_
  --> x : ℕ;  hx : x ∈ range (NX c)
  --> ⊢ ∑ i ∈ range (NH c), (ip (remP c x i)) (remP c x i) ≤ (ip ((mulF (onP c (GC c x))) (onP c (GC c x)))) (∑ x ∈ range (NH c), (mulF (onP c (EC c x))) (onP c (EC c x))) - ∑ i ∈ range (NH c), ∑ a ∈ range (NE c), G5 c x i a * G5 c x i a
  rw [map_sum, ← sum_sub_distrib]; refine sum_le_sum fun i hi => ?_
  --> i : ℕ;  hi : i ∈ range (NH c)
  --> ⊢ (ip (remP c x i)) (remP c x i) ≤ … ((mulF (onP c (EC c i))) (onP c (EC c i))) - …
  have a : ip (onM c (G5 c x i)) (mulF (gF c x) (md c i)) = ∑ a ∈ range (NE c), G5 c x i a * G5 c x i a := by
    rw [onM, lin_l]; /-> ⊢ ∑ j ∈ range (NE c), G5 c x i j * (ip (md c j)) ((mulF (gF c x)) (md c i)) = … -/ exact rsum_congr fun a ha => by rw [← h.g5 hc (mem_range.1 hx) (mem_range.1 hi) ha]
  have b : ip (mulF (gF c x) (gF c x)) (mulF (md c i) (md c i)) = ip (mulF (gF c x) (md c i)) (mulF (gF c x) (md c i)) := by
    simp only [ip_apply, mulF_f, mul_mul_mul_comm]
  rw [← gF, ← md, b]; simp only [remP, map_sub, LinearMap.sub_apply, ip_comm (mulF _ _) (onM ..), a]
  --> ⊢ (ip ((mulF (gF c x)) (md c i))) ((mulF (gF c x)) (md c i)) - … - (∑ a ∈ range (NE c), G5 c x i a * G5 c x i a - (ip (onM c (G5 c x i))) (onM c (G5 c x i))) ≤ (ip ((mulF (gF c x)) (md c i))) ((mulF (gF c x)) (md c i)) - ∑ a ∈ range (NE c), G5 c x i a * G5 c x i a
  linarith [h.gram hc (G5 c x i)]
theorem ll (hc : c < 10) (hi : i < NH c) (k) : LL c i k = ip (remW c i) (remW c k) := by
  have e {q} (hq : PC q = c ∧ BW < Ex (PX q)) : RW c i q = ip (remW c i) (χw 1 q) := by
    rw [RW, remW, map_sub, LinearMap.sub_apply, lin_l, lin_l]; congr 1
    --> ⊢ MW 1 c i q = ∑ j ∈ range (NJ c), MG c i j * (ip (χw 1 (JO c + j))) (χw 1 q)
    · exact rsum_congr fun j hj => OC1 (h.dJ hc hj) hq _
    --> ⊢ (∑ p ∈ range (NP c), if Par (DO c + p) = Par q then YP c i p * OC 1 (DO c + p) q else 0) = ∑ j ∈ range (NP c), YP c i j * (ip (χw 1 (DO c + j))) (χw 1 q)
    · exact rsum_congr fun j hj => OC1 (h.dP hc hj) hq _
  rw [LL, remW.eq_1 c k, map_sub, lin_r, lin_r]; congr 1
  --> ⊢ ∑ j ∈ range (NJ c), MG c k j * RWJ c i j = ∑ j ∈ range (NJ c), MG c k j * (ip (remW c i)) (χw 1 (JO c + j))
  · exact rsum_congr fun j hj => by rw [RWJ, if_pos ⟨hi, hj⟩, e (h.dJ hc hj)]
  --> ⊢ ∑ p ∈ range (NP c), YP c k p * RWP c i p = ∑ j ∈ range (NP c), YP c k j * (ip (remW c i)) (χw 1 (DO c + j))
  · exact rsum_congr fun j hj => by rw [RWP, if_pos ⟨hi, hj⟩, e (h.dP hc hj)]
theorem remW_eq (hc : c < 10) (i) : mulG BW BW_nn (pos c) (remW c i) = remF c i := by
  simp only [remW, remF, map_sub, map_sum, map_smul]; congr 1
  --> ⊢ ∑ x ∈ range (NJ c), MG c i x • (mulG BW BW_nn (pos c)) (χw 1 (JO c + x)) = bil c i
  · exact rsum_congr fun j hj => by rw [χw_one (h.dJ hc hj)]
  --> ⊢ ∑ x ∈ range (NP c), YP c i x • (mulG BW BW_nn (pos c)) (χw 1 (DO c + x)) = onP c (YP c i)
  · exact rsum_congr fun j hj => by rw [χw_one (h.dP hc hj)]

/-- One cluster's part of the one-body form. -/
theorem local_form (hc : c < 10) (u w : Fn) :
    ∑ a ∈ range (NE c), ∑ b ∈ range (NE c), AB c a b * (ip (md c a) u * ip (md c b) u) +
      ∑ i ∈ range (NH c), ip (remF c i) (u - w) * ip (md c i) u - LamC c * potI (gs (BW + BW) (pos c)) w w ≤
    ∑ x ∈ range (NX c), ∑ i ∈ range (NH c), (ip (md c i) u * ip (mulF (gF c x) (fF c x i)) u - ip (mulF (gF c x) (md c i)) u * ip (fF c x i) u -
      ip (onM c (XF c x i)) u * ip (onM c (XF c x i)) u + 1 / (4 * DEL) * (ip (remP c x i) u * ip (remP c x i) u)) := by
  obtain ⟨hn, hl⟩ := h.1.2.2 c hc
  --> hn : NH c ≤ NE c;  hl : 0 < LamC c
  have hd := h.1.1
  --> hd : 0 < DEL
  obtain ⟨z, hz⟩ : ∃ z : ℕ → ℝ, ∀ a, ip (md c a) u = z a := ⟨_, fun _ => rfl⟩
  have zM (A) : ip (onM c A) u = ∑ a ∈ range (NE c), A a * z a := by simp only [onM, lin_l, hz]
  simp only [hz]
  --> ⊢ ∑ x ∈ range (NE c), ∑ x_1 ∈ range (NE c), AB c x x_1 * (z x * z x_1) + ∑ x ∈ range (NH c), (ip (remF c x)) (u - w) * z x - … ≤ ∑ x ∈ range (NX c), ∑ x_1 ∈ range (NH c), (z x_1 * (ip ((mulF (gF c x)) (fF c x x_1))) u - (ip ((mulF (gF c x)) (md c x_1))) u * (ip (fF c x x_1)) u - (ip (onM c (XF c x x_1))) u * (ip (onM c (XF c x x_1))) u + 1 / (4 * DEL) * ((ip (remP c x x_1)) u * (ip (remP c x x_1)) u))
  have p := piece_ineq BW BW_nn (pos c) (∑ i ∈ range (NH c), z i • remW c i) w (mul_pos two_pos hl)
  --> p : 0 ≤ 2 * (ip ((mulG BW BW_nn (pos c)) (∑ i ∈ range (NH c), z i • remW c i))) w + (ip (∑ i ∈ range (NH c), z i • remW c i)) (∑ i ∈ range (NH c), z i • remW c i) / (2 * LamC c) + 2 * LamC c * potI (gs (BW + BW) (pos c)) w w
  rw [BF_quad, map_sum (mulG ..)] at p; simp only [map_smul (mulG ..), h.remW_eq hc, lin_l] at p
  --> p : 0 ≤ 2 * ∑ j ∈ range (NH c), z j * (ip (remF c j)) w + quad (NH c) (fun i j => (ip (remW c i)) (remW c j)) z / (2 * LamC c) + …
  have e1 : ∑ a ∈ range (NE c), ∑ b ∈ range (NE c), AB c a b * (z a * z b) = ∑ i ∈ range (NH c), z i * ip (onM c (YF c i)) u -
      quad (NH c) (fun i j => ip (remW c i) (remW c j)) z / (2 * LamC c) / 2 -
      ∑ x ∈ range (NX c), ∑ k ∈ range (NH c), ip (onM c fun a => XW c a x k) u * ip (onM c (XF c x k)) u := by
    simp only [AB, sub_mul (ite ..), sum_sub_distrib]; congr 1
    --> ⊢ ∑ x ∈ range (NE c), ∑ x_1 ∈ range (NE c), (if x < NH c then YF c x x_1 - if x_1 < NH c then LL c x x_1 / (4 * LamC c) else 0 else 0) * (z x * z x_1) = …
    · simp only [ite_mul, zero_mul, sum_ite_irrel, sum_const_zero, sum_lt_ite hn, sub_mul, sum_sub_distrib, zM, quad, sum_div, mul_sum]
      --> ⊢ ∑ x ∈ range (NH c), ∑ x_1 ∈ range (NE c), YF c x x_1 * (z x * z x_1) - ∑ x ∈ range (NH c), ∑ a ∈ range (NH c), LL c x a / (4 * LamC c) * (z x * z a) = ∑ x ∈ range (NH c), ∑ i ∈ range (NE c), z x * (YF c x i * z i) - ∑ x ∈ range (NH c), ∑ i ∈ range (NH c), z x * (ip (remW c x)) (remW c i) * z i / (2 * LamC c) / 2
      congr 1 <;> refine rsum_congr fun i hi => rsum_congr fun _ _ => ?_
      --> i : ℕ;  hi : i < NH c;  x✝ : x✝¹ < NE c  ⊢ YF c i x✝¹ * (z i * z x✝¹) = z i * (YF c i x✝¹ * z x✝¹)
      · ring
      --> i : ℕ;  hi : i < NH c;  x✝ : x✝¹ < NH c
      --> ⊢ LL c i x✝¹ / (4 * LamC c) * (z i * z x✝¹) = z i * (ip (remW c i)) (remW c x✝¹) * z x✝¹ / (2 * LamC c) / 2
      · rw [h.ll hc hi]; /-> ⊢ (ip (remW c i)) (remW c x✝¹) / (4 * LamC c) * (z i * z x✝¹) = … -/ ring
    --> ⊢ ∑ x ∈ range (NE c), ∑ x_1 ∈ range (NE c), (∑ x_2 ∈ range (NX c), ∑ k ∈ range (NH c), XW c x x_2 k * XF c x_2 k x_1) * (z x * z x_1) = …
    · simp only [zM, sum_mul_sum, ← sum_product' (range (NX c))]; simp only [sum_mul, sum_comm (t := range (NX c) ×ˢ range (NH c))]
      --> ⊢ ∑ y ∈ range (NX c) ×ˢ range (NH c), ∑ x ∈ range (NE c), ∑ x_1 ∈ range (NE c), XW c x y.1 y.2 * XF c y.1 y.2 x_1 * (z x * z x_1) = ∑ x ∈ range (NX c) ×ˢ range (NH c), ∑ i ∈ range (NE c), ∑ j ∈ range (NE c), XW c i x.1 x.2 * z i * (XF c x.1 x.2 j * z j)
      exact sum_congr rfl fun _ _ => sum_congr rfl fun _ _ => sum_congr rfl fun _ _ => by ring
  have e2 : ∑ x ∈ range (NX c), ∑ i ∈ range (NH c), z i * ip (mulF (gF c x) (fF c x i)) u =
      ∑ i ∈ range (NH c), (z i * ip (onM c (YF c i)) u + ip (remF c i) (u - w) * z i + z i * ip (remF c i) w) := by
    rw [sum_comm]; refine rsum_congr fun i hi => ?_
    --> i : ℕ;  hi : i < NH c  ⊢ ∑ x ∈ range (NX c), … = … + z i * (ip (remF c i)) w
    have : bil c i = ∑ x ∈ range (NX c), mulF (gF c x) (fF c x i) :=
      (h.bil_eq hc i _ (GC c) (XP c · i) (fun _ _ => by rw [YY, if_pos hi])).trans (rsum_congr fun x hx => by rw [fF_eq hx hi]; /-> x : ℕ;  hx : x < NX c  ⊢ (mulF (onP c (GC c x))) (onP c (XP c x i)) = (mulF (gF c x)) (onP c (XP c x i)) -/ rfl)
    rw [show onM c (YF c i) = onP c (YP c i) from sum_comp2 .., ← mul_sum]
    --> ⊢ z i * ∑ i_1 ∈ range (NX c), (ip ((mulF (gF c i_1)) (fF c i_1 i))) u = z i * (ip (onP c (YP c i))) u + (ip (remF c i)) (u - w) * z i + z i * (ip (remF c i)) w
    simp only [remF, this, map_sub, LinearMap.sub_apply, map_sum, LinearMap.sum_apply]; /-> ⊢ … = z i * (ip (onP c (YP c i))) u + (∑ i_1 ∈ range (NX c), (ip ((mulF (gF c i_1)) (fF c i_1 i))) u - (ip (onP c (YP c i))) u - (∑ d ∈ range (NX c), (ip ((mulF (gF c d)) (fF c d i))) w - (ip (onP c (YP c i))) w)) * z i + z i * (∑ d ∈ range (NX c), (ip ((mulF (gF c d)) (fF c d i))) w - (ip (onP c (YP c i))) w) -/ ring
  have e3 (x) : ∑ i ∈ range (NH c), (ip (mulF (gF c x) (md c i)) u * ip (fF c x i) u + ip (onM c (XF c x i)) u * ip (onM c (XF c x i)) u -
      1 / (4 * DEL) * (ip (remP c x i) u * ip (remP c x i) u)) ≤ ∑ k ∈ range (NH c), ip (onM c fun a => XW c a x k) u * ip (onM c (XF c x k)) u := by
    have a (i) : ip (fF c x i) u = ∑ k ∈ range (NH c), XR c x i k * ip (onM c (XF c x k)) u := by
      rw [fF_rot, lin_l]
    have b (k) : ip (onM c fun a => XW c a x k) u = ip (onM c (XF c x k)) u + ∑ i ∈ range (NH c), XR c x i k * (DEL * ip (fF c x i) u + ip (onM c (G5 c x i)) u) := by
      simp only [fF, zM, XW, add_mul (XF ..), sum_add_distrib]; congr 1
      --> ⊢ ∑ x_1 ∈ range (NE c), (∑ i ∈ range (NH c), XR c x i k * (DEL * XX c x i x_1 + G5 c x i x_1)) * z x_1 = ∑ x_1 ∈ range (NH c), XR c x x_1 k * (DEL * ∑ a ∈ range (NE c), XX c x x_1 a * z a + ∑ a ∈ range (NE c), G5 c x x_1 a * z a)
      simp only [sum_mul, mul_sum, ← sum_add_distrib]; rw [sum_comm]; /-> ⊢ ∑ y ∈ range (NH c), ∑ x_1 ∈ range (NE c), XR c x y k * (DEL * XX c x y x_1 + G5 c x y x_1) * z x_1 = ∑ x_1 ∈ range (NH c), ∑ i ∈ range (NE c), XR c x x_1 k * (DEL * (XX c x x_1 i * z i) + G5 c x x_1 i * z i) -/ exact sum_congr rfl fun _ _ => sum_congr rfl fun _ _ => by ring
    refine le_trans (b := ∑ i ∈ range (NH c), (ip (onM c (XF c x i)) u * ip (onM c (XF c x i)) u + ip (fF c x i) u * (DEL * ip (fF c x i) u + ip (onM c (G5 c x i)) u)))
      (sum_le_sum fun i _ => ?_) (le_of_eq ?_)
    --> i : ℕ;  x✝ : i ∈ range (NH c)
    --> ⊢ … - … ≤ (ip (onM c (XF c x i))) u * (ip (onM c (XF c x i))) u + (ip (fF c x i)) u * (DEL * (ip (fF c x i)) u + (ip (onM c (G5 c x i))) u)
    · rw [← sub_nonneg]
      --> ⊢ 0 ≤ … - ((ip ((mulF (gF c x)) (md c i))) u * (ip (fF c x i)) u + (ip (onM c (XF c x i))) u * (ip (onM c (XF c x i))) u - 1 / (4 * DEL) * ((ip (remP c x i)) u * (ip (remP c x i)) u))
      refine (div_nonneg (sq_nonneg (2 * DEL * ip (fF c x i) u - ip (remP c x i) u)) (by positivity : 0 ≤ 4 * DEL)).trans_eq ?_
      --> ⊢ (2 * DEL * (ip (fF c x i)) u - (ip (remP c x i)) u) ^ 2 / (4 * DEL) = …
      simp only [remP, map_sub, LinearMap.sub_apply]; field_simp; /-> ⊢ (2 * DEL * (ip (fF c x i)) u - ((ip ((mulF (gF c x)) (md c i))) u - (ip (onM c (G5 c x i))) u)) ^ 2 = DEL * 4 * ((ip (onM c (XF c x i))) u ^ 2 + …) - (DEL * 4 * ((ip (fF c x i)) u * (ip ((mulF (gF c x)) (md c i))) u + (ip (onM c (XF c x i))) u ^ 2) - ((ip ((mulF (gF c x)) (md c i))) u - (ip (onM c (G5 c x i))) u) ^ 2) -/ ring
    --> ⊢ ∑ i ∈ range (NH c), (… + (ip (fF c x i)) u * (DEL * (ip (fF c x i)) u + (ip (onM c (G5 c x i))) u)) = …
    · simp only [b, add_mul, sum_add_distrib, sum_mul]; congr 1
      --> ⊢ ∑ x_1 ∈ range (NH c), (ip (fF c x x_1)) u * (DEL * (ip (fF c x x_1)) u + (ip (onM c (G5 c x x_1))) u) = ∑ x_1 ∈ range (NH c), ∑ i ∈ range (NH c), XR c x i x_1 * … * (ip (onM c (XF c x x_1))) u
      rw [sum_comm]; refine sum_congr rfl fun i _ => ?_
      --> i : ℕ;  x✝ : i ∈ range (NH c)
      --> ⊢ (ip (fF c x i)) u * … = ∑ x_1 ∈ range (NH c), XR c x i x_1 * (DEL * (ip (fF c x i)) u + (ip (onM c (G5 c x i))) u) * (ip (onM c (XF c x x_1))) u
      nth_rw 1 [a]; rw [sum_mul]; /-> ⊢ ∑ i_1 ∈ range (NH c), XR c x i i_1 * (ip (onM c (XF c x i_1))) u * … = … -/ exact sum_congr rfl fun _ _ => by ring
  have e4 := sum_le_sum (s := range (NX c)) fun x _ => e3 x
  --> e4 : ∑ i ∈ range (NX c), ∑ i_1 ∈ range (NH c), ((ip ((mulF (gF c i)) (md c i_1))) u * (ip (fF c i i_1)) u + (ip (onM c (XF c i i_1))) u * (ip (onM c (XF c i i_1))) u - 1 / (4 * DEL) * ((ip (remP c i i_1)) u * (ip (remP c i i_1)) u)) ≤ ∑ i ∈ range (NX c), ∑ k ∈ range (NH c), (ip (onM c fun a => XW c a i k)) u * (ip (onM c (XF c i k))) u
  simp only [sum_add_distrib, sum_sub_distrib] at e2 e4 ⊢
  --> e2 : … = ∑ x ∈ range (NH c), z x * (ip (onM c (YF c x))) u + ∑ x ∈ range (NH c), (ip (remF c x)) (u - w) * z x + ∑ x ∈ range (NH c), z x * (ip (remF c x)) w
  --> e4 : ∑ x ∈ range (NX c), ∑ x_1 ∈ range (NH c), (ip ((mulF (gF c x)) (md c x_1))) u * (ip (fF c x x_1)) u + ∑ x ∈ range (NX c), ∑ x_1 ∈ range (NH c), (ip (onM c (XF c x x_1))) u * (ip (onM c (XF c x x_1))) u - ∑ x ∈ range (NX c), ∑ x_1 ∈ range (NH c), 1 / (4 * DEL) * ((ip (remP c x x_1)) u * (ip (remP c x x_1)) u) ≤ …
  --> ⊢ … ≤ ∑ x ∈ range (NX c), ∑ x_1 ∈ range (NH c), … - ∑ x ∈ range (NX c), ∑ x_1 ∈ range (NH c), … - ∑ x ∈ range (NX c), ∑ x_1 ∈ range (NH c), … + ∑ x ∈ range (NX c), ∑ x_1 ∈ range (NH c), …
  linarith

theorem hh (hc : c < 10) (hd : d ≤ c) (hi : i < NH c) (hj : j < NH d) : HH c d i j = ∑ x ∈ range (NX c), ∑ y ∈ range (NX d),
    (∑ b ∈ range NBL, EW 0 b * QF b (hF b c x) (hF b d y)) * ip (fF c x i) (fF d y j) := by
  rw [HH, if_pos ⟨hd, hi, hj⟩]; refine rsum_congr fun x hx => ?_
  --> x : ℕ;  hx : x < NX c  ⊢ ∑ q ∈ range (NP d), T1 c d j x q * T2 c d i x q = …
  rw [rsum_congr (n := NX d) fun y hy => by rw [← h.gamT 0 hc hd hx hy, fF_eq hy hj, onP], ← lin_r, sum_comp2, lin_r]
  --> ⊢ … = ∑ j_1 ∈ range (NP d), (∑ a ∈ range (NX d), GamT 0 c x d a * XP d a j j_1) * (ip (fF c x i)) (χ (DO d + j_1))
  exact rsum_congr fun q hq => by rw [T1, T2, if_pos ⟨hd, hj, hx, hq⟩, if_pos ⟨hd, hi, hx, hq⟩, ovc _ hq, fF_eq hx hi]

include ho in
/-- The repulsion of the smeared charges lies above a one-body form. -/
theorem bound {N} (S : St N) {W : Config N → ℝ} (hW : Weight W)
    (le : ∀ᵐ x : Config N, ∑ i, ∑ j ∈ Iio i, ∑ b ∈ range NBL, kerB b (x i) (x j) - ∑ i, ∑ c ∈ range 10, uAt c (x i) + HART ≤ W x) :
    ∃ q Q, S.Tot q Q ∧ Q - PAU / (2 * DEL) ≤ S.mean W ∧ ∀ u w : Fn,
      ∑ c ∈ range 10, (∑ a ∈ range (NE c), ∑ b ∈ range (NE c), AB c a b * (ip (md c a) u * ip (md c b) u) +
        ∑ i ∈ range (NH c), ip (remF c i) (u - w) * ip (md c i) u - LamC c * potI (gs (BW + BW) (pos c)) w w) -
      1 / 2 * ∑ c ∈ range 10, ∑ d ∈ range (c + 1), (if d = c then 1 else 2) *
        ∑ i ∈ range (NH c), ∑ j ∈ range (NH d), HH c d i j * (ip (md c i) u * ip (md d j) u) ≤ q u := by
  let I := (range 10).sigma fun c => range (NX c)
  have mI {p} (hp : p ∈ I) : p.1 < 10 ∧ p.2 < NX p.1 := by simpa [I] using hp
  let G (b) (p q : Σ _ : ℕ, ℕ) := QF b (hF b p.1 p.2) (hF b q.1 q.2)
  have sy (b u v) : QF b u v = QF b v u := potI_comm ..
  have key := S.gtype I (fun p => gF p.1 p.2) (fun p => ∑ b ∈ range NBL, QF b (fB b) (hF b p.1 p.2)) (fun p q => ∑ b ∈ range NBL, G b p q)
    (fun p q => ∑ b ∈ range NBL, EW 0 b * G b p q) (fun p q => ∑ b ∈ range NBL, EW 1 b * G b p q) (range NBL) G Eta
    (fun b hb => ⟨fun _ _ => sy .., fun n c x => by
      --> b : ℕ;  hb : b ∈ range NBL;  n : ℕ;  c : Fin n → ℝ;  x : Fin n → (_ : ℕ) × ℕ
      --> ⊢ 0 ≤ ∑ i, ∑ j, c i * G b (x i) (x j) * c j
      have := ho.QF_nn (mem_range.1 hb) (∑ i, c i • hF b (x i).1 (x i).2)
      --> this : 0 ≤ ((QF b) (∑ i, c i • hF b (x i).fst (x i).snd)) (∑ i, c i • hF b (x i).fst (x i).snd)
      rw [lin_l] at this; simp only [lin_r, mul_sum] at this
      --> this : 0 ≤ ∑ x_1, ∑ i, c x_1 * (c i * ((QF b) (hF b (x x_1).fst (x x_1).snd)) (hF b (x i).fst (x i).snd))
      exact this.trans_eq (sum_congr rfl fun _ _ => sum_congr rfl fun _ _ => by ring)⟩)
    (fun b hb => h.1.2.1 b (mem_range.1 hb)) (fun _ _ => rfl) (fun _ _ => rfl) (fun _ _ => rfl) (fun v => ?_) hW
    (le.mono fun x le y => (ho.onsager I (fun b p => hF b p.1 p.2) x y).trans (add_le_add (add_le_add le
      (sum_congr rfl fun p hp => by simp only [h.conv ho (mI hp).1 (mI hp).2]).le) le_rfl))
    (fun p => NH p.1) (fun p => md p.1) (fun p => fF p.1 p.2) (fun p k => onM p.1 (XF p.1 p.2 k)) (fun p => XR p.1 p.2)
    (fun _ _ => fF_rot ..) fun p hp => ?_
  rotate_left
  --> v : (_ : ℕ) × ℕ → Fock
  --> ⊢ ∑ b ∈ I, ∑ c ∈ I, (∑ b_1 ∈ range NBL, EW 1 b_1 * G b_1 b c) * inner ℝ (v b) (v c) ≤ ∑ b ∈ I, inner ℝ (v b) (v b)
  · have ix {p} (hp : p ∈ I) := h.2.2.2.2.2.2.2.2.1 p.1 (mI hp).1 p.2 (mI hp).2
    --> ix : ∀ {p : (_ : ℕ) × ℕ}, p ∈ I → XO p.fst + p.snd < NXT ∧ XA (XO p.fst + p.snd) = p.fst ∧ XB (XO p.fst + p.snd) = p.snd
    have pk : PosKernel fun p q : I => (if p.1 = q.1 then 1 else 0) - ∑ b ∈ range NBL, EW 1 b * G b p q :=
      ⟨fun p q => by simp only [G, eq_comm (a := p.1), sy _ (hF _ p.1.1 p.1.2)], fun n c x => by
        --> n : ℕ;  c : Fin n → ℝ;  x : Fin n → ↥I
        --> ⊢ 0 ≤ ∑ i, ∑ j, c i * ((if ↑(x i) = ↑(x j) then 1 else 0) - ∑ b ∈ range NBL, EW 1 b * G b ↑(x i) ↑(x j)) * c j
        refine (psd_reindex h.2.2.2.2.2.2.2.2.2.1 univ (fun i => XO (x i).1.1 + (x i).1.2) (fun i _ => (ix (x i).2).1) c).trans_eq
          (sum_congr rfl fun i _ => sum_congr rfl fun j _ => ?_)
        --> i : Fin n;  x✝¹ : i ∈ univ;  j : Fin n;  x✝ : j ∈ univ
        --> ⊢ c i * ((if XO (↑(x i)).fst + (↑(x i)).snd = XO (↑(x j)).fst + (↑(x j)).snd then 1 else 0) - Gam 1 (XA (XO (↑(x i)).fst + (↑(x i)).snd)) (XB (XO (↑(x i)).fst + (↑(x i)).snd)) (XA (XO (↑(x j)).fst + (↑(x j)).snd)) (XB (XO (↑(x j)).fst + (↑(x j)).snd))) * c j = …
        obtain ⟨p, hp⟩ := x i; obtain ⟨q, hq⟩ := x j
        --> p : (_ : ℕ) × ℕ;  hp : p ∈ I;  q : (_ : ℕ) × ℕ;  hq : q ∈ I
        --> ⊢ c i * ((if XO (↑⟨p, hp⟩).fst + (↑⟨p, hp⟩).snd = XO (↑⟨q, hq⟩).fst + (↑⟨q, hq⟩).snd then 1 else 0) - Gam 1 (XA (XO (↑⟨p, hp⟩).fst + (↑⟨p, hp⟩).snd)) (XB (XO (↑⟨p, hp⟩).fst + (↑⟨p, hp⟩).snd)) (XA (XO (↑⟨q, hq⟩).fst + (↑⟨q, hq⟩).snd)) (XB (XO (↑⟨q, hq⟩).fst + (↑⟨q, hq⟩).snd))) * c j = c i * ((if ↑⟨p, hp⟩ = ↑⟨q, hq⟩ then 1 else 0) - ∑ b ∈ range NBL, EW 1 b * G b ↑⟨p, hp⟩ ↑⟨q, hq⟩) * c j
        dsimp only; congr 3
        --> ⊢ (if XO p.fst + p.snd = XO q.fst + q.snd then 1 else 0) = if p = q then 1 else 0
        · refine if_congr ⟨fun e => ?_, fun e => by rw [e]⟩ rfl rfl
          --> e : XO p.fst + p.snd = XO q.fst + q.snd  ⊢ p = q
          have a := ix hp; have b := ix hq; rw [e] at a
          --> a : XO q.fst + q.snd < NXT ∧ XA (XO q.fst + q.snd) = p.fst ∧ XB (XO q.fst + q.snd) = p.snd
          --> b : XO q.fst + q.snd < NXT ∧ XA (XO q.fst + q.snd) = q.fst ∧ XB (XO q.fst + q.snd) = q.snd
          exact Sigma.ext (by omega) (heq_of_eq (by omega))
        --> ⊢ Gam 1 (XA (XO p.fst + p.snd)) (XB (XO p.fst + p.snd)) (XA (XO q.fst + q.snd)) (XB (XO q.fst + q.snd)) = ∑ b ∈ range NBL, EW 1 b * G b p q
        · rw [(ix hp).2.1, (ix hp).2.2, (ix hq).2.1, (ix hq).2.2, Gam]
          --> ⊢ (if q.fst ≤ p.fst then GamT 1 p.fst p.snd q.fst q.snd else GamT 1 q.fst q.snd p.fst p.snd) = ∑ b ∈ range NBL, EW 1 b * G b p q
          split_ifs with l
          --> l : q.fst ≤ p.fst  ⊢ GamT 1 p.fst p.snd q.fst q.snd = ∑ b ∈ range NBL, EW 1 b * G b p q
          · exact h.gamT 1 (mI hp).1 l (mI hp).2 (mI hq).2
          --> l : ¬q.fst ≤ p.fst  ⊢ GamT 1 q.fst q.snd p.fst p.snd = ∑ b ∈ range NBL, EW 1 b * G b p q
          · rw [h.gamT 1 (mI hq).1 (by omega) (mI hq).2 (mI hp).2]; /-> ⊢ ∑ b ∈ range NBL, EW 1 b * ((QF b) (hF b q.fst q.snd)) (hF b p.fst p.snd) = ∑ b ∈ range NBL, EW 1 b * G b p q -/ simp only [G, sy _ (hF _ p.1 p.2)]⟩
    have := (pk.mul (pk_inner fun p : I => v p)).total univ
    --> this : 0 ≤ ∑ b, ∑ c, ((if ↑b = ↑c then 1 else 0) - ∑ b_1 ∈ range NBL, EW 1 b_1 * G b_1 ↑b ↑c) * inner ℝ (v ↑b) (v ↑c)
    rw [← sub_nonneg, ← sum_sub_distrib, ← sum_coe_sort I]
    --> ⊢ 0 ≤ ∑ i, (inner ℝ (v ↑i) (v ↑i) - ∑ c ∈ I, (∑ b ∈ range NBL, EW 1 b * G b (↑i) c) * inner ℝ (v ↑i) (v c))
    refine this.trans_eq (sum_congr rfl fun p _ => ?_)
    --> p : ↥I;  x✝ : p ∈ univ
    --> ⊢ ∑ c, ((if ↑p = ↑c then 1 else 0) - ∑ b ∈ range NBL, EW 1 b * G b ↑p ↑c) * inner ℝ (v ↑p) (v ↑c) = inner ℝ (v ↑p) (v ↑p) - ∑ c ∈ I, (∑ b ∈ range NBL, EW 1 b * G b (↑p) c) * inner ℝ (v ↑p) (v c)
    rw [sum_coe_sort I fun q => ((if p.1 = q then 1 else 0) - ∑ b ∈ range NBL, EW 1 b * G b p q) * inner ℝ (v p) (v q)]
    --> ⊢ ∑ i ∈ I, ((if ↑p = i then 1 else 0) - ∑ b ∈ range NBL, EW 1 b * G b (↑p) i) * inner ℝ (v ↑p) (v i) = …
    simp only [sub_mul, sum_sub_distrib, ite_mul, one_mul, zero_mul, sum_ite_eq, p.2, if_true]
  --> p : (_ : ℕ) × ℕ;  hp : p ∈ I
  --> ⊢ ∑ k ∈ range (NH p.fst), (ip (∑ i ∈ range (NH p.fst), XR p.fst p.snd i k • md p.fst i)) (∑ i ∈ range (NH p.fst), XR p.fst p.snd i k • md p.fst i) ≤ 1
  · refine le_trans (sum_le_sum fun k _ => ?_) (h.2.2.2.2.2.2.2.2.2.2.2.1 p.1 (mI hp).1 p.2 (mI hp).2)
    --> k : ℕ;  x✝ : k ∈ range (NH p.fst)
    --> ⊢ … ≤ ∑ i ∈ range (NH p.fst), XR p.fst p.snd i k * XR p.fst p.snd i k
    have hn := (h.1.2.2 p.1 (mI hp).1).1
    --> hn : NH p.fst ≤ NE p.fst
    have := h.gram (mI hp).1 fun i => if i < NH p.1 then XR p.1 p.2 i k else 0
    --> this : (ip (onM p.fst fun i => if i < NH p.fst then XR p.fst p.snd i k else 0)) (onM p.fst fun i => if i < NH p.fst then XR p.fst p.snd i k else 0) ≤ ∑ a ∈ range (NE p.fst), (if a < NH p.fst then XR p.fst p.snd a k else 0) * if a < NH p.fst then XR p.fst p.snd a k else 0
    rw [show onM p.1 (fun i => if i < NH p.1 then XR p.1 p.2 i k else 0) = ∑ i ∈ range (NH p.1), XR p.1 p.2 i k • md p.1 i by
      simpa [onM] using sum_window (lo := 0) (by simpa using hn) fun _ i => XR p.1 p.2 i k • md p.1 i] at this
    --> this : (ip (∑ i ∈ range (NH p.fst), XR p.fst p.snd i k • md p.fst i)) (∑ i ∈ range (NH p.fst), XR p.fst p.snd i k • md p.fst i) ≤ …
    refine this.trans_eq ?_
    --> ⊢ (∑ a ∈ range (NE p.fst), (if a < NH p.fst then XR p.fst p.snd a k else 0) * if a < NH p.fst then XR p.fst p.snd a k else 0) = …
    rw [← sum_lt_ite hn]; /-> ⊢ … = ∑ a ∈ range (NE p.fst), if a < NH p.fst then XR p.fst p.snd a k * XR p.fst p.snd a k else 0 -/ exact sum_congr rfl fun _ _ => by split_ifs <;> simp
  have T := ((St.Tot.sum I fun p => .sum (range (NH p.1)) fun i => (((S.tot_γ (md p.1 i) (mulF (gF p.1 p.2) (fF p.1 p.2 i))).sub
    (S.tot_γ (mulF (gF p.1 p.2) (md p.1 i)) (fF p.1 p.2 i))).sub (S.tot_γ (onM p.1 (XF p.1 p.2 i)) (onM p.1 (XF p.1 p.2 i)))).add
    ((S.tot_γ (remP p.1 p.2 i) (remP p.1 p.2 i)).mul (1 / (4 * DEL))))).sub ((St.Tot.sum I fun p => .sum I fun q =>
      (St.Tot.sum (range (NH p.1)) fun i => .sum (range (NH q.1)) fun j => (S.tot_γ (md p.1 i) (md q.1 j)).mul
        (ip (fF p.1 p.2 i) (fF q.1 q.2 j))).mul (∑ b ∈ range NBL, EW 0 b * G b p q)).mul (1 / 2))
  refine ⟨_, _, T, ?_, fun u w => sub_le_sub ?_ (le_of_eq ?_)⟩
  · have a : ∑ p ∈ I, ∑ i ∈ range (NH p.1), S.γ (remP p.1 p.2 i) (remP p.1 p.2 i) ≤ 2 * PAU := by
      refine (sum_le_sum fun p _ => sum_le_sum fun i _ => S.γ_le _).trans ?_
      --> ⊢ ∑ i ∈ I, ∑ i_1 ∈ range (NH i.fst), 2 * (ip (remP i.fst i.snd i_1)) (remP i.fst i.snd i_1) ≤ 2 * PAU
      simp only [← mul_sum, I, sum_sigma]; /-> ⊢ 2 * ∑ x ∈ range 10, ∑ x_1 ∈ range (NX x), ∑ x_2 ∈ range (NH x), (ip (remP x x_1 x_2)) (remP x x_1 x_2) ≤ 2 * PAU -/ linarith [h.pau]
    have hd := h.1.1
    --> hd : 0 < DEL  ⊢ (long)
    have b := mul_le_mul_of_nonneg_left a (by positivity : 0 ≤ 1 / (4 * DEL))
    --> b : 1 / (4 * DEL) * ∑ p ∈ I, ∑ i ∈ range (NH p.fst), S.γ (remP p.fst p.snd i) (remP p.fst p.snd i) ≤ 1 / (4 * DEL) * (2 * PAU)
    --> ⊢ (long)
    rw [show 1 / (4 * DEL) * (2 * PAU) = PAU / (2 * DEL) by ring] at b
    --> b : … ≤ PAU / (2 * DEL)  ⊢ (long)
    simp only [sum_add_distrib, ← mul_sum]; linarith
  --> u w : Fn
  --> ⊢ … ≤ ∑ a ∈ I, ∑ a_1 ∈ range (NH a.fst), ((ip (md a.fst a_1)) u * (ip ((mulF (gF a.fst a.snd)) (fF a.fst a.snd a_1))) u - (ip ((mulF (gF a.fst a.snd)) (md a.fst a_1))) u * (ip (fF a.fst a.snd a_1)) u - (ip (onM a.fst (XF a.fst a.snd a_1))) u * (ip (onM a.fst (XF a.fst a.snd a_1))) u + 1 / (4 * DEL) * ((ip (remP a.fst a.snd a_1)) u * (ip (remP a.fst a.snd a_1)) u))
  · rw [sum_sigma]; exact sum_le_sum fun c hc => h.local_form (mem_range.1 hc) u w
  --> u w : Fn
  --> ⊢ 1 / 2 * ∑ a ∈ I, ∑ a_1 ∈ I, (∑ b ∈ range NBL, EW 0 b * G b a a_1) * ∑ a_2 ∈ range (NH a.fst), ∑ a_3 ∈ range (NH a_1.fst), (ip (fF a.fst a.snd a_2)) (fF a_1.fst a_1.snd a_3) * ((ip (md a.fst a_2)) u * (ip (md a_1.fst a_3)) u) = …
  · congr 1
    --> ⊢ ∑ a ∈ I, ∑ a_1 ∈ I, (∑ b ∈ range NBL, EW 0 b * G b a a_1) * ∑ a_2 ∈ range (NH a.fst), ∑ a_3 ∈ range (NH a_1.fst), (ip (fF a.fst a.snd a_2)) (fF a_1.fst a_1.snd a_3) * ((ip (md a.fst a_2)) u * (ip (md a_1.fst a_3)) u) = ∑ c ∈ range 10, ∑ d ∈ range (c + 1), (if d = c then 1 else 2) * ∑ i ∈ range (NH c), ∑ j ∈ range (NH d), HH c d i j * ((ip (md c i)) u * (ip (md d j)) u)
    simp only [I, sum_sigma, G]
    --> ⊢ ∑ x ∈ range 10, ∑ x_1 ∈ range (NX x), ∑ x_2 ∈ range 10, ∑ x_3 ∈ range (NX x_2), (∑ x_4 ∈ range NBL, EW 0 x_4 * ((QF x_4) (hF x_4 x x_1)) (hF x_4 x_2 x_3)) * ∑ x_4 ∈ range (NH x), ∑ x_5 ∈ range (NH x_2), (ip (fF x x_1 x_4)) (fF x_2 x_3 x_5) * ((ip (md x x_4)) u * (ip (md x_2 x_5)) u) = …
    rw [sum_congr rfl fun c _ => sum_comm, sum_tri]
    --> ⊢ ∑ i ∈ range 10, ∑ j ∈ range (i + 1), (if j = i then 1 else 2) * ∑ x ∈ range (NX i), ∑ x_1 ∈ range (NX j), (∑ x_2 ∈ range NBL, EW 0 x_2 * ((QF x_2) (hF x_2 i x)) (hF x_2 j x_1)) * ∑ x_2 ∈ range (NH i), ∑ x_3 ∈ range (NH j), (ip (fF i x x_2)) (fF j x_1 x_3) * ((ip (md i x_2)) u * (ip (md j x_3)) u) = …
    · refine rsum_congr fun c hc => rsum_congr fun d hd => ?_
      --> c : ℕ;  hc : c < 10;  d : ℕ;  hd : d < c + 1
      --> ⊢ (if d = c then 1 else 2) * ∑ x ∈ range (NX c), ∑ x_1 ∈ range (NX d), (∑ x_2 ∈ range NBL, EW 0 x_2 * ((QF x_2) (hF x_2 c x)) (hF x_2 d x_1)) * ∑ x_2 ∈ range (NH c), ∑ x_3 ∈ range (NH d), (ip (fF c x x_2)) (fF d x_1 x_3) * ((ip (md c x_2)) u * (ip (md d x_3)) u) = …
      congr 1
      --> ⊢ ∑ x ∈ range (NX c), ∑ x_1 ∈ range (NX d), (∑ x_2 ∈ range NBL, EW 0 x_2 * ((QF x_2) (hF x_2 c x)) (hF x_2 d x_1)) * ∑ x_2 ∈ range (NH c), ∑ x_3 ∈ range (NH d), (ip (fF c x x_2)) (fF d x_1 x_3) * ((ip (md c x_2)) u * (ip (md d x_3)) u) = ∑ i ∈ range (NH c), ∑ j ∈ range (NH d), HH c d i j * ((ip (md c i)) u * (ip (md d j)) u)
      rw [rsum_congr (n := NH c) fun i hi => rsum_congr (n := NH d) fun j hj => by rw [h.hh hc (Nat.lt_succ_iff.1 hd) hi hj]]
      --> ⊢ … = ∑ i ∈ range (NH c), ∑ i_1 ∈ range (NH d), (∑ x ∈ range (NX c), ∑ y ∈ range (NX d), (∑ b ∈ range NBL, EW 0 b * ((QF b) (hF b c x)) (hF b d y)) * (ip (fF c x i)) (fF d y i_1)) * ((ip (md c i)) u * (ip (md d i_1)) u)
      generalize hE : (fun x y => ∑ b ∈ range NBL, EW 0 b * QF b (hF b c x) (hF b d y)) = E
      --> E : ℕ → ℕ → ℝ;  hE : (fun x y => ∑ b ∈ range NBL, EW 0 b * ((QF b) (hF b c x)) (hF b d y)) = E
      simp only [fun x y => congrFun₂ hE x y, ← sum_product' (range (NX c))]
      --> ⊢ ∑ x ∈ range (NX c) ×ˢ range (NX d), E x.1 x.2 * ∑ x_1 ∈ range (NH c), ∑ x_2 ∈ range (NH d), (ip (fF c x.1 x_1)) (fF d x.2 x_2) * ((ip (md c x_1)) u * (ip (md d x_2)) u) = ∑ x ∈ range (NH c), ∑ x_1 ∈ range (NH d), (∑ x_2 ∈ range (NX c) ×ˢ range (NX d), E x_2.1 x_2.2 * (ip (fF c x_2.1 x)) (fF d x_2.2 x_1)) * ((ip (md c x)) u * (ip (md d x_1)) u)
      simp only [sum_mul, mul_sum, sum_comm (t := range (NX c) ×ˢ range (NX d)), mul_assoc]
    · intro c d
      --> c d : ℕ  ⊢ (long)
      rw [sum_comm]; refine sum_congr rfl fun x _ => sum_congr rfl fun y _ => ?_
      --> x : ℕ;  x✝¹ : x ∈ range (NX d);  y : ℕ;  x✝ : y ∈ range (NX c)
      --> ⊢ (∑ x_1 ∈ range NBL, EW 0 x_1 * ((QF x_1) (hF x_1 c y)) (hF x_1 d x)) * ∑ x_1 ∈ range (NH c), ∑ x_2 ∈ range (NH d), (ip (fF c y x_1)) (fF d x x_2) * ((ip (md c x_1)) u * (ip (md d x_2)) u) = (∑ x_1 ∈ range NBL, EW 0 x_1 * ((QF x_1) (hF x_1 d x)) (hF x_1 c y)) * ∑ x_1 ∈ range (NH d), ∑ x_2 ∈ range (NH c), (ip (fF d x x_1)) (fF c y x_2) * ((ip (md d x_1)) u * (ip (md c x_2)) u)
      congr 1
      --> ⊢ ∑ x_1 ∈ range NBL, … = ∑ x_1 ∈ range NBL, …
      · exact sum_congr rfl fun _ _ => by rw [sy]
      --> ⊢ ∑ x_1 ∈ range (NH c), ∑ x_2 ∈ range (NH d), (ip (fF c y x_1)) (fF d x x_2) * ((ip (md c x_1)) u * (ip (md d x_2)) u) = ∑ x_1 ∈ range (NH d), ∑ x_2 ∈ range (NH c), (ip (fF d x x_1)) (fF c y x_2) * ((ip (md d x_1)) u * (ip (md c x_2)) u)
      · rw [sum_comm]; /-> ⊢ ∑ y_1 ∈ range (NH d), ∑ x_1 ∈ range (NH c), (ip (fF c y x_1)) (fF d x y_1) * ((ip (md c x_1)) u * (ip (md d y_1)) u) = … -/ exact sum_congr rfl fun _ _ => sum_congr rfl fun _ _ => by rw [ip_comm (fF ..)]; /-> x✝² : x✝³ ∈ range (NH d);  x✝ : x✝¹ ∈ range (NH c)  ⊢ (ip (fF d x x✝³)) (fF c y x✝¹) * ((ip (md c x✝¹)) u * (ip (md d x✝³)) u) = (ip (fF d x x✝³)) (fF c y x✝¹) * ((ip (md d x✝³)) u * (ip (md c x✝¹)) u) -/ ring
end Clus.Facts
end
end

-- Module Core
section
noncomputable section
open QM Finset QM.Fock

def tens (f g : Fn) (x : Config 2) : ℝ := f.f (x 0) * g.f (x 1)
@[fun_prop] theorem tens_rapid (f g : Fn) : Rapid (tens f g) := by
  have := Trial.prod (u := fun i : Fin 2 => (![f, g] i).f) fun i => Fn.trial _
  --> this : Trial fun x => ∏ i, (![f, g] i).f (x i)
  simp only [Fin.prod_univ_two] at this
  --> this : Trial fun x => (![f, g] 0).f (x 0) * (![f, g] 1).f (x 1)
  exact this.rapid
theorem tens_ip (f g f' g' : Fn) : ∫ x, tens f g x * tens f' g' x = ip f f' * ip g g' := by
  rw [(integral_two_particles (by fun_prop)).1, ip_apply, ip_apply, ← integral_mul_const]
  --> ⊢ ∫ (y : Space) (z : Space), tens f g ![y, z] * tens f' g' ![y, z] = ∫ (a : Space), f.f a * f'.f a * ∫ (x : Space), g.f x * g'.f x
  congr 1; ext y; rw [← integral_const_mul]; congr 1; ext z; simp [tens]; /-> y z : Space  ⊢ f.f y * g.f z * (f'.f y * g'.f z) = f.f y * f'.f y * (g.f z * g'.f z) -/ ring
def PR : Submodule ℝ (Config 2 → ℝ) := Submodule.span ℝ (Set.range fun p : Fn × Fn => tens p.1 p.2)
def AP (Ξ : Config 2 → ℝ) : Prop := Rapid Ξ ∧ ∃ F, Converges F Ξ ∧ ∀ n, F n ∈ PR
theorem AP.add {a b} (h : AP a) (g : AP b) : AP fun x => a x + b x := by
  obtain ⟨r, F, c, m⟩ := h; obtain ⟨r', F', c', m'⟩ := g
  --> r : Rapid a;  F : ℕ → Config 2 → ℝ;  c : Converges F a;  m : ∀ (n : ℕ), F n ∈ PR;  r' : Rapid b
  --> F' : ℕ → Config 2 → ℝ;  c' : Converges F' b;  m' : ∀ (n : ℕ), F' n ∈ PR
  exact ⟨r.add r', _, c.add c', fun n => PR.add_mem (m n) (m' n)⟩
theorem AP.mul {a} (h : AP a) (t : ℝ) : AP fun x => t * a x := by
  obtain ⟨r, F, c, m⟩ := h
  --> r : Rapid a;  F : ℕ → Config 2 → ℝ;  c : Converges F a;  m : ∀ (n : ℕ), F n ∈ PR
  exact ⟨r.const_mul t, _, c.const_mul t, fun n => PR.smul_mem t (m n)⟩
theorem AP.tens (f g : Fn) : AP (tens f g) :=
  ⟨tens_rapid f g, _, (tens_rapid f g).converges, fun _ => Submodule.subset_span ⟨(f, g), rfl⟩⟩
theorem AP.sum {ι : Type*} (s : Finset ι) {a : ι → Config 2 → ℝ} (h : ∀ i ∈ s, AP (a i)) : AP fun x => ∑ i ∈ s, a i x := by
  classical
  induction s using Finset.induction with
  --> h : ∀ i ∈ ∅, AP (a i)  ⊢ AP fun x => ∑ i ∈ ∅, a i x
  | empty => simpa using (AP.tens 0 0).mul 0
  | insert k s hk ih =>
    --> k : ι;  hk : k ∉ s;  ih : (∀ i ∈ s, AP (a i)) → AP fun x => ∑ i ∈ s, a i x
    --> h : ∀ i ∈ insert k s, AP (a i)  ⊢ AP fun x => ∑ i ∈ insert k s, a i x
    rw [forall_mem_insert] at h
    --> h : AP (a k) ∧ ∀ x ∈ s, AP (a x)
    simpa only [sum_insert hk] using h.1.add (ih h.2)

def gk (b d : ℝ) (A : Space) (x : Config 2) : ℝ := gs b A (x 0) * gs b A (x 1) * gs d (x 0) (x 1)
theorem gs_le {a : ℝ} (h : 0 ≤ a) (A x) : gs a A x ≤ 1 := Real.exp_le_one_iff.2 (by nlinarith [sq_nonneg ‖x - A‖])
theorem gk_slow {b d : ℝ} (hb : 0 ≤ b) (hd : 0 ≤ d) (A) : Slow (gk b d A) :=
  Slow.of_bounded (by unfold gk gs; fun_prop) 1 fun x => by
    --> ⊢ |gk b d A x| ≤ 1
    rw [gk, abs_of_pos (mul_pos (mul_pos (gs_pos ..) (gs_pos ..)) (gs_pos ..))]
    --> ⊢ gs b A (x 0) * gs b A (x 1) * gs d (x 0) (x 1) ≤ 1
    exact mul_le_one₀ (mul_le_one₀ (gs_le hb ..) (gs_pos ..).le (gs_le hb ..)) (gs_pos ..).le (gs_le hd ..)

theorem PR_mul {p q : Space → ℝ} (hp : Tempered p) (hq : Tempered q) {F} (h : F ∈ PR) :
    (fun x : Config 2 => p (x 0) * q (x 1) * F x) ∈ PR := by
  induction h using Submodule.span_induction with
  | mem x h =>
    --> x : Config 2 → ℝ;  h : x ∈ Set.range fun p => tens p.1 p.2
    --> ⊢ (fun x_1 => p (x_1 0) * q (x_1 1) * x x_1) ∈ PR
    obtain ⟨⟨f, g⟩, rfl⟩ := h
    --> f g : Fn  ⊢ (fun x => p (x 0) * q (x 1) * (fun p => tens p.1 p.2) (f, g) x) ∈ PR
    refine Submodule.subset_span ⟨(Fn.of fun y => p y * f.f y, Fn.of fun y => q y * g.f y), ?_⟩
    --> ⊢ (fun p => tens p.1 p.2) (Fn.of fun y => p y * f.f y, Fn.of fun y => q y * g.f y) = fun x => …
    ext x; simp only [tens, Fn.of_f (f.trial.tempered_mul hp), Fn.of_f (g.trial.tempered_mul hq)]; /-> x : Config 2  ⊢ p (x 0) * f.f (x 0) * (q (x 1) * g.f (x 1)) = p (x 0) * q (x 1) * (f.f (x 0) * g.f (x 1)) -/ ring
  --> ⊢ (fun x => p (x 0) * q (x 1) * 0 x) ∈ PR
  | zero => convert PR.zero_mem using 1; ext; /-> x✝ : Config 2  ⊢ p (x✝ 0) * q (x✝ 1) * 0 x✝ = 0 x✝ -/ simp
  --> x y : Config 2 → ℝ;  hx✝ : x ∈ Submodule.span ℝ (Set.range fun p => tens p.1 p.2)
  --> hy✝ : y ∈ Submodule.span ℝ (Set.range fun p => tens p.1 p.2)
  --> a : (fun x_1 => p (x_1 0) * q (x_1 1) * x x_1) ∈ PR;  b : (fun x => p (x 0) * q (x 1) * y x) ∈ PR
  --> ⊢ (fun x_1 => p (x_1 0) * q (x_1 1) * (x + y) x_1) ∈ PR
  | add x y _ _ a b => convert PR.add_mem a b using 1; ext; /-> x✝ : Config 2  ⊢ p (x✝ 0) * q (x✝ 1) * (x + y) x✝ = ((fun x_1 => p (x_1 0) * q (x_1 1) * x x_1) + fun x => p (x 0) * q (x 1) * y x) x✝ -/ simp [mul_add]
  --> c : ℝ;  x : Config 2 → ℝ;  hx✝ : x ∈ Submodule.span ℝ (Set.range fun p => tens p.1 p.2)
  --> a : (fun x_1 => p (x_1 0) * q (x_1 1) * x x_1) ∈ PR
  --> ⊢ (fun x_1 => p (x_1 0) * q (x_1 1) * (c • x) x_1) ∈ PR
  | smul c x _ a => convert PR.smul_mem c a using 1; ext; simp; /-> x✝ : Config 2  ⊢ p (x✝ 0) * q (x✝ 1) * (c * x x✝) = c * (p (x✝ 0) * q (x✝ 1) * x x✝) -/ ring

theorem AP_gk {b d : ℝ} (hb : 0 ≤ b) (hd : 0 ≤ d) (A) (φ : Fn) : AP fun x => gk b d A x * tens φ φ x := by
  have := gk_slow hb hd A
  --> this : Slow (gk b d A)
  let s (x : Config 2) := ∑ k, 2 * d * ((x 0 k - A k) * (x 1 k - A k))
  let w (x : Config 2) := gs (b + d) A (x 0) * gs (b + d) A (x 1)
  refine ⟨by fun_prop, fun n x => (∑ m ∈ range n, s x ^ m / m.factorial) * (w x * tens φ φ x), ⟨fun n => ?_, fun k => ?_, .of_forall fun x => ?_⟩, fun n => ?_⟩
  --> n : ℕ  ⊢ Measurable fun x => (∑ m ∈ range n, s x ^ m / ↑m.factorial) * (w x * tens φ φ x)
  · refine Measurable.mul (by fun_prop) (Measurable.mul (by simp only [w, gs]; fun_prop) (tens_rapid φ φ).measurable)
  --> k : ℕ
  --> ⊢ ∃ C, ∀ (n : ℕ) (x : Config 2), (1 + ‖x‖) ^ k * |(∑ m ∈ range n, s x ^ m / ↑m.factorial) * (w x * tens φ φ x)| ≤ C
  · obtain ⟨C, hC⟩ := (tens_rapid φ φ).decay k
    --> C : ℝ;  hC : ∀ (x : Config 2), (1 + ‖x‖) ^ k * |tens φ φ x| ≤ C
    refine ⟨C, fun n x => le_trans (mul_le_mul_of_nonneg_left ?_ (by positivity)) (hC x)⟩
    --> n : ℕ;  x : Config 2  ⊢ |(∑ m ∈ range n, s x ^ m / ↑m.factorial) * (w x * tens φ φ x)| ≤ |tens φ φ x|
    rw [← mul_assoc, abs_mul, abs_mul, abs_of_pos (show 0 < w x from mul_pos (gs_pos ..) (gs_pos ..))]
    --> ⊢ |∑ m ∈ range n, s x ^ m / ↑m.factorial| * w x * |tens φ φ x| ≤ |tens φ φ x|
    refine mul_le_of_le_one_left (abs_nonneg _) ?_
    --> ⊢ |∑ m ∈ range n, s x ^ m / ↑m.factorial| * w x ≤ 1
    have a : |∑ m ∈ range n, s x ^ m / m.factorial| ≤ Real.exp |s x| :=
      (abs_sum_le_sum_abs ..).trans (by simpa [abs_div] using Real.sum_le_exp_of_nonneg (abs_nonneg (s x)) n)
    refine (mul_le_mul_of_nonneg_right a (mul_pos (gs_pos ..) (gs_pos ..)).le).trans ?_
    --> ⊢ Real.exp |s x| * (gs (b + d) A (x 0) * gs (b + d) A (x 1)) ≤ 1
    have b' : |s x| ≤ d * (‖x 0 - A‖ ^ 2 + ‖x 1 - A‖ ^ 2) := by
      have p (k) := mul_nonneg hd (sq_nonneg (x 0 k - A k + (x 1 k - A k)))
      --> p : ∀ (k : Fin 3), 0 ≤ d * ((x 0).ofLp k - A.ofLp k + ((x 1).ofLp k - A.ofLp k)) ^ 2
      have q (k) := mul_nonneg hd (sq_nonneg (x 0 k - A k - (x 1 k - A k)))
      --> q : ∀ (k : Fin 3), 0 ≤ d * ((x 0).ofLp k - A.ofLp k - ((x 1).ofLp k - A.ofLp k)) ^ 2
      simp only [s, Fin.sum_univ_three, nsq, abs_le]
      constructor <;> linarith [p 0, p 1, p 2, q 0, q 1, q 2]
    simp only [gs, ← Real.exp_add, Real.exp_le_one_iff]
    --> ⊢ |s x| + (-(b + d) * ‖x 0 - A‖ ^ 2 + -(b + d) * ‖x 1 - A‖ ^ 2) ≤ 0
    nlinarith [mul_nonneg hb (sq_nonneg ‖x 0 - A‖), mul_nonneg hb (sq_nonneg ‖x 1 - A‖)]
  --> x : Config 2
  --> ⊢ Filter.Tendsto (fun x_1 => (∑ m ∈ range x_1, s x ^ m / ↑m.factorial) * (w x * tens φ φ x)) Filter.atTop (nhds (gk b d A x * tens φ φ x))
  · have h := (NormedSpace.expSeries_div_hasSum_exp (s x)).tendsto_sum_nat.mul_const (w x * tens φ φ x)
    --> h : Filter.Tendsto (fun x_1 => (∑ i ∈ range x_1, s x ^ i / ↑i.factorial) * (w x * tens φ φ x)) Filter.atTop (nhds (NormedSpace.exp (s x) * (w x * tens φ φ x)))
    convert h using 2
    --> ⊢ gk b d A x * tens φ φ x = NormedSpace.exp (s x) * (w x * tens φ φ x)
    rw [← Real.exp_eq_exp_ℝ, ← mul_assoc]; congr 1
    --> ⊢ gk b d A x = Real.exp (s x) * w x
    simp only [gk, w, s, gs, ← Real.exp_add, nsq, Fin.sum_univ_three]; congr 1; ring
  --> n : ℕ  ⊢ (fun n x => (∑ m ∈ range n, s x ^ m / ↑m.factorial) * (w x * tens φ φ x)) n ∈ PR
  · have (m : ℕ) : (fun x => s x ^ m * (w x * tens φ φ x)) ∈ PR := by
      induction m with
      | zero =>
        --> ⊢ (fun x => s x ^ 0 * (w x * tens φ φ x)) ∈ PR
        have t := gs_tempered (add_nonneg hb hd) A
        --> t : Tempered (gs (b + d) A)
        simpa using PR_mul t t (Submodule.subset_span ⟨(φ, φ), rfl⟩)
      | succ m ih =>
        --> ih : (fun x => s x ^ m * (w x * tens φ φ x)) ∈ PR
        --> ⊢ (fun x => s x ^ (m + 1) * (w x * tens φ φ x)) ∈ PR
        have t (k) : Tempered fun y : Space => y k - A k := (Tempered.id.coord k).sub (.const _)
        convert PR.sum_mem (t := univ) fun k _ => PR.smul_mem (2 * d) (PR_mul (t k) (t k) ih) using 1
        --> ⊢ … = ∑ i, (2 * d) • fun x => ((x 0).ofLp i - A.ofLp i) * ((x 1).ofLp i - A.ofLp i) * (s x ^ m * (w x * tens φ φ x))
        ext x; simp [pow_succ, s, Fin.sum_univ_three]; /-> x : Config 2  ⊢ (long) -/ ring
    convert PR.sum_mem (t := range n) fun m _ => PR.smul_mem (m.factorial : ℝ)⁻¹ (this m) using 1
    --> ⊢ … = ∑ i ∈ range n, (↑i.factorial)⁻¹ • fun x => s x ^ i * (w x * tens φ φ x)
    ext x; simp only [sum_mul, Finset.sum_apply, Pi.smul_apply, smul_eq_mul]
    --> x : Config 2
    --> ⊢ ∑ i ∈ range n, s x ^ i / ↑i.factorial * (w x * tens φ φ x) = ∑ x_1 ∈ range n, (↑x_1.factorial)⁻¹ * (s x ^ x_1 * (w x * tens φ φ x))
    exact sum_congr rfl fun _ _ => by ring

theorem St.qcond {N : ℕ} (S : St N) (I : Finset (Fn × Fn)) (c : Fn × Fn → ℝ) (φ : Fn) (hφ : ip φ φ ≤ 1) :
    S.γs 0 (∑ a ∈ I, (c a * ip a.2 φ) • a.1) (∑ a ∈ I, (c a * ip a.2 φ) • a.1) +
    S.γs 1 (∑ a ∈ I, (c a * ip a.1 φ) • a.2) (∑ a ∈ I, (c a * ip a.1 φ) • a.2) ≤
    ∑ a ∈ I, ∑ b ∈ I, c a * (ip a.1 b.1 * ip a.2 b.2) * c b +
    ∑ a ∈ I, ∑ b ∈ I, c a * c b * spinRdm₂ S.up S.ψ 0 1 a.1.f a.2.f b.1.f b.2.f := by
  have k (g : Fn × Fn → Fn) : PosKernel fun a b => ip (g a) (g b) - ip (g a) φ * ip (g b) φ :=
    ((pk_ip fun a => g a - ip (g a) φ • φ).add ((posKernel_rank_one fun a => ip (g a) φ).const_mul (sub_nonneg.2 hφ))).congr
      fun a b => by simp [ip_comm φ (g b)]; /-> g : Fn × Fn → Fn;  a b : Fn × Fn  ⊢ (ip (g a)) (g b) - (ip (g b)) φ * (ip (g a)) φ - (ip (g a)) φ * ((ip (g b)) φ - (ip (g b)) φ * (ip φ) φ) + (1 - (ip φ) φ) * ((ip (g a)) φ * (ip (g b)) φ) = (ip (g a)) (g b) - (ip (g a)) φ * (ip (g b)) φ -/ ring
  have h1 := ((k (·.2)).mul (pk_inner fun a : Fn × Fn => destroy 0 a.1.f S.Ψ)).sum_nonneg I c id
  --> h1 : 0 ≤ ∑ i ∈ I, ∑ j ∈ I, c i * (((ip (id i).2) (id j).2 - (ip (id i).2) φ * (ip (id j).2) φ) * inner ℝ ((destroy 0 (id i).1.f) S.Ψ) ((destroy 0 (id j).1.f) S.Ψ)) * c j
  have h2 := ((k (·.1)).mul (pk_inner fun a : Fn × Fn => destroy 1 a.2.f S.Ψ)).sum_nonneg I c id
  --> h2 : 0 ≤ ∑ i ∈ I, ∑ j ∈ I, c i * (((ip (id i).1) (id j).1 - (ip (id i).1) φ * (ip (id j).1) φ) * inner ℝ ((destroy 1 (id i).2.f) S.Ψ) ((destroy 1 (id j).2.f) S.Ψ)) * c j
  have h3 := (pk_inner fun a : Fn × Fn => create 0 a.1.f (create 1 a.2.f S.Ψ)).sum_nonneg I c id
  --> h3 : 0 ≤ ∑ i ∈ I, ∑ j ∈ I, c i * inner ℝ ((create 0 (id i).1.f) ((create 1 (id i).2.f) S.Ψ)) ((create 0 (id j).1.f) ((create 1 (id j).2.f) S.Ψ)) * c j
  rw [← sub_nonneg]
  --> ⊢ 0 ≤ … - (S.γs 0 (∑ a ∈ I, (c a * (ip a.2) φ) • a.1) (∑ a ∈ I, (c a * (ip a.2) φ) • a.1) + S.γs 1 (∑ a ∈ I, (c a * (ip a.1) φ) • a.2) (∑ a ∈ I, (c a * (ip a.1) φ) • a.2))
  refine (add_nonneg (add_nonneg h1 h2) h3).trans_eq ?_
  simp only [St.γs, destroy_lc]
  rw [sum_inner, sum_inner]
  simp only [inner_sum, ← sum_add_distrib, ← sum_sub_distrib, id]
  refine sum_congr rfl fun a _ => sum_congr rfl fun b _ => ?_
  --> a : Fn × Fn;  x✝¹ : a ∈ I;  b : Fn × Fn;  x✝ : b ∈ I  ⊢ (long)
  rw [← inner_destroy₂ 0 1 S.pauli S.rapid a.1.rapid a.2.rapid b.1.rapid b.2.rapid, ← St.Ψ, inner_cc, inner_cc,
    destroy_create _ _ _ b.1.rapid a.2.rapid, destroy_create _ _ _ a.1.rapid b.2.rapid]
  simp only [zero_ne_one, if_false, if_true, zero_smul, zero_sub, inner_neg_neg, inner_cc, S.Ψ_norm, real_inner_smul_left, real_inner_smul_right]
  rw [real_inner_comm (destroy 1 a.2.f S.Ψ), real_inner_comm (destroy 0 a.1.f S.Ψ) (destroy 0 b.1.f S.Ψ),
    real_inner_comm (destroy 1 a.2.f (destroy 0 a.1.f S.Ψ))]
  ring

theorem St.pairs {N : ℕ} (S : St N) (I : Finset (Fn × Fn)) (c : Fn × Fn → ℝ) (φ : Fn) (hφ : ip φ φ ≤ 1)
    {w : Config 2 → ℝ} (hw : Weight w) {β : ℝ} (hβ : 0 ≤ β)
    (h : ∀ u, Test u → (∫ x, (∑ a ∈ I, c a * tens a.1 a.2 x) * u x) ^ 2 ≤ (∫ x, w x * u x ^ 2) + β * (∫ x, tens φ φ x * u x) ^ 2) :
    ∑ a ∈ I, ∑ b ∈ I, c a * c b * spinRdm₂ S.up S.ψ 0 1 a.1.f a.2.f b.1.f b.2.f ≤
      (∑ i with spin S.up i = 0, ∑ j with spin S.up j = 1 ∧ j ≠ i, S.mean fun x => w ![x i, x j]) + β / 2 * S.γ φ φ := by
  have := lift_pairs (I := I.insertNone) (f := fun a => (a.elim φ (·.1)).f) (g := fun a => (a.elim φ (·.2)).f)
    (M := fun a b => a.elim 0 c * b.elim 0 c - a.elim β 0 * b.elim 1 0) 0 1 S.pauli S.test hw
    (fun _ _ => ⟨Fn.rapid _, Fn.rapid _⟩) fun u hu _ => by
      --> u : (Fin 2 → Space) → ℝ;  hu : Test u;  x✝ : 0 = 1 → Pauli 2 u
      --> ⊢ ∑ a ∈ insertNone I, ∑ b ∈ insertNone I, (a.elim 0 c * b.elim 0 c - a.elim β 0 * b.elim 1 0) * ((∫ (y : Fin 2 → Space), (a.elim φ fun x => x.1).f (y 0) * (a.elim φ fun x => x.2).f (y 1) * u y) * ∫ (y : Fin 2 → Space), (b.elim φ fun x => x.1).f (y 0) * (b.elim φ fun x => x.2).f (y 1) * u y) ≤ ∫ (y : Config 2), w y * u y ^ 2
      have := h u hu
      --> this : (∫ (x : Config 2), (∑ a ∈ I, c a * tens a.1 a.2 x) * u x) ^ 2 ≤ (∫ (x : Config 2), w x * u x ^ 2) + β * (∫ (x : Config 2), tens φ φ x * u x) ^ 2
      simp only [sum_mul, mul_assoc] at this
      --> this : (∫ (x : Config 2), ∑ x_1 ∈ I, c x_1 * (tens x_1.1 x_1.2 x * u x)) ^ 2 ≤ …
      rw [integral_finsetSum _ fun _ _ => by fun_prop, sq, sum_mul_sum] at this
      --> this : ∑ i ∈ I, ∑ j ∈ I, (∫ (a : Config 2), c i * (tens i.1 i.2 a * u a)) * ∫ (a : Config 2), c j * (tens j.1 j.2 a * u a) ≤ …
      simp only [integral_const_mul, mul_mul_mul_comm (c _) _ (c _)] at this
      --> this : ∑ x ∈ I, ∑ x_1 ∈ I, c x * c x_1 * ((∫ (a : Config 2), tens x.1 x.2 a * u a) * ∫ (a : Config 2), tens x_1.1 x_1.2 a * u a) ≤ …
      simp only [tens] at this
      --> this : ∑ x ∈ I, ∑ x_1 ∈ I, c x * c x_1 * ((∫ (a : Config 2), x.1.f (a 0) * x.2.f (a 1) * u a) * ∫ (a : Config 2), x_1.1.f (a 0) * x_1.2.f (a 1) * u a) ≤ (∫ (x : Config 2), w x * u x ^ 2) + β * (∫ (x : Config 2), φ.f (x 0) * φ.f (x 1) * u x) ^ 2
      simp [sum_insertNone]; /-> ⊢ ∑ x ∈ I, ∑ x_1 ∈ I, c x * c x_1 * ((∫ (y : Fin 2 → Space), x.1.f (y 0) * x.2.f (y 1) * u y) * ∫ (y : Fin 2 → Space), x_1.1.f (y 0) * x_1.2.f (y 1) * u y) ≤ β * ((∫ (y : Fin 2 → Space), φ.f (y 0) * φ.f (y 1) * u y) * ∫ (y : Fin 2 → Space), φ.f (y 0) * φ.f (y 1) * u y) + ∫ (y : Config 2), w y * u y ^ 2 -/ linarith
  --> this : ∑ a ∈ insertNone I, ∑ b ∈ insertNone I, (a.elim 0 c * b.elim 0 c - a.elim β 0 * b.elim 1 0) * spinRdm₂ S.up S.ψ 0 1 (a.elim φ fun x => x.1).f (a.elim φ fun x => x.2).f (b.elim φ fun x => x.1).f (b.elim φ fun x => x.2).f ≤ ∑ i with spin S.up i = 0, ∑ j with spin S.up j = 1 ∧ j ≠ i, ∫ (x : Config N), w ![x i, x j] * S.ψ x ^ 2
  simp only [sum_insertNone, Option.elim, Pi.zero_apply, zero_mul, mul_zero, sub_zero, sum_const_zero, add_zero, zero_add] at this
  --> this : (0 - β * 1) * spinRdm₂ S.up S.ψ 0 1 φ.f φ.f φ.f φ.f + ∑ x ∈ I, ∑ x_1 ∈ I, c x * c x_1 * spinRdm₂ S.up S.ψ 0 1 x.1.f x.2.f x_1.1.f x_1.2.f ≤ …
  have d (s) (a : Fock) : inner ℝ (destroy s φ.f a) (destroy s φ.f a) ≤ inner ℝ a a := by
    have := real_inner_self_nonneg.trans_eq (inner_cc s s φ φ a a)
    --> this : 0 ≤ (if s = s then (ip φ) φ else 0) * inner ℝ a a - inner ℝ ((destroy s φ.f) a) ((destroy s φ.f) a)
    rw [if_pos rfl] at this; /-> this : 0 ≤ (ip φ) φ * inner ℝ a a - inner ℝ ((destroy s φ.f) a) ((destroy s φ.f) a) -/ nlinarith [real_inner_self_nonneg (x := a)]
  have d1 := d 1 (destroy 0 φ.f S.Ψ)
  --> d1 : inner ℝ ((destroy 1 φ.f) ((destroy 0 φ.f) S.Ψ)) ((destroy 1 φ.f) ((destroy 0 φ.f) S.Ψ)) ≤ inner ℝ ((destroy 0 φ.f) S.Ψ) ((destroy 0 φ.f) S.Ψ)
  have d2 := d 0 (destroy 1 φ.f S.Ψ)
  --> d2 : inner ℝ ((destroy 0 φ.f) ((destroy 1 φ.f) S.Ψ)) ((destroy 0 φ.f) ((destroy 1 φ.f) S.Ψ)) ≤ inner ℝ ((destroy 1 φ.f) S.Ψ) ((destroy 1 φ.f) S.Ψ)
  rw [destroy_destroy, inner_neg_neg] at d2
  --> d2 : inner ℝ ((destroy 1 φ.f) ((destroy 0 φ.f) S.Ψ)) ((destroy 1 φ.f) ((destroy 0 φ.f) S.Ψ)) ≤ …
  rw [← inner_destroy₂ 0 1 S.pauli S.rapid φ.rapid φ.rapid φ.rapid φ.rapid, ← St.Ψ] at this
  --> this : (0 - β * 1) * inner ℝ ((destroy 1 φ.f) ((destroy 0 φ.f) S.Ψ)) ((destroy 1 φ.f) ((destroy 0 φ.f) S.Ψ)) + … ≤ …
  simp only [St.mean, St.γ, St.γs, sum_range_succ, sum_range_zero]
  --> ⊢ … ≤ (∑ i with spin S.up i = 0, ∑ j with spin S.up j = 1 ∧ j ≠ i, ∫ (x : Config N), w ![x i, x j] * S.ψ x ^ 2) + β / 2 * (0 + inner ℝ ((destroy 0 φ.f) S.Ψ) ((destroy 0 φ.f) S.Ψ) + inner ℝ ((destroy 1 φ.f) S.Ψ) ((destroy 1 φ.f) S.Ψ))
  nlinarith

theorem St.γs_near {N : ℕ} (S : St N) (s : ℕ) (f g : Fn) {ε : ℝ} (hε : 0 < ε) :
    (1 - ε) * S.γs s g g - ip (f - g) (f - g) / ε ≤ S.γs s f f := by
  have a := div_le_div_of_nonneg_right (S.γs_le s (f - g)) hε.le
  --> a : S.γs s (f - g) (f - g) / ε ≤ (ip (f - g)) (f - g) / ε
  have e := destroy_lc s univ ![1, 1] ![g, f - g] S.Ψ
  --> e : (destroy s (∑ i, ![1, 1] i • ![g, f - g] i).f) S.Ψ = ∑ i, ![1, 1] i • (destroy s (![g, f - g] i).f) S.Ψ
  simp only [Fin.sum_univ_two, Matrix.cons_val_zero, Matrix.cons_val_one, one_smul, add_sub_cancel] at e
  --> e : (destroy s f.f) S.Ψ = (destroy s g.f) S.Ψ + (destroy s (f - g).f) S.Ψ
  simp only [St.γs, e] at a ⊢
  --> a : inner ℝ ((destroy s (f - g).f) S.Ψ) ((destroy s (f - g).f) S.Ψ) / ε ≤ (ip (f - g)) (f - g) / ε
  --> ⊢ (1 - ε) * inner ℝ ((destroy s g.f) S.Ψ) ((destroy s g.f) S.Ψ) - (ip (f - g)) (f - g) / ε ≤ inner ℝ ((destroy s g.f) S.Ψ + (destroy s (f - g).f) S.Ψ) ((destroy s g.f) S.Ψ + (destroy s (f - g).f) S.Ψ)
  generalize destroy s g.f S.Ψ = x at *
  --> x : Fock;  e : (destroy s f.f) S.Ψ = x + (destroy s (f - g).f) S.Ψ
  --> ⊢ (1 - ε) * inner ℝ x x - (ip (f - g)) (f - g) / ε ≤ inner ℝ (x + (destroy s (f - g).f) S.Ψ) (x + (destroy s (f - g).f) S.Ψ)
  generalize destroy s (f - g).f S.Ψ = y at *
  --> y : Fock;  a : inner ℝ y y / ε ≤ (ip (f - g)) (f - g) / ε;  e : (destroy s f.f) S.Ψ = x + y
  --> ⊢ (1 - ε) * inner ℝ x x - (ip (f - g)) (f - g) / ε ≤ inner ℝ (x + y) (x + y)
  have b := div_nonneg (real_inner_self_nonneg (x := ε • x + y)) hε.le
  --> b : 0 ≤ inner ℝ (ε • x + y) (ε • x + y) / ε
  have : inner ℝ (ε • x + y) (ε • x + y) / ε = ε * inner ℝ x x + inner ℝ x y + inner ℝ y x + inner ℝ y y / ε := by
    simp only [inner_add_left, inner_add_right, real_inner_smul_left, real_inner_smul_right]; field_simp; /-> ⊢ ε * (ε * inner ℝ x x + inner ℝ y x) + (ε * inner ℝ x y + inner ℝ y y) = ε * (ε * inner ℝ x x + inner ℝ x y + inner ℝ y x) + inner ℝ y y -/ ring
  simp only [inner_add_left, inner_add_right]
  --> ⊢ (1 - ε) * inner ℝ x x - (ip (f - g)) (f - g) / ε ≤ inner ℝ x x + inner ℝ y x + (inner ℝ x y + inner ℝ y y)
  linarith [real_inner_self_nonneg (x := y)]

theorem pair_weight {N : ℕ} {v : Config 2 → ℝ} (hv : Slow v) (i j : Fin N) : Weight fun x : Config N => v ![x i, x j] := by
    obtain ⟨C, n, hC⟩ := hv.growth
    --> C : ℝ;  n : ℕ;  hC : ∀ (x : Config 2), |v x| ≤ C * (1 + ‖x‖) ^ n
    have : Slow fun x : Config N => v ![x i, x j] := ⟨hv.measurable.comp (by fun_prop), |C|, n, fun x => (hC _).trans (by
      --> x : Config N  ⊢ C * (1 + ‖![x i, x j]‖) ^ n ≤ |C| * (1 + ‖x‖) ^ n
      gcongr; /-> ⊢ C ≤ |C| -/ exact le_abs_self _
      --> ⊢ ‖![x i, x j]‖ ≤ ‖x‖
      exact (pi_norm_le_iff_of_nonneg (norm_nonneg x)).2 (by simp [Fin.forall_fin_two, norm_le_pi_norm]))⟩
    exact this.weight

/-- The repulsion of a pair in a deep orbital. -/
theorem St.core {N : ℕ} (S : St N) (φ η : Fn) (hφ : ip φ φ ≤ 1) {Ξ v : Config 2 → ℝ} (hΞ : AP Ξ) (hv : Slow v)
    {α β δ ε : ℝ} (hβ : 0 ≤ β) (hε : 0 < ε)
    (h : ∀ u, Test u → (∫ x, Ξ x * u x) ^ 2 ≤ α * (∫ x, v x * u x ^ 2) + β * (∫ x, tens φ φ x * u x) ^ 2)
    (h0 : ∀ f, 2 * ((∫ x, Ξ x * tens f φ x) - ip η f) ≤ δ + ip f f)
    (h1 : ∀ f, 2 * ((∫ x, Ξ x * tens φ f x) - ip η f) ≤ δ + ip f f) :
    (1 - ε) * S.γ η η - β / 2 * S.γ φ φ - 2 * δ / ε - (∫ x, Ξ x * Ξ x) ≤
      α * ∑ i with spin S.up i = 0, ∑ j with spin S.up j = 1 ∧ j ≠ i, S.mean fun x => v ![x i, x j] := by
  obtain ⟨rΞ, F, cv, mem⟩ := hΞ
  --> rΞ : Rapid Ξ;  F : ℕ → Config 2 → ℝ;  cv : Converges F Ξ;  mem : ∀ (n : ℕ), F n ∈ PR
  have wv := pair_weight (N := N) hv
  --> wv : ∀ (i j : Fin N), Weight fun x => v ![x i, x j]
  let R (e : ℝ) := (∑ i with spin S.up i = 0, ∑ j with spin S.up j = 1 ∧ j ≠ i, (1 + e) * (α * S.mean (fun x => v ![x i, x j]) + e)) +
    (1 + e) * β / 2 * S.γ φ φ + 2 * ((δ + e) / (1 - e) / ε) + e
  have key : ∀ e ∈ Set.Ioo (0 : ℝ) 1, (1 - ε) * S.γ η η - (∫ x, Ξ x * Ξ x) ≤ R e := by
    rintro e ⟨e0, e1⟩
    --> e : ℝ;  e0 : 0 < e;  e1 : e < 1
    have t1 := (cv.mul cv).integral
    --> t1 : Filter.Tendsto (fun n => ∫ (x : Config 2), F n x * F n x) Filter.atTop (nhds (∫ (x : Config 2), Ξ x * Ξ x))
    have t2 := (cv.add (rΞ.converges.const_mul (-1))).sq.integral
    --> t2 : Filter.Tendsto (fun n => ∫ (x : Config 2), (F n x + -1 * Ξ x) ^ 2) Filter.atTop (nhds (∫ (x : Config 2), (Ξ x + -1 * Ξ x) ^ 2))
    simp only [neg_one_mul, ← sub_eq_add_neg, sub_self, ne_eq, OfNat.ofNat_ne_zero, not_false_eq_true, zero_pow, integral_zero] at t2
    --> t2 : Filter.Tendsto (fun n => ∫ (x : Config 2), (F n x - Ξ x) ^ 2) Filter.atTop (nhds 0)
    obtain ⟨n, n1, n2⟩ := ((t1.eventually_lt_const (lt_add_of_pos_right _ e0)).and (t2.eventually_lt_const (pow_pos e0 2))).exists
    --> n : ℕ;  n1 : ∫ (x : Config 2), F n x * F n x < (∫ (x : Config 2), Ξ x * Ξ x) + e
    --> n2 : ∫ (x : Config 2), (F n x - Ξ x) ^ 2 < e ^ 2
    obtain ⟨c, hc⟩ := Finsupp.mem_span_range_iff_exists_finsupp.1 (mem n)
    --> c : Fn × Fn →₀ ℝ;  hc : (c.sum fun i a => a • tens i.1 i.2) = F n
    have hF (x) : F n x = ∑ a ∈ c.support, c a * tens a.1 a.2 x := by rw [← hc]; /-> ⊢ c.sum (fun i a => a • tens i.1 i.2) x = ∑ a ∈ c.support, c a * tens a.1 a.2 x -/ simp [Finsupp.sum]
    have rF : Rapid (F n) := by rw [funext hF]; /-> ⊢ Rapid fun x => ∑ a ∈ c.support, c a * tens a.1 a.2 x -/ fun_prop
    have near (u : Config 2 → ℝ) (hu : Rapid u) : ((∫ x, F n x * u x) - ∫ x, Ξ x * u x) ^ 2 ≤ e ^ 2 * ∫ x, u x ^ 2 := by
      rw [← integral_sub (by fun_prop) (by fun_prop)]
      --> ⊢ (∫ (a : Config 2), F n a * u a - Ξ a * u a) ^ 2 ≤ e ^ 2 * ∫ (x : Config 2), u x ^ 2
      simp only [← sub_mul]
      --> ⊢ (∫ (a : Config 2), (F n a - Ξ a) * u a) ^ 2 ≤ e ^ 2 * ∫ (x : Config 2), u x ^ 2
      exact (cauchy_schwarz (Decays₂.memLp (by fun_prop)) (Decays₂.memLp (by fun_prop))).trans
        (mul_le_mul_of_nonneg_right n2.le (integral_nonneg fun _ => sq_nonneg _))
    have ov (f g) : ∫ x, F n x * tens f g x = ∑ a ∈ c.support, c a * (ip a.1 f * ip a.2 g) := by
      simp only [hF, sum_mul, mul_assoc]
      --> ⊢ ∫ (x : Config 2), ∑ x_1 ∈ c.support, c x_1 * (tens x_1.1 x_1.2 x * tens f g x) = …
      rw [integral_finsetSum _ fun _ _ => by fun_prop]; /-> ⊢ ∑ i ∈ c.support, ∫ (a : Config 2), c i * (tens i.1 i.2 a * tens f g a) = … -/ simp only [integral_const_mul, tens_ip]
    have sm (d : Fn) (a b : ℝ) (p : (ip d (d - η) - a) ^ 2 ≤ e ^ 2 * b) (hb : b = ip φ φ * ip (d - η) (d - η))
        (q : 2 * (a - ip η (d - η)) ≤ δ + ip (d - η) (d - η)) : ip (d - η) (d - η) / ε ≤ (δ + e) / (1 - e) / ε := by
      refine div_le_div_of_nonneg_right ((le_div_iff₀ (sub_pos.2 e1)).2 ?_) hε.le
      --> ⊢ (ip (d - η)) (d - η) * (1 - e) ≤ δ + e
      have z : ip d (d - η) = ip (d - η) (d - η) + ip η (d - η) := by simp
      have nn := ip_nonneg (d - η)
      --> nn : 0 ≤ (ip (d - η)) (d - η)
      have : 2 * (ip d (d - η) - a) ≤ e + e * b := le_of_mul_le_mul_left (by nlinarith [sq_nonneg (ip d (d - η) - a - e)]) e0
      nlinarith [mul_nonneg e0.le (mul_nonneg (sub_nonneg.2 hφ) nn)]
    have q := S.qcond c.support c φ hφ
    --> q : S.γs 0 (∑ a ∈ c.support, (c a * (ip a.2) φ) • a.1) (∑ a ∈ c.support, (c a * (ip a.2) φ) • a.1) + S.γs 1 (∑ a ∈ c.support, (c a * (ip a.1) φ) • a.2) (∑ a ∈ c.support, (c a * (ip a.1) φ) • a.2) ≤ ∑ a ∈ c.support, ∑ b ∈ c.support, c a * ((ip a.1) b.1 * (ip a.2) b.2) * c b + ∑ a ∈ c.support, ∑ b ∈ c.support, c a * c b * spinRdm₂ S.up S.ψ 0 1 a.1.f a.2.f b.1.f b.2.f
    have o0 (f) : ∫ x, F n x * tens f φ x = ip (∑ a ∈ c.support, (c a * ip a.2 φ) • a.1) f := by
      rw [ov, lin_l]; /-> ⊢ ∑ a ∈ c.support, c a * ((ip a.1) f * (ip a.2) φ) = ∑ j ∈ c.support, c j * (ip j.2) φ * (ip j.1) f -/ exact sum_congr rfl fun _ _ => by ring
    have o1 (f) : ∫ x, F n x * tens φ f x = ip (∑ a ∈ c.support, (c a * ip a.1 φ) • a.2) f := by
      rw [ov, lin_l]; /-> ⊢ ∑ a ∈ c.support, c a * ((ip a.1) φ * (ip a.2) f) = ∑ j ∈ c.support, c j * (ip j.1) φ * (ip j.2) f -/ exact sum_congr rfl fun _ _ => by ring
    generalize ∑ a ∈ c.support, (c a * ip a.2 φ) • a.1 = d0 at *
    --> d0 : Fn;  q : S.γs 0 d0 d0 + … ≤ …;  o0 : ∀ (f : Fn), ∫ (x : Config 2), F n x * tens f φ x = (ip d0) f
    generalize ∑ a ∈ c.support, (c a * ip a.1 φ) • a.2 = d1 at *
    --> d1 : Fn;  o1 : ∀ (f : Fn), ∫ (x : Config 2), F n x * tens φ f x = (ip d1) f
    --> q : S.γs 0 d0 d0 + S.γs 1 d1 d1 ≤ …
    have s0 := sm d0 _ _ (o0 _ ▸ near _ (tens_rapid (d0 - η) φ)) (by simp only [sq, tens_ip]; ring) (h0 _)
    --> s0 : (ip (d0 - η)) (d0 - η) / ε ≤ (δ + e) / (1 - e) / ε
    have s1 := sm d1 _ _ (o1 _ ▸ near _ (tens_rapid φ (d1 - η))) (by simp only [sq, tens_ip]) (h1 _)
    --> s1 : (ip (d1 - η)) (d1 - η) / ε ≤ (δ + e) / (1 - e) / ε
    have p := S.pairs c.support c φ hφ (w := fun x => (1 + e) * (α * v x + e)) (by fun_prop) (β := (1 + e) * β) (by positivity) fun u hu => by
      --> u : Config 2 → ℝ;  hu : Test u
      --> ⊢ (∫ (x : Config 2), (∑ a ∈ c.support, c a * tens a.1 a.2 x) * u x) ^ 2 ≤ (∫ (x : Config 2), (1 + e) * (α * v x + e) * u x ^ 2) + (1 + e) * β * (∫ (x : Config 2), tens φ φ x * u x) ^ 2
      have a := near u hu.trial.rapid
      --> a : ((∫ (x : Config 2), F n x * u x) - ∫ (x : Config 2), Ξ x * u x) ^ 2 ≤ e ^ 2 * ∫ (x : Config 2), u x ^ 2
      have b := h u hu
      --> b : (∫ (x : Config 2), Ξ x * u x) ^ 2 ≤ (α * ∫ (x : Config 2), v x * u x ^ 2) + β * (∫ (x : Config 2), tens φ φ x * u x) ^ 2
      rw [show ∫ x, (1 + e) * (α * v x + e) * u x ^ 2 = (1 + e) * (α * (∫ x, v x * u x ^ 2) + e * ∫ x, u x ^ 2) by
        rw [← integral_const_mul, ← integral_const_mul, ← integral_add (by fun_prop) (by fun_prop), ← integral_const_mul]
        --> ⊢ … = ∫ (a : Config 2), (1 + e) * (α * (v a * u a ^ 2) + e * u a ^ 2)
        congr 1; ext; /-> x✝ : Config 2  ⊢ (1 + e) * (α * v x✝ + e) * u x✝ ^ 2 = (1 + e) * (α * (v x✝ * u x✝ ^ 2) + e * u x✝ ^ 2) -/ ring]
      --> ⊢ … ≤ (1 + e) * ((α * ∫ (x : Config 2), v x * u x ^ 2) + e * ∫ (x : Config 2), u x ^ 2) + …
      simp only [← hF]
      --> ⊢ (∫ (x : Config 2), F n x * u x) ^ 2 ≤ …
      generalize ∫ x, F n x * u x = X at *
      --> X : ℝ;  a : (X - ∫ (x : Config 2), Ξ x * u x) ^ 2 ≤ e ^ 2 * ∫ (x : Config 2), u x ^ 2
      --> ⊢ X ^ 2 ≤ (1 + e) * ((α * ∫ (x : Config 2), v x * u x ^ 2) + e * ∫ (x : Config 2), u x ^ 2) + (1 + e) * β * (∫ (x : Config 2), tens φ φ x * u x) ^ 2
      generalize ∫ x, Ξ x * u x = Y at *
      --> Y : ℝ
      --> b : Y ^ 2 ≤ (α * ∫ (x : Config 2), v x * u x ^ 2) + β * (∫ (x : Config 2), tens φ φ x * u x) ^ 2
      --> a : (X - Y) ^ 2 ≤ e ^ 2 * ∫ (x : Config 2), u x ^ 2
      refine le_of_mul_le_mul_left ?_ e0
      --> ⊢ e * X ^ 2 ≤ e * (… + …)
      linarith [sq_nonneg (e * Y - (X - Y)), mul_le_mul_of_nonneg_left a (by positivity : 0 ≤ 1 + e),
        mul_le_mul_of_nonneg_left b (by positivity : 0 ≤ e * (1 + e))]
    --> p : ∑ a ∈ c.support, ∑ b ∈ c.support, c a * c b * spinRdm₂ S.up S.ψ 0 1 a.1.f a.2.f b.1.f b.2.f ≤ (∑ i with spin S.up i = 0, ∑ j with spin S.up j = 1 ∧ j ≠ i, S.mean fun x => (1 + e) * (α * v ![x i, x j] + e)) + (1 + e) * β / 2 * S.γ φ φ
    simp only [St.mean_mul, fun i j => S.mean_add ((wv i j).const_mul α) (W := fun _ => e) (by fun_prop), St.mean_const] at p
    --> p : … ≤ ∑ x with spin S.up x = 0, ∑ x_1 with spin S.up x_1 = 1 ∧ x_1 ≠ x, (1 + e) * ((α * S.mean fun x_2 => v ![x_2 x, x_2 x_1]) + e) + (1 + e) * β / 2 * S.γ φ φ
    simp only [hF] at n1
    --> n1 : ∫ (x : Config 2), (∑ a ∈ c.support, c a * tens a.1 a.2 x) * ∑ a ∈ c.support, c a * tens a.1 a.2 x < (∫ (x : Config 2), Ξ x * Ξ x) + e
    rw [integral_sum_mul_sum _ _ _ _ fun _ _ _ _ => by fun_prop] at n1
    --> n1 : ∑ i ∈ c.support, ∑ j ∈ c.support, (c i * ∫ (x : Config 2), tens i.1 i.2 x * tens j.1 j.2 x) * c j < (∫ (x : Config 2), Ξ x * Ξ x) + e
    simp only [tens_ip] at n1
    --> n1 : ∑ x ∈ c.support, ∑ x_1 ∈ c.support, c x * ((ip x.1) x_1.1 * (ip x.2) x_1.2) * c x_1 < (∫ (x : Config 2), Ξ x * Ξ x) + e
    have g0 := S.γs_near 0 d0 η hε
    --> g0 : (1 - ε) * S.γs 0 η η - (ip (d0 - η)) (d0 - η) / ε ≤ S.γs 0 d0 d0
    have g1 := S.γs_near 1 d1 η hε
    --> g1 : (1 - ε) * S.γs 1 η η - (ip (d1 - η)) (d1 - η) / ε ≤ S.γs 1 d1 d1
    rw [show S.γ η η = S.γs 0 η η + S.γs 1 η η by simp [St.γ, sum_range_succ]]
    --> ⊢ (1 - ε) * (S.γs 0 η η + S.γs 1 η η) - ∫ (x : Config 2), Ξ x * Ξ x ≤ R e
    simp only [R]; /-> ⊢ … ≤ ∑ i with spin S.up i = 0, ∑ j with spin S.up j = 1 ∧ j ≠ i, (1 + e) * ((α * S.mean fun x => v ![x i, x j]) + e) + (1 + e) * β / 2 * S.γ φ φ + 2 * ((δ + e) / (1 - e) / ε) + e -/ linarith
  have ct : ContinuousAt R 0 := by simp only [R]; /-> ⊢ ContinuousAt (fun e => ∑ i with spin S.up i = 0, ∑ j with spin S.up j = 1 ∧ j ≠ i, (1 + e) * ((α * S.mean fun x => v ![x i, x j]) + e) + (1 + e) * β / 2 * S.γ φ φ + 2 * ((δ + e) / (1 - e) / ε) + e) 0 -/ fun_prop (disch := norm_num)
  have := ge_of_tendsto (ct.tendsto.mono_left nhdsWithin_le_nhds) (Filter.mem_of_superset (Ioo_mem_nhdsGT one_pos) key)
  --> this : (1 - ε) * S.γ η η - ∫ (x : Config 2), Ξ x * Ξ x ≤ R 0
  simp only [R, add_zero, one_mul, sub_zero, div_one, ← mul_sum] at this
  --> this : … ≤ (α * ∑ i with spin S.up i = 0, ∑ i_1 with spin S.up i_1 = 1 ∧ i_1 ≠ i, S.mean fun x => v ![x i, x i_1]) + β / 2 * S.γ φ φ + 2 * (δ / ε)
  rw [mul_div_assoc]; /-> ⊢ (1 - ε) * S.γ η η - β / 2 * S.γ φ φ - 2 * (δ / ε) - ∫ (x : Config 2), Ξ x * Ξ x ≤ … -/ linarith

theorem bazley1 {Ξ v l : Config 2 → ℝ} (Φ : Config 2 → ℝ) (hΦ : Rapid Φ) (hΞ : Rapid Ξ) (hv : Slow v) (hl : Integrable l)
    (h : ∀ x (y : ℝ), 2 * Ξ x * y ≤ v x * y ^ 2 + l x) (v0 : ∀ x, 0 ≤ v x) {L t s : ℝ} (hL : ∫ x, l x = L) (L0 : 0 < L)
    (ht : 0 < t) (hs : 0 < s) (u) (hu : Test u) :
    (∫ x, (Ξ x + t * Φ x) * u x) ^ 2 ≤ L * (1 + t / s) * (∫ x, v x * u x ^ 2) + t * (t + s) * (∫ x, Φ x * u x) ^ 2 := by
  have k (c : ℝ) : 2 * c * ∫ x, Ξ x * u x ≤ c ^ 2 * (∫ x, v x * u x ^ 2) + L := by
    rw [← hL, ← integral_const_mul, ← integral_const_mul, ← integral_add (by fun_prop) hl]
    --> ⊢ ∫ (a : Config 2), 2 * c * (Ξ a * u a) ≤ ∫ (a : Config 2), c ^ 2 * (v a * u a ^ 2) + l a
    exact integral_mono (by fun_prop) (Integrable.add (by fun_prop) hl) fun x => by dsimp only; /-> x : Config 2  ⊢ 2 * c * (Ξ x * u x) ≤ c ^ 2 * (v x * u x ^ 2) + l x -/ linarith [h x (c * u x)]
  simp only [add_mul, mul_assoc t (Φ _)]
  --> ⊢ (∫ (x : Config 2), Ξ x * u x + t * (Φ x * u x)) ^ 2 ≤ …
  rw [integral_add (by fun_prop) (by fun_prop), integral_const_mul]
  --> ⊢ ((∫ (a : Config 2), Ξ a * u a) + t * ∫ (a : Config 2), Φ a * u a) ^ 2 ≤ …
  generalize ∫ x, Ξ x * u x = X at *
  --> X : ℝ;  k : ∀ (c : ℝ), 2 * c * X ≤ (c ^ 2 * ∫ (x : Config 2), v x * u x ^ 2) + L
  --> ⊢ (X + t * ∫ (a : Config 2), Φ a * u a) ^ 2 ≤ …
  generalize ∫ x, Φ x * u x = Y at *
  --> Y : ℝ  ⊢ (X + t * Y) ^ 2 ≤ (L * (1 + t / s) * ∫ (x : Config 2), v x * u x ^ 2) + t * (t + s) * Y ^ 2
  generalize ∫ x, v x * u x ^ 2 = V at *
  --> V : ℝ;  k : ∀ (c : ℝ), 2 * c * X ≤ c ^ 2 * V + L
  --> ⊢ (X + t * Y) ^ 2 ≤ L * (1 + t / s) * V + t * (t + s) * Y ^ 2
  have := discrim_le_zero (a := V) (b := -2 * X) (c := L) fun c => by linarith [k c]
  --> this : discrim V (-2 * X) L ≤ 0
  obtain ⟨r, hr, rfl⟩ : ∃ r, 0 < r ∧ t = r * s := ⟨t / s, by positivity, by field_simp⟩
  --> ⊢ (X + r * s * Y) ^ 2 ≤ L * (1 + r * s / s) * V + r * s * (r * s + s) * Y ^ 2
  rw [mul_div_cancel_right₀ _ hs.ne']; unfold discrim at this
  --> this : (-2 * X) ^ 2 - 4 * V * L ≤ 0
  --> ⊢ (X + r * s * Y) ^ 2 ≤ L * (1 + r) * V + r * s * (r * s + s) * Y ^ 2
  nlinarith [mul_nonneg hr.le (sq_nonneg (X - s * Y)), mul_le_mul_of_nonneg_left this hr.le]

theorem opp_le {N : ℕ} (up : ℕ) (F : Fin N → Fin N → ℝ) (h0 : ∀ i j, 0 ≤ F i j) (sy : ∀ i j, F i j = F j i) :
    ∑ i with spin up i = 0, ∑ j with spin up j = 1 ∧ j ≠ i, F i j ≤ ∑ i, ∑ j ∈ Iio i, F i j := by
  let G (i j) := if spin up i = 0 ∧ spin up j = 1 then F i j else 0
  have := Kernel.sum_pairs (fun i j => G i j + G j i) fun _ _ => add_comm ..
  --> this : ∑ i, ∑ j, (G i j + G j i) = 2 * ∑ i, ∑ j < i, (G i j + G j i) + ∑ i, (G i i + G i i)
  have d (i) : G i i = 0 := if_neg (by omega)
  simp only [d, add_zero, sum_const_zero] at this
  --> this : ∑ i, ∑ j, (G i j + G j i) = 2 * ∑ i, ∑ j < i, (G i j + G j i)
  have a : ∑ i, ∑ j, (G i j + G j i) = 2 * ∑ i, ∑ j, G i j := by simp only [sum_add_distrib]; rw [sum_comm]; /-> ⊢ ∑ y, ∑ x, G x y + ∑ x, ∑ x_1, G x_1 x = 2 * ∑ y, ∑ x, G x y -/ ring
  have b : ∑ i, ∑ j ∈ Iio i, (G i j + G j i) ≤ ∑ i, ∑ j ∈ Iio i, F i j :=
    sum_le_sum fun i _ => sum_le_sum fun j _ => by have := h0 i j; have := sy i j; simp only [G]; /-> i : Fin N;  x✝¹ : i ∈ univ;  j : Fin N;  x✝ : j ∈ Iio i;  this✝ : 0 ≤ F i j;  this : F i j = F j i  ⊢ ((if spin up i = 0 ∧ spin up j = 1 then F i j else 0) + if spin up j = 0 ∧ spin up i = 1 then F j i else 0) ≤ F i j -/ grind
  refine le_trans (le_of_eq ?_) (show ∑ i, ∑ j, G i j ≤ _ by linarith)
  --> ⊢ ∑ i with spin up i = 0, ∑ j with spin up j = 1 ∧ j ≠ i, F i j = ∑ i, ∑ j, G i j
  simp only [sum_filter]
  --> ⊢ (∑ a, if spin up a = 0 then ∑ a_1, if spin up a_1 = 1 ∧ a_1 ≠ a then F a a_1 else 0 else 0) = ∑ i, ∑ j, G i j
  refine sum_congr rfl fun i _ => ?_
  --> i : Fin N;  x✝ : i ∈ univ
  --> ⊢ (if spin up i = 0 then ∑ a, if spin up a = 1 ∧ a ≠ i then F i a else 0 else 0) = ∑ j, G i j
  split_ifs with h
  --> h : spin up i = 0  ⊢ (∑ a, if spin up a = 1 ∧ a ≠ i then F i a else 0) = ∑ j, G i j
  · exact sum_congr rfl fun j _ => by simp only [G]; /-> j : Fin N;  x✝ : j ∈ univ  ⊢ (if spin up j = 1 ∧ j ≠ i then F i j else 0) = if spin up i = 0 ∧ spin up j = 1 then F i j else 0 -/ grind
  --> h : ¬spin up i = 0  ⊢ 0 = ∑ j, G i j
  · simp [G, h]
end
end

-- Module CoreN
def CoreN.Facts : Prop :=
  (∀ «v» : ℕ, «v» < (12 : ℕ) → (∀ «j» : ℕ, «j» < (Numerics.«VL» (Numerics.«VPH» + «v»)) → (((Numerics.«PC» ((Numerics.«VO» (Numerics.«VPH» + «v»)) + «j»)) = («v» % (6 : ℕ))) ∧ (∀ «d» : ℕ, «d» < (3 : ℕ) → ((Numerics.«PL» ((Numerics.«VO» (Numerics.«VPH» + «v»)) + «j») «d») = (0 : ℕ)))))) ∧
  (∀ «k» : ℕ, «k» < Numerics.«NKC» → (Numerics.«CB» ≤ (Numerics.«CT» «k»))) ∧
  (∀ «c» : ℕ, «c» < (6 : ℕ) → (((Numerics.«VN» (Numerics.«VPH» + «c»)) ≤ (1 : ℝ)) ∧ (((0 : ℝ) < (Numerics.«CLam» «c»)) ∧ (((0 : ℝ) < (Numerics.«CP» «c» (0 : ℕ))) ∧ (((0 : ℝ) < (Numerics.«CP» «c» (1 : ℕ))) ∧ ((0 : ℝ) < (Numerics.«CP» «c» (2 : ℕ)))))))) ∧
  True
section
noncomputable section
open QM Finset Numerics

theorem VN_eq (v) : VN v = ip (vecF v) (vecF v) := by
  rw [vecF, lin_l]; /-> ⊢ VN v = ∑ j ∈ range (VL v), VC v j * (ip (χ (VO v + j))) (∑ j ∈ range (VL v), VC v j • χ (VO v + j)) -/ simp only [lin_r, VN, OV_eq]
def envC (c : ℕ) (z : Space) : ℝ := CA * (2 * gs (2 * CB) (pos c) z - gs (4 * CB) (pos c) z)
theorem envC_nn (c z) : 0 ≤ envC c z := mul_nonneg (abs_nonneg _) (by
  --> ⊢ 0 ≤ 2 * gs (2 * CB) (pos c) z - gs (4 * CB) (pos c) z
  rw [show 4 * CB = 2 * CB + 2 * CB by ring, ← gs_add]
  --> ⊢ 0 ≤ 2 * gs (2 * CB) (pos c) z - gs (2 * CB) (pos c) z * gs (2 * CB) (pos c) z
  nlinarith [gs_pos (2 * CB) (pos c) z, gs_le (mul_nonneg two_pos.le (abs_nonneg _) : 0 ≤ 2 * CB) (pos c) z])
def kerC (θ : ℕ → ℝ) (c : ℕ) (x : Config 2) : ℝ := ∑ k ∈ range (NKC * 2), θ (k / 2) * TW k * gk (TB k) (TD k) (pos c) x
theorem kerC_eq (θ c x) : kerC θ c x = ∑ k ∈ range NKC, θ k * (CW k * gs (CT k) (x 0) (x 1) * envC c (midp (x 0) (x 1))) := by
  have g (b t : ℝ) : gk b (t - b / 2) (pos c) x = gs t (x 0) (x 1) * gs (2 * b) (pos c) (midp (x 0) (x 1)) := by
    simp only [gk, gs, ← Real.exp_add, nsq, midp, PiLp.smul_apply, PiLp.add_apply, smul_eq_mul]; congr 1; ring
  refine Eq.trans (rsum_congr fun k hk => ?_) ((sum_range_div_mod NKC 2 fun k s => θ k * ((if s = 0 then 2 else -1) * CA * CW k) *
    (gs (CT k) (x 0) (x 1) * gs (2 * if s = 0 then CB else 2 * CB) (pos c) (midp (x 0) (x 1)))).trans (rsum_congr fun k _ => ?_))
  --> k : ℕ;  hk : k < NKC * 2
  --> ⊢ θ (k / 2) * TW k * gk (TB k) (TD k) (pos c) x = θ (k / 2) * ((if k % 2 = 0 then 2 else -1) * CA * CW (k / 2)) * (gs (CT (k / 2)) (x 0) (x 1) * gs (2 * if k % 2 = 0 then CB else 2 * CB) (pos c) (midp (x 0) (x 1)))
  · rw [TD, if_neg hk.ne, g, TB, if_neg hk.ne]; /-> ⊢ θ (k / 2) * TW k * … = θ (k / 2) * ((if k % 2 = 0 then 2 else -1) * CA * CW (k / 2)) * (gs (CT (k / 2)) (x 0) (x 1) * gs (2 * if k % 2 = 0 then CB else 2 * CB) (pos c) (midp (x 0) (x 1))) -/ rfl
  --> k : ℕ;  x✝ : k < NKC
  --> ⊢ ∑ j ∈ range 2, θ k * ((if j = 0 then 2 else -1) * CA * CW k) * (gs (CT k) (x 0) (x 1) * gs (2 * if j = 0 then CB else 2 * CB) (pos c) (midp (x 0) (x 1))) = …
  · simp [sum_range_succ, envC, show 2 * (2 * CB) = 4 * CB by ring]; /-> ⊢ θ k * (2 * CA * CW k) * (gs (CT k) (x 0) (x 1) * gs (2 * CB) (pos c) (midp (x 0) (x 1))) + -(θ k * (CA * CW k) * (gs (CT k) (x 0) (x 1) * gs (4 * CB) (pos c) (midp (x 0) (x 1)))) = θ k * (CW k * gs (CT k) (x 0) (x 1) * (CA * (2 * gs (2 * CB) (pos c) (midp (x 0) (x 1)) - gs (4 * CB) (pos c) (midp (x 0) (x 1))))) -/ ring
theorem TB_nn (k) : 0 ≤ TB k := by have : 0 ≤ CB := abs_nonneg _; unfold TB; /-> ⊢ 0 ≤ if k = NKC * 2 then 0 else if k % 2 = 0 then CB else 2 * CB -/ split_ifs <;> positivity
theorem DE_pos (c i j) : 0 < DE c i j := add_pos (Ex_pos _) (Ex_pos _)
theorem JE_nn (c i j) {b d} (hb : 0 ≤ b) (hd : 0 ≤ d) : 0 ≤ JE c i j b d := by have := DE_pos c i j; unfold JE; /-> this : 0 < DE c i j  ⊢ 0 ≤ b + (b + DE c i j) * d / (b + DE c i j + d) -/ positivity
def jpot (c : ℕ) (b d : ℝ) (y : Space) : ℝ := ∑ i ∈ range (VL (VPH + c)), ∑ j ∈ range (i + 1), JC c i j b d * gs (JE c i j b d) (pos c) y
theorem jpot_t (c) {b d} (hb : 0 ≤ b) (hd : 0 ≤ d) : Tempered (jpot c b d) :=
  .sum _ fun i _ => .sum _ fun j _ => (Tempered.const _).mul (gs_tempered (JE_nn c i j hb hd) _)
theorem jpot_pot (c) {b d} (hb : 0 ≤ b) (hd : 0 ≤ d) (u v) : potI (jpot c b d) u v =
    ∑ i ∈ range (VL (VPH + c)), ∑ j ∈ range (i + 1), JC c i j b d * potI (gs (JE c i j b d) (pos c)) u v :=
  have w (i j) := (gs_slow (JE_nn c i j hb hd) (pos c)).weight
  (potI_sum1 _ _ (fun i _ => .sum _ fun j _ => (w i j).const_mul _) u v).trans (sum_congr rfl fun i _ => potI_sum _ _ _ (fun j _ => w i j) u v)

namespace CoreN.Facts
variable (h : CoreN.Facts) {c : ℕ} (hc : c < 6)
include h
theorem TD_nn {k} (hk : k < NKC * 2 + 1) : 0 ≤ TD k := by
  unfold TD TB; have : 0 ≤ CB := abs_nonneg _
  --> ⊢ 0 ≤ if k = NKC * 2 then 0 else CT (k / 2) - (if k = NKC * 2 then 0 else if k % 2 = 0 then CB else 2 * CB) / 2
  split_ifs
  --> h✝ : k = NKC * 2  ⊢ 0 ≤ 0
  · rfl
  --> h✝¹ : ¬k = NKC * 2;  h✝ : k % 2 = 0  ⊢ 0 ≤ CT (k / 2) - CB / 2
  all_goals linarith [h.2.1 (k / 2) (by omega)]
theorem vf {v} (hv : v < 12) (x) : (vecF (VPH + v)).f x = ∑ j ∈ range (VL (VPH + v)), VC (VPH + v) j * gs (VE (VPH + v) j) (pos (v % 6)) x := by
  simp only [vecF, Fn.sum_f, Fn.smul_f]; refine rsum_congr fun j hj => ?_
  --> j : ℕ;  hj : j < VL (VPH + v)
  --> ⊢ VC (VPH + v) j * (χ (VO (VPH + v) + j)).f x = VC (VPH + v) j * gs (VE (VPH + v) j) (pos (v % 6)) x
  simp only [χ_f, (h.1 v hv j hj).1, (h.1 v hv j hj).2 _ (Fin.is_lt _), gs_gto, VE]
include hc
theorem di0 (b : ℝ) (hb : 0 ≤ b) {e} (he : 0 ≤ e) (y) : ∫ z, gs e y z * (gs b (pos c) z * ((vecF (VPH + c)).f z * (vecF (VPH + c)).f z)) =
    ∑ i ∈ range (VL (VPH + c)), ∑ j ∈ range (i + 1), DC c i j * (Vol (b + DE c i j + e) * gs ((b + DE c i j) * e / (b + DE c i j + e)) (pos c) y) := by
  have p (i j) := add_pos_of_nonneg_of_pos hb (DE_pos c i j)
  --> p : ∀ (i j : ℕ), 0 < b + DE c i j
  have I (i j) := (((gs_trial (p i j) (pos c)).rapid.slow_mul (gs_slow he y)).integrable).const_mul (DC c i j)
  --> I : ∀ (i j : ℕ), Integrable (fun x => DC c i j * (gs e y x * gs (b + DE c i j) (pos c) x)) volume
  simp only [← Vol_eq, ← gs_int2 (p _ _) he, ← integral_const_mul]
  --> ⊢ … = ∑ x ∈ range (VL (VPH + c)), ∑ x_1 ∈ range (x + 1), ∫ (a : Space), DC c x x_1 * (gs e y a * gs (b + DE c x x_1) (pos c) a)
  simp only [← fun i => integral_finsetSum (range (i + 1)) fun j _ => I i j]
  --> ⊢ … = ∑ x ∈ range (VL (VPH + c)), ∫ (a : Space), ∑ i ∈ range (x + 1), DC c x i * (gs e y a * gs (b + DE c x i) (pos c) a)
  rw [← integral_finsetSum _ fun i _ => integrable_finsetSum _ fun j _ => I i j]
  --> ⊢ … = ∫ (a : Space), ∑ i ∈ range (VL (VPH + c)), ∑ i_1 ∈ range (i + 1), DC c i i_1 * (gs e y a * gs (b + DE c i i_1) (pos c) a)
  congr 1; ext z
  --> z : Space
  --> ⊢ … = ∑ i ∈ range (VL (VPH + c)), ∑ i_1 ∈ range (i + 1), DC c i i_1 * (gs e y z * gs (b + DE c i i_1) (pos c) z)
  rw [h.vf (by omega), sum_mul_sum, sum_tri _ _ fun _ _ => mul_comm .., Nat.mod_eq_of_lt hc]
  --> ⊢ gs e y z * (gs b (pos c) z * ∑ i ∈ range (VL (VPH + c)), ∑ j ∈ range (i + 1), (if j = i then 1 else 2) * (VC (VPH + c) i * gs (VE (VPH + c) i) (pos c) z * (VC (VPH + c) j * gs (VE (VPH + c) j) (pos c) z))) = …
  simp only [mul_sum]; /-> ⊢ ∑ x ∈ range (VL (VPH + c)), ∑ i ∈ range (x + 1), gs e y z * (gs b (pos c) z * ((if i = x then 1 else 2) * (VC (VPH + c) x * gs (VE (VPH + c) x) (pos c) z * (VC (VPH + c) i * gs (VE (VPH + c) i) (pos c) z)))) = … -/ exact sum_congr rfl fun i _ => sum_congr rfl fun j _ => by simp only [DC, DE, ← gs_add]; push_cast; /-> i : ℕ;  x✝¹ : i ∈ range (VL (VPH + c));  j : ℕ;  x✝ : j ∈ range (i + 1)  ⊢ gs e y z * (gs b (pos c) z * ((if j = i then 1 else 2) * (VC (VPH + c) i * gs (VE (VPH + c) i) (pos c) z * (VC (VPH + c) j * gs (VE (VPH + c) j) (pos c) z)))) = (if j = i then 1 else 2) * (VC (VPH + c) i * VC (VPH + c) j) * (gs e y z * (gs b (pos c) z * (gs (VE (VPH + c) i) (pos c) z * gs (VE (VPH + c) j) (pos c) z))) -/ ring
theorem di {e} (he : 0 ≤ e) : potI (gs e (pos c)) (vecF (VPH + c)) (vecF (VPH + c)) = DI c e := by
  have g (a) : gs a (pos c) (pos c) = 1 := by simp [gs]
  simpa only [gs_zero, one_mul, zero_add, g, mul_one, potI, DI] using h.di0 hc 0 le_rfl he (pos c)
theorem half {b d} (hb : 0 ≤ b) (hd : 0 ≤ d) (f : Fn) :
    ∫ x, gk b d (pos c) x * tens (vecF (VPH + c)) (vecF (VPH + c)) x * tens f (vecF (VPH + c)) x = potI (jpot c b d) (vecF (VPH + c)) f ∧
    ∫ x, gk b d (pos c) x * tens (vecF (VPH + c)) (vecF (VPH + c)) x * tens (vecF (VPH + c)) f x = potI (jpot c b d) (vecF (VPH + c)) f := by
  have := gk_slow hb hd (pos c)
  --> this : Slow (gk b d (pos c))
  have e (y) : jpot c b d y = ∫ z, gs b (pos c) y * (gs d y z * (gs b (pos c) z * ((vecF (VPH + c)).f z * (vecF (VPH + c)).f z))) := by
    rw [integral_const_mul, h.di0 hc b hb hd]; simp only [mul_sum]
    --> ⊢ jpot c b d y = ∑ x ∈ range (VL (VPH + c)), ∑ i ∈ range (x + 1), gs b (pos c) y * (DC c x i * (Vol (b + DE c x i + d) * gs ((b + DE c x i) * d / (b + DE c x i + d)) (pos c) y))
    exact sum_congr rfl fun i _ => sum_congr rfl fun j _ => by rw [JC, JE, ← gs_add]; /-> i : ℕ;  x✝¹ : i ∈ range (VL (VPH + c));  j : ℕ;  x✝ : j ∈ range (i + 1)  ⊢ DC c i j * Vol (b + DE c i j + d) * (gs b (pos c) y * gs ((b + DE c i j) * d / (b + DE c i j + d)) (pos c) y) = gs b (pos c) y * (DC c i j * (Vol (b + DE c i j + d) * gs ((b + DE c i j) * d / (b + DE c i j + d)) (pos c) y)) -/ ring
  constructor
  --> ⊢ ∫ (x : Config 2), gk b d (pos c) x * tens (vecF (VPH + c)) (vecF (VPH + c)) x * tens f (vecF (VPH + c)) x = potI (jpot c b d) (vecF (VPH + c)) f
  · rw [(integral_two_particles (by fun_prop)).1, potI]; congr 1; ext y
    --> y : Space
    --> ⊢ ∫ (z : Space), gk b d (pos c) ![y, z] * tens (vecF (VPH + c)) (vecF (VPH + c)) ![y, z] * tens f (vecF (VPH + c)) ![y, z] = jpot c b d y * ((vecF (VPH + c)).f y * f.f y)
    rw [e, ← integral_mul_const]; congr 1; ext z; simp only [gk, tens, Matrix.cons_val]; /-> z : Space  ⊢ gs b (pos c) y * gs b (pos c) z * gs d y z * ((vecF (VPH + c)).f y * (vecF (VPH + c)).f z) * (f.f y * (vecF (VPH + c)).f z) = gs b (pos c) y * (gs d y z * (gs b (pos c) z * ((vecF (VPH + c)).f z * (vecF (VPH + c)).f z))) * ((vecF (VPH + c)).f y * f.f y) -/ ring
  --> ⊢ ∫ (x : Config 2), gk b d (pos c) x * tens (vecF (VPH + c)) (vecF (VPH + c)) x * tens (vecF (VPH + c)) f x = potI (jpot c b d) (vecF (VPH + c)) f
  · rw [(integral_two_particles (by fun_prop)).2, potI]; congr 1; ext y
    --> y : Space
    --> ⊢ ∫ (y_1 : Space), gk b d (pos c) ![y_1, y] * tens (vecF (VPH + c)) (vecF (VPH + c)) ![y_1, y] * tens (vecF (VPH + c)) f ![y_1, y] = jpot c b d y * ((vecF (VPH + c)).f y * f.f y)
    rw [e, ← integral_mul_const]; congr 1; ext z; simp only [gk, tens, Matrix.cons_val, gs_comm d z]; /-> z : Space  ⊢ gs b (pos c) z * gs b (pos c) y * gs d y z * ((vecF (VPH + c)).f z * (vecF (VPH + c)).f y) * ((vecF (VPH + c)).f z * f.f y) = gs b (pos c) y * (gs d y z * (gs b (pos c) z * ((vecF (VPH + c)).f z * (vecF (VPH + c)).f z))) * ((vecF (VPH + c)).f y * f.f y) -/ ring
theorem jj {b d e} (hb : 0 ≤ b) (hd : 0 ≤ d) (he : 0 ≤ e) : potI (jpot c b d) (vecF (VPH + c)) (mulG e he (pos c) (vecF (VPH + c))) = JJ c b d e := by
  rw [jpot_pot c hb hd]; refine sum_congr rfl fun i _ => sum_congr rfl fun j _ => ?_
  --> i : ℕ;  x✝¹ : i ∈ range (VL (VPH + c));  j : ℕ;  x✝ : j ∈ range (i + 1)
  --> ⊢ JC c i j b d * potI (gs (JE c i j b d) (pos c)) (vecF (VPH + c)) … = JC c i j b d * DI c (JE c i j b d + e)
  rw [← h.di hc (add_nonneg (JE_nn c i j hb hd) he)]; simp only [potI, mulG_f, ← gs_add]; congr 2; ext; /-> x✝ : Space  ⊢ gs (JE c i j b d) (pos c) x✝ * ((vecF (VPH + c)).f x✝ * (gs e (pos c) x✝ * (vecF (VPH + c)).f x✝)) = gs (JE c i j b d) (pos c) x✝ * gs e (pos c) x✝ * ((vecF (VPH + c)).f x✝ * (vecF (VPH + c)).f x✝) -/ ring
theorem jj0 {b d} (hb : 0 ≤ b) (hd : 0 ≤ d) :
    ∫ x, gk b d (pos c) x * tens (vecF (VPH + c)) (vecF (VPH + c)) x * tens (vecF (VPH + c)) (vecF (VPH + c)) x = JJ c b d 0 := by
  rw [(h.half hc hb hd _).1, ← h.jj hc hb hd le_rfl]; /-> ⊢ potI (jpot c b d) (vecF (VPH + c)) (vecF (VPH + c)) = potI (jpot c b d) (vecF (VPH + c)) ((mulG 0 ⋯ (pos c)) (vecF (VPH + c))) -/ simp only [potI, mulG_f, gs_zero, one_mul]
omit hc in
theorem kerC_slow (θ c) : Slow (kerC θ c) := Slow.sum _ fun k hk => by
  --> ⊢ Slow fun x => θ (k / 2) * TW k * gk (TB k) (TD k) (pos c) x
  have := gk_slow (TB_nn k) (h.TD_nn (Nat.lt_succ_of_lt (mem_range.1 hk))) (pos c); /-> this : Slow (gk (TB k) (TD k) (pos c)) -/ fun_prop

theorem bound (ho : Ons.Facts) {N} (S : St N) :
    CEta c * S.γ (vecF (VPH + 6 + c)) (vecF (VPH + 6 + c)) + CPhi c * S.γ (vecF (VPH + c)) (vecF (VPH + c)) - (2 * CDel c / CP c 2 + CX2 c) / CAl c ≤
      S.mean fun x => ∑ i, ∑ j ∈ Iio i, kerC (fun _ => 1) c ![x i, x j] := by
  obtain ⟨n1, l0, t0, s0, e0⟩ := h.2.2.1 c hc
  --> n1 : VN (VPH + c) ≤ 1;  l0 : 0 < CLam c;  t0 : 0 < CP c 0;  s0 : 0 < CP c 1;  e0 : 0 < CP c 2
  have half := @h.half c hc; have jj := @h.jj c hc; have jj0 := @h.jj0 c hc
  --> half : ∀ {b d : ℝ}, 0 ≤ b → 0 ≤ d → ∀ (f : Fn), ∫ (x : Config 2), gk b d (pos c) x * tens (vecF (VPH + c)) (vecF (VPH + c)) x * tens f (vecF (VPH + c)) x = potI (jpot c b d) (vecF (VPH + c)) f ∧ ∫ (x : Config 2), gk b d (pos c) x * tens (vecF (VPH + c)) (vecF (VPH + c)) x * tens (vecF (VPH + c)) f x = potI (jpot c b d) (vecF (VPH + c)) f
  --> jj : ∀ {b d e : ℝ}, 0 ≤ b → 0 ≤ d → ∀ (he : 0 ≤ e), potI (jpot c b d) (vecF (VPH + c)) ((mulG e he (pos c)) (vecF (VPH + c))) = JJ c b d e
  --> jj0 : ∀ {b d : ℝ}, 0 ≤ b → 0 ≤ d → ∫ (x : Config 2), gk b d (pos c) x * tens (vecF (VPH + c)) (vecF (VPH + c)) x * tens (vecF (VPH + c)) (vecF (VPH + c)) x = JJ c b d 0
  have f1 := h.vf (v := c) (by omega); have f2 := h.vf (v := 6 + c) (by omega)
  --> f1 : ∀ (x : Space), (vecF (VPH + c)).f x = ∑ j ∈ range (VL (VPH + c)), VC (VPH + c) j * gs (VE (VPH + c) j) (pos (c % 6)) x
  --> f2 : ∀ (x : Space), (vecF (VPH + (6 + c))).f x = ∑ j ∈ range (VL (VPH + (6 + c))), VC (VPH + (6 + c)) j * gs (VE (VPH + (6 + c)) j) (pos ((6 + c) % 6)) x
  simp only [← add_assoc, Nat.add_mod_left, Nat.mod_eq_of_lt hc] at f1 f2
  --> f1 : ∀ (x : Space), (vecF (VPH + c)).f x = ∑ x_1 ∈ range (VL (VPH + c)), VC (VPH + c) x_1 * gs (VE (VPH + c) x_1) (pos c) x
  --> f2 : ∀ (x : Space), (vecF (VPH + 6 + c)).f x = ∑ x_1 ∈ range (VL (VPH + 6 + c)), VC (VPH + 6 + c) x_1 * gs (VE (VPH + 6 + c) x_1) (pos c) x
  have n2 := VN_eq (VPH + 6 + c)
  --> n2 : VN (VPH + 6 + c) = (ip (vecF (VPH + 6 + c))) (vecF (VPH + 6 + c))
  rw [VN_eq] at n1
  --> n1 : (ip (vecF (VPH + c))) (vecF (VPH + c)) ≤ 1
  generalize vecF (VPH + c) = φ at *
  --> φ : Fn;  n1 : (ip φ) φ ≤ 1
  --> half : ∀ {b d : ℝ}, 0 ≤ b → 0 ≤ d → ∀ (f : Fn), ∫ (x : Config 2), gk b d (pos c) x * tens φ φ x * tens f φ x = potI (jpot c b d) φ f ∧ ∫ (x : Config 2), gk b d (pos c) x * tens φ φ x * tens φ f x = potI (jpot c b d) φ f
  --> jj : ∀ {b d e : ℝ}, 0 ≤ b → 0 ≤ d → ∀ (he : 0 ≤ e), potI (jpot c b d) φ ((mulG e he (pos c)) φ) = JJ c b d e
  --> jj0 : ∀ {b d : ℝ}, 0 ≤ b → 0 ≤ d → ∫ (x : Config 2), gk b d (pos c) x * tens φ φ x * tens φ φ x = JJ c b d 0
  --> f1 : ∀ (x : Space), φ.f x = ∑ x_1 ∈ range (VL (VPH + c)), VC (VPH + c) x_1 * gs (VE (VPH + c) x_1) (pos c) x
  --> ⊢ … + CPhi c * S.γ φ φ - … ≤ …
  generalize vecF (VPH + 6 + c) = η at *
  --> η : Fn;  f2 : ∀ (x : Space), η.f x = …;  n2 : VN (VPH + 6 + c) = (ip η) η
  --> ⊢ CEta c * S.γ η η + CPhi c * S.γ φ φ - … ≤ …
  have ks := fun θ => h.kerC_slow θ c
  --> ks : ∀ (θ : ℕ → ℝ), Slow (kerC θ c)
  have td {k} (hk : k ∈ range (NKC * 2 + 1)) := h.TD_nn (mem_range.1 hk)
  --> td : ∀ {k : ℕ}, k ∈ range (NKC * 2 + 1) → 0 ≤ TD k
  have sl {k} (hk : k ∈ range (NKC * 2 + 1)) := gk_slow (TB_nn k) (td hk) (pos c)
  --> sl : ∀ {k : ℕ}, k ∈ range (NKC * 2 + 1) → Slow (gk (TB k) (TD k) (pos c))
  let Ξ (x) := ∑ k ∈ range (NKC * 2 + 1), TC c k * (gk (TB k) (TD k) (pos c) x * tens φ φ x)
  have eΞ (x) : Ξ x = kerC (TH c) c x * tens φ φ x + CP c 0 * tens φ φ x := by
    simp only [Ξ]; rw [sum_range_succ, kerC, sum_mul]; congr 1
    --> ⊢ ∑ x_1 ∈ range (NKC * 2), TC c x_1 * (gk (TB x_1) (TD x_1) (pos c) x * tens φ φ x) = ∑ i ∈ range (NKC * 2), TH c (i / 2) * TW i * gk (TB i) (TD i) (pos c) x * tens φ φ x
    · exact rsum_congr fun k hk => by rw [TC, if_neg hk.ne]; /-> k : ℕ;  hk : k < NKC * 2  ⊢ TH c (k / 2) * TW k * (gk (TB k) (TD k) (pos c) x * tens φ φ x) = TH c (k / 2) * TW k * gk (TB k) (TD k) (pos c) x * tens φ φ x -/ ring
    --> ⊢ TC c (NKC * 2) * (gk (TB (NKC * 2)) (TD (NKC * 2)) (pos c) x * tens φ φ x) = CP c 0 * tens φ φ x
    · simp [TC, TB, TD, gk]
  have nn (x : Config 2) {k} (hk : k ∈ range NKC) : 0 ≤ CW k * gs (CT k) (x 0) (x 1) * envC c (midp (x 0) (x 1)) :=
    mul_nonneg (mul_pos (ho.1.2.1 k (mem_range.1 hk)).2 (gs_pos ..)).le (envC_nn ..)
  have v0 (x) : 0 ≤ kerC (fun _ => 1) c x := by rw [kerC_eq]; /-> ⊢ 0 ≤ ∑ k ∈ range NKC, 1 * (CW k * gs (CT k) (x 0) (x 1) * envC c (midp (x 0) (x 1))) -/ exact sum_nonneg fun k hk => by rw [one_mul]; /-> k : ℕ;  hk : k ∈ range NKC  ⊢ 0 ≤ CW k * gs (CT k) (x 0) (x 1) * envC c (midp (x 0) (x 1)) -/ exact nn x hk
  --> v0 : ∀ (x : Config 2), 0 ≤ kerC (fun x => 1) c x
  have bz := bazley1 (Ξ := fun x => kerC (TH c) c x * tens φ φ x) (l := fun x => kerC (fun k => TH c k ^ 2) c x * tens φ φ x * tens φ φ x)
    (tens φ φ) (tens_rapid ..) (by have := ks (TH c); fun_prop) (ks fun _ => 1) (by have := ks fun k => TH c k ^ 2; fun_prop) (fun x y => by
      --> x : Config 2;  y : ℝ
      --> ⊢ 2 * (kerC (TH c) c x * tens φ φ x) * y ≤ kerC (fun x => 1) c x * y ^ 2 + kerC (fun k => TH c k ^ 2) c x * tens φ φ x * tens φ φ x
      simp only [kerC_eq, sum_mul, mul_sum, ← sum_add_distrib]
      --> ⊢ ∑ i ∈ range NKC, 2 * (TH c i * (CW i * gs (CT i) (x 0) (x 1) * envC c (midp (x 0) (x 1))) * tens φ φ x) * y ≤ ∑ x_1 ∈ range NKC, (1 * (CW x_1 * gs (CT x_1) (x 0) (x 1) * envC c (midp (x 0) (x 1))) * y ^ 2 + TH c x_1 ^ 2 * (CW x_1 * gs (CT x_1) (x 0) (x 1) * envC c (midp (x 0) (x 1))) * tens φ φ x * tens φ φ x)
      exact sum_le_sum fun k hk => by linarith [mul_nonneg (nn x hk) (sq_nonneg (y - TH c k * tens φ φ x))]) v0 (L := CLam c) (by
      --> ⊢ ∫ (x : Config 2), kerC (fun k => TH c k ^ 2) c x * tens φ φ x * tens φ φ x = CLam c
      simp only [kerC, sum_mul]
      --> ⊢ ∫ (x : Config 2), ∑ i ∈ range (NKC * 2), TH c (i / 2) ^ 2 * TW i * gk (TB i) (TD i) (pos c) x * tens φ φ x * tens φ φ x = CLam c
      have up {k} (hk : k ∈ range (NKC * 2)) : k ∈ range (NKC * 2 + 1) := mem_range.2 (Nat.lt_succ_of_lt (mem_range.1 hk))
      rw [integral_finsetSum _ fun k hk => by have := sl (up hk); /-> k : ℕ;  hk : k ∈ range (NKC * 2);  this : Slow (gk (TB k) (TD k) (pos c))  ⊢ Integrable (fun x => TH c (k / 2) ^ 2 * TW k * gk (TB k) (TD k) (pos c) x * tens φ φ x * tens φ φ x) volume -/ fun_prop]
      --> ⊢ ∑ i ∈ range (NKC * 2), ∫ (a : Config 2), TH c (i / 2) ^ 2 * TW i * gk (TB i) (TD i) (pos c) a * tens φ φ a * tens φ φ a = CLam c
      refine sum_congr rfl fun k hk => ?_
      --> k : ℕ;  hk : k ∈ range (NKC * 2)
      --> ⊢ ∫ (a : Config 2), TH c (k / 2) ^ 2 * TW k * gk (TB k) (TD k) (pos c) a * tens φ φ a * tens φ φ a = TH c (k / 2) ^ 2 * TW k * JJ c (TB k) (TD k) 0
      rw [← jj0 (TB_nn k) (td (up hk)), ← integral_const_mul]; simp only [mul_assoc]) l0 t0 s0
  --> bz : ∀ (u : Config 2 → ℝ), Test u → (∫ (x : Config 2), (kerC (TH c) c x * tens φ φ x + CP c 0 * tens φ φ x) * u x) ^ 2 ≤ (CLam c * (1 + CP c 0 / CP c 1) * ∫ (x : Config 2), kerC (fun x => 1) c x * u x ^ 2) + CP c 0 * (CP c 0 + CP c 1) * (∫ (x : Config 2), tens φ φ x * u x) ^ 2
  have pt : Tempered fun y => ∑ k ∈ range (NKC * 2 + 1), TC c k * jpot c (TB k) (TD k) y := .sum _ fun k hk => (Tempered.const _).mul (jpot_t c (TB_nn k) (td hk))
  obtain ⟨e, he⟩ : ∃ e : Fn, ∀ f, ip e f = ∑ k ∈ range (NKC * 2 + 1), TC c k * potI (jpot c (TB k) (TD k)) φ f :=
    ⟨Fn.of fun y => (∑ k ∈ range (NKC * 2 + 1), TC c k * jpot c (TB k) (TD k) y) * φ.f y, fun f => by
      --> f : Fn
      --> ⊢ (ip (Fn.of fun y => (∑ k ∈ range (NKC * 2 + 1), TC c k * jpot c (TB k) (TD k) y) * φ.f y)) f = ∑ k ∈ range (NKC * 2 + 1), TC c k * potI (jpot c (TB k) (TD k)) φ f
      rw [← potI_sum _ _ _ fun k hk => (jpot_t c (TB_nn k) (td hk)).slow.weight, ip_apply, Fn.of_f (φ.trial.tempered_mul pt)]; /-> ⊢ ∫ (x : Space), (fun x => (∑ k ∈ range (NKC * 2 + 1), TC c k * jpot c (TB k) (TD k) x) * φ.f x) x * f.f x = potI (fun x => ∑ i ∈ range (NKC * 2 + 1), TC c i * jpot c (TB i) (TD i) x) φ f -/ simp only [potI, mul_assoc]⟩
  have dl : CDel c = ip (e - η) (e - η) := by
    rw [show ip (e - η) (e - η) = ip e (e - (2 : ℝ) • η) + ip η η by simp [ip_comm η e]; ring, CDel, n2, he]
    --> ⊢ ∑ k ∈ range (NKC * 2 + 1), TC c k * ∑ i ∈ range (VL (VPH + c)), ∑ j ∈ range (i + 1), JC c i j (TB k) (TD k) * CQ c (JE c i j (TB k) (TD k)) + (ip η) η = ∑ k ∈ range (NKC * 2 + 1), TC c k * potI (jpot c (TB k) (TD k)) φ (e - 2 • η) + (ip η) η
    congr 1; refine sum_congr rfl fun k hk => ?_
    --> k : ℕ;  hk : k ∈ range (NKC * 2 + 1)
    --> ⊢ TC c k * ∑ i ∈ range (VL (VPH + c)), ∑ j ∈ range (i + 1), JC c i j (TB k) (TD k) * CQ c (JE c i j (TB k) (TD k)) = TC c k * potI (jpot c (TB k) (TD k)) φ (e - 2 • η)
    rw [jpot_pot c (TB_nn k) (td hk)]; congr 1; refine sum_congr rfl fun i _ => sum_congr rfl fun j _ => ?_
    --> i : ℕ;  x✝¹ : i ∈ range (VL (VPH + c));  j : ℕ;  x✝ : j ∈ range (i + 1)
    --> ⊢ … = JC c i j (TB k) (TD k) * potI (gs (JE c i j (TB k) (TD k)) (pos c)) φ (e - 2 • η)
    have a0 := JE_nn c i j (TB_nn k) (td hk)
    --> a0 : 0 ≤ JE c i j (TB k) (TD k)
    generalize JE c i j (TB k) (TD k) = a at *
    --> a : ℝ;  a0 : 0 ≤ a
    --> ⊢ JC c i j (TB k) (TD k) * CQ c a = JC c i j (TB k) (TD k) * potI (gs a (pos c)) φ (e - 2 • η)
    rw [show potI (gs a (pos c)) φ (e - (2 : ℝ) • η) = ip (e - (2 : ℝ) • η) (mulG a a0 (pos c) φ) by
      simp only [potI, ip_apply, mulG_f]; congr 1; ext; ring, map_sub, LinearMap.sub_apply, he, CQ, map_smul, LinearMap.smul_apply, smul_eq_mul]
    --> ⊢ JC c i j (TB k) (TD k) * (∑ l ∈ range (NKC * 2 + 1), TC c l * JJ c (TB l) (TD l) a - 2 * ∑ i ∈ range (VL (VPH + c)), VC (VPH + c) i * ∑ j ∈ range (VL (VPH + 6 + c)), VC (VPH + 6 + c) j * Vol (VE (VPH + 6 + c) j + (VE (VPH + c) i + a))) = JC c i j (TB k) (TD k) * (∑ k ∈ range (NKC * 2 + 1), TC c k * potI (jpot c (TB k) (TD k)) φ ((mulG a a0 (pos c)) φ) - 2 * (ip η) ((mulG a a0 (pos c)) φ))
    congr 2
    --> ⊢ ∑ l ∈ range (NKC * 2 + 1), TC c l * JJ c (TB l) (TD l) a = ∑ k ∈ range (NKC * 2 + 1), TC c k * potI (jpot c (TB k) (TD k)) φ ((mulG a a0 (pos c)) φ)
    · exact sum_congr rfl fun l hl => by rw [jj (TB_nn l) (td hl)]
    --> ⊢ … = 2 * (ip η) ((mulG a a0 (pos c)) φ)
    · congr 1
      --> ⊢ … = (ip η) ((mulG a a0 (pos c)) φ)
      rw [ip_apply, show (fun x => η.f x * (mulG a a0 (pos c) φ).f x) = fun x =>
        (∑ i ∈ range (VL (VPH + c)), VC (VPH + c) i * gs (VE (VPH + c) i + a) (pos c) x) * η.f x by
          ext x; simp only [mulG_f, ← gs_add, ← mul_assoc, ← sum_mul, ← f1]; /-> x : Space  ⊢ η.f x * gs a (pos c) x * φ.f x = φ.f x * gs a (pos c) x * η.f x -/ ring]
      --> ⊢ … = ∫ (x : Space), (∑ i ∈ range (VL (VPH + c)), VC (VPH + c) i * gs (VE (VPH + c) i + a) (pos c) x) * η.f x
      simp only [f2]
      --> ⊢ … = ∫ (x : Space), … * ∑ x_1 ∈ range (VL (VPH + 6 + c)), VC (VPH + 6 + c) x_1 * gs (VE (VPH + 6 + c) x_1) (pos c) x
      have q (i) : 0 ≤ VE (VPH + c) i + a := add_nonneg (Ex_pos _).le a0
      have p (j) : 0 < VE (VPH + 6 + c) j := Ex_pos _
      rw [integral_sum_mul_sum _ _ _ _ fun i _ j _ => ((gs_trial (p j) _).rapid.slow_mul (gs_slow (q i) _)).integrable]
      --> ⊢ … = ∑ i ∈ range (VL (VPH + c)), ∑ j ∈ range (VL (VPH + 6 + c)), (VC (VPH + c) i * ∫ (x : Space), gs (VE (VPH + c) i + a) (pos c) x * gs (VE (VPH + 6 + c) j) (pos c) x) * VC (VPH + 6 + c) j
      simp only [mul_sum]; /-> ⊢ ∑ x ∈ range (VL (VPH + c)), ∑ i ∈ range (VL (VPH + 6 + c)), VC (VPH + c) x * (VC (VPH + 6 + c) i * Vol (VE (VPH + 6 + c) i + (VE (VPH + c) x + a))) = … -/ exact sum_congr rfl fun i _ => sum_congr rfl fun j _ => by rw [gs_int2 (p j) (q i), Vol_eq]; simp [gs]; /-> x✝³ : i✝ ∈ range (VL (VPH + c));  x✝² : j✝ ∈ range (i✝ + 1);  x✝ : j ∈ range (VL (VPH + 6 + c))  ⊢ VC (VPH + c) i * (VC (VPH + 6 + c) j * Vol (VE (VPH + 6 + c) j + (VE (VPH + c) i + a))) = VC (VPH + c) i * Vol (VE (VPH + 6 + c) j + (VE (VPH + c) i + a)) * VC (VPH + 6 + c) j -/ ring
  have fin (f : Fn) (T : Config 2 → ℝ) (hT : Rapid T) (H : ∀ k ∈ range (NKC * 2 + 1), ∫ x, gk (TB k) (TD k) (pos c) x * tens φ φ x * T x = potI (jpot c (TB k) (TD k)) φ f) :
      2 * ((∫ x, Ξ x * T x) - ip η f) ≤ CDel c + ip f f := by
    simp only [Ξ, sum_mul, mul_assoc (TC c _)]
    --> ⊢ 2 * ((∫ (x : Config 2), ∑ x_1 ∈ range (NKC * 2 + 1), TC c x_1 * (gk (TB x_1) (TD x_1) (pos c) x * tens φ φ x * T x)) - (ip η) f) ≤ CDel c + (ip f) f
    rw [integral_finsetSum _ fun k hk => by have := sl hk; fun_prop, sum_congr rfl fun k hk => by rw [integral_const_mul, H k hk], ← he, dl,
      ← LinearMap.sub_apply, ← map_sub]
    --> ⊢ 2 * (ip (e - η)) f ≤ (ip (e - η)) (e - η) + (ip f) f
    generalize e - η = d
    --> d : Fn  ⊢ 2 * (ip d) f ≤ (ip d) d + (ip f) f
    have := ip_nonneg (d - f); simp [ip_comm f d] at this; /-> this : (ip d) f ≤ (ip d) d - (ip d) f + (ip f) f -/ linarith
  have key := S.core φ η n1 (Ξ := Ξ) (AP.sum _ fun k hk => (AP_gk (TB_nn k) (td hk) (pos c) φ).mul _) (ks fun _ => 1)
    (α := CAl c) (β := CP c 0 * (CP c 0 + CP c 1)) (by positivity) e0 (fun u hu => by simp only [eΞ]; /-> u : Config 2 → ℝ;  hu : Test u  ⊢ (∫ (x : Config 2), (kerC (TH c) c x * tens φ φ x + CP c 0 * tens φ φ x) * u x) ^ 2 ≤ (CAl c * ∫ (x : Config 2), kerC (fun x => 1) c x * u x ^ 2) + CP c 0 * (CP c 0 + CP c 1) * (∫ (x : Config 2), tens φ φ x * u x) ^ 2 -/ exact bz u hu)
    (fun f => fin f _ (tens_rapid ..) fun k hk => (half (TB_nn k) (td hk) f).1) (fun f => fin f _ (tens_rapid ..) fun k hk => (half (TB_nn k) (td hk) f).2)
  --> key : (1 - CP c 2) * S.γ η η - CP c 0 * (CP c 0 + CP c 1) / 2 * S.γ φ φ - 2 * CDel c / CP c 2 - ∫ (x : Config 2), Ξ x * Ξ x ≤ CAl c * ∑ i with spin S.up i = 0, ∑ j with spin S.up j = 1 ∧ j ≠ i, S.mean fun x => kerC (fun x => 1) c ![x i, x j]
  rw [show ∫ x, Ξ x * Ξ x = CX2 c by
    rw [integral_sum_mul_sum _ _ _ _ fun k hk l hl => by have := sl hk; have := sl hl; /-> k : ℕ;  hk : k ∈ range (NKC * 2 + 1);  l : ℕ;  hl : l ∈ range (NKC * 2 + 1);  this✝ : Slow (gk (TB k) (TD k) (pos c));  this : Slow (gk (TB l) (TD l) (pos c))  ⊢ Integrable (fun x => gk (TB k) (TD k) (pos c) x * tens φ φ x * (gk (TB l) (TD l) (pos c) x * tens φ φ x)) volume -/ fun_prop]
    --> ⊢ ∑ i ∈ range (NKC * 2 + 1), ∑ j ∈ range (NKC * 2 + 1), (TC c i * ∫ (x : Config 2), gk (TB i) (TD i) (pos c) x * tens φ φ x * (gk (TB j) (TD j) (pos c) x * tens φ φ x)) * TC c j = CX2 c
    refine sum_congr rfl fun k hk => sum_congr rfl fun l hl => ?_
    --> k : ℕ;  hk : k ∈ range (NKC * 2 + 1);  l : ℕ;  hl : l ∈ range (NKC * 2 + 1)
    --> ⊢ (TC c k * ∫ (x : Config 2), gk (TB k) (TD k) (pos c) x * tens φ φ x * (gk (TB l) (TD l) (pos c) x * tens φ φ x)) * TC c l = TC c k * JJ c (TB k + TB l) (TD k + TD l) 0 * TC c l
    rw [← jj0 (add_nonneg (TB_nn k) (TB_nn l)) (add_nonneg (td hk) (td hl))]; congr 3; ext x; simp only [gk, ← gs_add]; ring] at key
  --> key : … - CX2 c ≤ …
  have al : 0 < CAl c := by unfold CAl; /-> ⊢ 0 < CLam c * (1 + CP c 0 / CP c 1) -/ positivity
  have wv := pair_weight (N := N) (ks fun _ => 1)
  --> wv : ∀ (i j : Fin N), Weight fun x => kerC (fun x => 1) c ![x i, x j]
  rw [S.mean_sum _ fun i _ => .sum _ fun j _ => wv i j]
  --> ⊢ … ≤ ∑ i, S.mean fun x => ∑ i_1 < i, kerC (fun x => 1) c ![x i, x i_1]
  simp only [fun i => S.mean_sum (Iio i) fun j _ => wv i j]
  --> ⊢ … ≤ ∑ x, ∑ i < x, S.mean fun x_1 => kerC (fun x => 1) c ![x_1 x, x_1 i]
  refine le_trans (le_trans (le_of_eq ?_) ((div_le_iff₀' al).2 key)) (opp_le _ _ (fun i j => integral_nonneg fun x => mul_nonneg (v0 _) (sq_nonneg _)) fun i j => ?_)
  --> ⊢ … = ((1 - CP c 2) * S.γ η η - CP c 0 * (CP c 0 + CP c 1) / 2 * S.γ φ φ - 2 * CDel c / CP c 2 - CX2 c) / CAl c
  · simp only [CEta, CPhi]; /-> ⊢ (1 - CP c 2) / CAl c * S.γ η η + -(CP c 0 * (CP c 0 + CP c 1) / 2) / CAl c * S.γ φ φ - … = … -/ ring
  --> i j : Fin N
  --> ⊢ (S.mean fun x => kerC (fun x => 1) c ![x i, x j]) = S.mean fun x => kerC (fun x => 1) c ![x j, x i]
  · congr 1; ext x; /-> x : Config N  ⊢ kerC (fun x => 1) c ![x i, x j] = kerC (fun x => 1) c ![x j, x i] -/ simp only [kerC_eq, Matrix.cons_val, midp, add_comm (x i), gs_comm _ (x i)]
end CoreN.Facts
end
end

-- Module Box3
section
noncomputable section
open QM Finset

theorem hoeff2 {θ : ℝ} (h0 : 0 ≤ θ) (h1 : θ ≤ 1) (d : ℝ) :
    (1 - θ) * Real.exp (d * -θ) + θ * Real.exp (d * (1 - θ)) ≤ Real.exp (d ^ 2 / 8) := …  -- left out, as it's proved elsewhere

/-- A value at a node, so that interpolation bounds a Gaussian. -/
def nodeV (neg : Prop) [Decidable neg] (a H y : ℝ) : ℝ :=
  Real.exp (a * (if neg then H * H / 4 - y * y else -(y * y + a * (H * (2 * |y| + H)) ^ 2 / 8)))

theorem node_up {a θ : ℝ} (ha : 0 ≤ a) (h0 : 0 ≤ θ) (h1 : θ ≤ 1) (H y : ℝ) :
    Real.exp (-a * (y + θ * H) ^ 2) ≤ (1 - θ) * nodeV True a H y + θ * nodeV True a H (y + H) := by
  refine le_trans (Real.exp_le_exp.2 ?_) (convexOn_exp.2 (Set.mem_univ _) (Set.mem_univ _) (sub_nonneg.2 h1) h0 (by ring))
  --> ⊢ -a * (y + θ * H) ^ 2 ≤ (1 - θ) • (a * if True then H * H / 4 - y * y else -(y * y + a * (H * (2 * |y| + H)) ^ 2 / 8)) + θ • (a * if True then H * H / 4 - (y + H) * (y + H) else -((y + H) * (y + H) + a * (H * (2 * |y + H| + H)) ^ 2 / 8))
  simp only [if_true, smul_eq_mul]
  --> ⊢ -a * (y + θ * H) ^ 2 ≤ (1 - θ) * (a * (H * H / 4 - y * y)) + θ * (a * (H * H / 4 - (y + H) * (y + H)))
  linarith [mul_nonneg ha (sq_nonneg (H * (θ - 1 / 2)))]

theorem node_lo {a θ H : ℝ} (ha : 0 ≤ a) (hH : 0 ≤ H) (h0 : 0 ≤ θ) (h1 : θ ≤ 1) (y : ℝ) :
    (1 - θ) * nodeV False a H y + θ * nodeV False a H (y + H) ≤ Real.exp (-a * (y + θ * H) ^ 2) := by
  have h2 := sub_nonneg.2 h1
  --> h2 : 0 ≤ 1 - θ
  have := mul_le_mul_of_nonneg_right (hoeff2 h0 h1 (-a * H * (2 * y + H)))
    (Real.exp_pos (-a * (y + θ * H) ^ 2 - (-a * H * (2 * y + H)) ^ 2 / 8)).le
  --> this : ((1 - θ) * Real.exp (-a * H * (2 * y + H) * -θ) + θ * Real.exp (-a * H * (2 * y + H) * (1 - θ))) * Real.exp (-a * (y + θ * H) ^ 2 - (-a * H * (2 * y + H)) ^ 2 / 8) ≤ Real.exp ((-a * H * (2 * y + H)) ^ 2 / 8) * Real.exp (-a * (y + θ * H) ^ 2 - (-a * H * (2 * y + H)) ^ 2 / 8)
  rw [add_mul, mul_assoc (1 - θ), mul_assoc θ] at this
  --> this : (1 - θ) * (… * …) + θ * (Real.exp (-a * H * (2 * y + H) * (1 - θ)) * …) ≤ Real.exp ((-a * H * (2 * y + H)) ^ 2 / 8) * Real.exp (-a * (y + θ * H) ^ 2 - (-a * H * (2 * y + H)) ^ 2 / 8)
  simp only [← Real.exp_add, add_sub_cancel] at this
  --> this : (1 - θ) * Real.exp (-a * H * (2 * y + H) * -θ + …) + θ * Real.exp (-a * H * (2 * y + H) * (1 - θ) + …) ≤ Real.exp (-a * (y + θ * H) ^ 2)
  have p : 0 ≤ a * H ^ 2 * θ * (1 - θ) := by positivity
  have q (z : ℝ) (h : |2 * y + H| ≤ 2 * |z| + H) :=
    mul_le_mul_of_nonneg_left (sq_le_sq' (abs_le.1 h).1 (abs_le.1 h).2) (sq_nonneg (a * H))
  --> q : ∀ (z : ℝ), |2 * y + H| ≤ 2 * |z| + H → (a * H) ^ 2 * (2 * y + H) ^ 2 ≤ (a * H) ^ 2 * (2 * |z| + H) ^ 2
  refine le_trans (add_le_add (mul_le_mul_of_nonneg_left (Real.exp_le_exp.2 ?_) h2) (mul_le_mul_of_nonneg_left (Real.exp_le_exp.2 ?_) h0)) this
  --> ⊢ (a * if False then H * H / 4 - y * y else -(y * y + a * (H * (2 * |y| + H)) ^ 2 / 8)) ≤ -a * H * (2 * y + H) * -θ + (-a * (y + θ * H) ^ 2 - (-a * H * (2 * y + H)) ^ 2 / 8)
  · rw [if_neg id]; /-> ⊢ a * -(y * y + a * (H * (2 * |y| + H)) ^ 2 / 8) ≤ -a * H * (2 * y + H) * -θ + (-a * (y + θ * H) ^ 2 - (-a * H * (2 * y + H)) ^ 2 / 8) -/ linarith [q y (by grind)]
  --> ⊢ (a * if False then H * H / 4 - (y + H) * (y + H) else -((y + H) * (y + H) + a * (H * (2 * |y + H| + H)) ^ 2 / 8)) ≤ -a * H * (2 * y + H) * (1 - θ) + (-a * (y + θ * H) ^ 2 - (-a * H * (2 * y + H)) ^ 2 / 8)
  · rw [if_neg id]; /-> ⊢ a * -((y + H) * (y + H) + a * (H * (2 * |y + H| + H)) ^ 2 / 8) ≤ -a * H * (2 * y + H) * (1 - θ) + (-a * (y + θ * H) ^ 2 - (-a * H * (2 * y + H)) ^ 2 / 8) -/ linarith [q (y + H) (by grind)]

theorem far_le {c a d : ℝ} (ha : 0 ≤ a) {A x : Space} (h : d ≤ ‖x - A‖ ^ 2) :
    (if c < 0 then c * Real.exp (-a * d) else 0) ≤ c * gs a A x := by
  split_ifs with hc
  --> hc : c < 0  ⊢ c * Real.exp (-a * d) ≤ c * gs a A x
  · exact mul_le_mul_of_nonpos_left (Real.exp_le_exp.2 (by nlinarith)) hc.le
  --> hc : ¬c < 0  ⊢ 0 ≤ c * gs a A x
  · exact mul_nonneg (not_lt.1 hc) (gs_pos ..).le

theorem leaf_ok (C : ℝ) (n K : ℕ) (c a far : ℕ → ℝ) (A : ℕ → Space) (near : ℕ → ℕ) (ha : ∀ j < n, 0 ≤ a j) (lo : Fin 3 → ℝ) {H : ℝ}
    (hH : 0 < H) (hK : 0 < K) (x : Space) (hx : ∀ d, lo d ≤ x d ∧ x d ≤ lo d + K * H)
    (hf : ∀ j < n, far j ≤ c j * gs (a j) (A j) x)
    (h : ∀ i < K + 1, ∀ k < K + 1, ∀ l < K + 1, 0 ≤ C + ∑ j ∈ range n, (if near j = 0 then far j else
      c j * nodeV (c j < 0) (a j) H (lo 0 + i * H - A j 0) * nodeV (c j < 0) (a j) H (lo 1 + k * H - A j 1) *
        nodeV (c j < 0) (a j) H (lo 2 + l * H - A j 2))) : 0 ≤ C + ∑ j ∈ range n, c j * gs (a j) (A j) x := by
  have ex (d : Fin 3) : ∃ i < K, ∃ θ : ℝ, 0 ≤ θ ∧ θ ≤ 1 ∧ x d = lo d + i * H + θ * H := by
    obtain ⟨h1, h2⟩ := hx d
    --> h1 : lo d ≤ x.ofLp d;  h2 : x.ofLp d ≤ lo d + ↑K * H
    clear h hx
    induction K with
    --> hK : 0 < 0;  h2 : x.ofLp d ≤ lo d + ↑0 * H
    --> ⊢ ∃ i < 0, ∃ θ, 0 ≤ θ ∧ θ ≤ 1 ∧ x.ofLp d = lo d + ↑i * H + θ * H
    | zero => omega
    | succ K ih =>
      --> ih : 0 < K → x.ofLp d ≤ lo d + ↑K * H → ∃ i < K, ∃ θ, 0 ≤ θ ∧ θ ≤ 1 ∧ x.ofLp d = lo d + ↑i * H + θ * H
      --> hK : 0 < K + 1;  h2 : x.ofLp d ≤ lo d + ↑(K + 1) * H
      --> ⊢ ∃ i < K + 1, ∃ θ, 0 ≤ θ ∧ θ ≤ 1 ∧ x.ofLp d = lo d + ↑i * H + θ * H
      by_cases q : lo d + K * H ≤ x d
      --> q : lo d + ↑K * H ≤ x.ofLp d
      · push_cast at h2
        --> h2 : x.ofLp d ≤ lo d + (↑K + 1) * H
        exact ⟨K, by omega, (x d - (lo d + K * H)) / H, div_nonneg (by linarith) hH.le, (div_le_one hH).2 (by linarith), by field_simp; /-> ⊢ x.ofLp d = lo d + ↑K * H + (x.ofLp d - (lo d + ↑K * H)) -/ ring⟩
      --> q : ¬lo d + ↑K * H ≤ x.ofLp d
      · obtain ⟨i, a, b⟩ := ih (Nat.pos_of_ne_zero (by rintro rfl; simp at q; linarith)) (not_le.1 q).le
        --> ha : ∀ j < n, 0 ≤ a✝ j;  hf : ∀ j < n, far j ≤ c j * gs (a✝ j) (A j) x;  i : ℕ;  a : i < K
        --> b : ∃ θ, 0 ≤ θ ∧ θ ≤ 1 ∧ x.ofLp d = lo d + ↑i * H + θ * H
        exact ⟨i, by omega, b⟩
  choose i hi θ t0 t1 e using ex
  --> i : Fin 3 → ℕ;  hi : ∀ (d : Fin 3), i d < K;  θ : Fin 3 → ℝ;  t0 : ∀ (d : Fin 3), 0 ≤ θ d
  --> t1 : ∀ (d : Fin 3), θ d ≤ 1;  e : ∀ (d : Fin 3), x.ofLp d = lo d + ↑(i d) * H + θ d * H
  let I (d : Fin 3) (f : ℕ → ℝ) := (1 - θ d) * f (i d) + θ d * f (i d + 1)
  have In (d f) (p : ∀ i < K + 1, 0 ≤ f i) : 0 ≤ I d f :=
    add_nonneg (mul_nonneg (sub_nonneg.2 (t1 d)) (p _ (by have := hi d; omega))) (mul_nonneg (t0 d) (p _ (by have := hi d; /-> d : Fin 3;  f : ℕ → ℝ;  p : ∀ i < K + 1, 0 ≤ f i;  this : i d < K  ⊢ i d + 1 < K + 1 -/ omega)))
  have Is (d) (f : ℕ → ℕ → ℝ) : I d (fun i => C + ∑ j ∈ range n, f i j) = C + ∑ j ∈ range n, I d fun i => f i j := by
    simp only [I, ← mul_sum, sum_add_distrib]; /-> ⊢ (1 - θ d) * (C + ∑ j ∈ range n, f (i d) j) + θ d * (C + ∑ j ∈ range n, f (i d + 1) j) = C + ((1 - θ d) * ∑ j ∈ range n, f (i d) j + θ d * ∑ i_1 ∈ range n, f (i d + 1) i_1) -/ ring
  have := In 0 _ fun i hi => In 1 _ fun k hk => In 2 _ (h i hi k hk)
  --> this : 0 ≤ I 0 fun i => I 1 fun k => I 2 fun i_1 => C + ∑ j ∈ range n, if near j = 0 then far j else c j * nodeV (c j < 0) (a j) H (lo 0 + ↑i * H - (A j).ofLp 0) * nodeV (c j < 0) (a j) H (lo 1 + ↑k * H - (A j).ofLp 1) * nodeV (c j < 0) (a j) H (lo 2 + ↑i_1 * H - (A j).ofLp 2)
  simp only [Is] at this
  --> this : 0 ≤ C + ∑ j ∈ range n, I 0 fun i => I 1 fun i_1 => I 2 fun i_2 => if near j = 0 then far j else … * nodeV (c j < 0) (a j) H (lo 1 + ↑i_1 * H - (A j).ofLp 1) * nodeV (c j < 0) (a j) H (lo 2 + ↑i_2 * H - (A j).ofLp 2)
  refine this.trans (add_le_add le_rfl (sum_le_sum fun j hj => ?_))
  --> j : ℕ;  hj : j ∈ range n
  --> ⊢ (I 0 fun i => I 1 fun i_1 => I 2 fun i_2 => if near j = 0 then far j else c j * nodeV (c j < 0) (a j) H (lo 0 + ↑i * H - (A j).ofLp 0) * nodeV (c j < 0) (a j) H (lo 1 + ↑i_1 * H - (A j).ofLp 1) * nodeV (c j < 0) (a j) H (lo 2 + ↑i_2 * H - (A j).ofLp 2)) ≤ c j * gs (a j) (A j) x
  have hj := mem_range.1 hj
  --> hj : j < n
  by_cases q : near j = 0
  --> q : near j = 0
  · simp only [q, if_true, I]; /-> ⊢ (1 - θ 0) * ((1 - θ 1) * ((1 - θ 2) * far j + θ 2 * far j) + θ 1 * ((1 - θ 2) * far j + θ 2 * far j)) + θ 0 * ((1 - θ 1) * ((1 - θ 2) * far j + θ 2 * far j) + θ 1 * ((1 - θ 2) * far j + θ 2 * far j)) ≤ c j * gs (a j) (A j) x -/ linarith [hf j hj]
  --> q : ¬near j = 0
  simp only [q, if_false]
  --> ⊢ (I 0 fun i => I 1 fun i_1 => I 2 fun i_2 => …) ≤ c j * gs (a j) (A j) x
  let V (d) := I d fun i => nodeV (c j < 0) (a j) H (lo d + i * H - A j d)
  have V0 (d) : 0 ≤ V d := In d (fun i => nodeV (c j < 0) (a j) H (lo d + i * H - A j d)) fun _ _ => by unfold nodeV; /-> d : Fin 3;  x✝ : x✝¹ < K + 1  ⊢ 0 ≤ Real.exp (a j * if c j < 0 then H * H / 4 - (lo d + ↑x✝¹ * H - (A j).ofLp d) * (lo d + ↑x✝¹ * H - (A j).ofLp d) else -((lo d + ↑x✝¹ * H - (A j).ofLp d) * (lo d + ↑x✝¹ * H - (A j).ofLp d) + a j * (H * (2 * |lo d + ↑x✝¹ * H - (A j).ofLp d| + H)) ^ 2 / 8)) -/ positivity
  refine le_trans (le_of_eq (by simp only [V, I]; ring)) (show c j * (V 0 * V 1 * V 2) ≤ _ from ?_)
  --> ⊢ c j * (V 0 * V 1 * V 2) ≤ c j * gs (a j) (A j) x
  rw [← Fin.prod_univ_three, gs, HermiteGaussian.exp_norm_sq]
  --> ⊢ c j * ∏ i, V i ≤ c j * ∏ k, Real.exp (-a j * (x - A j).ofLp k ^ 2)
  have e1 (d) : (x - A j) d = lo d + i d * H - A j d + θ d * H := by rw [PiLp.sub_apply, e]; /-> ⊢ lo d + ↑(i d) * H + θ d * H - (A j).ofLp d = lo d + ↑(i d) * H - (A j).ofLp d + θ d * H -/ ring
  have e2 (d) : lo d + (i d + 1 : ℕ) * H - A j d = lo d + i d * H - A j d + H := by push_cast; /-> ⊢ lo d + (↑(i d) + 1) * H - (A j).ofLp d = lo d + ↑(i d) * H - (A j).ofLp d + H -/ ring
  by_cases s : c j < 0
  --> s : c j < 0
  · refine mul_le_mul_of_nonpos_left (prod_le_prod (fun _ _ => (Real.exp_pos _).le) fun d _ => ?_) s.le
    --> d : Fin 3;  x✝ : d ∈ univ  ⊢ Real.exp (-a j * (x - A j).ofLp d ^ 2) ≤ V d
    simpa only [V, I, e1, e2, nodeV, s] using node_up (ha j hj) (t0 d) (t1 d) H (lo d + i d * H - A j d)
  --> s : ¬c j < 0
  · refine mul_le_mul_of_nonneg_left (prod_le_prod (fun d _ => V0 d) fun d _ => ?_) (not_lt.1 s)
    --> d : Fin 3;  x✝ : d ∈ univ  ⊢ V d ≤ Real.exp (-a j * (x - A j).ofLp d ^ 2)
    simpa only [V, I, e1, e2, nodeV, s] using node_lo (ha j hj) hH.le (t0 d) (t1 d) (lo d + i d * H - A j d)
end
end

-- Module Chk
def Chk.Facts : Prop :=
  (∀ «q» : ℕ, «q» < (Numerics.«NK» + (3 : ℕ)) → (∀ «j» : ℕ, «j» < (Numerics.«CN» «q») → (((0 : ℝ) ≤ (Numerics.«CE» «q» «j»)) ∧ (∀ «d» : ℕ, «d» < (3 : ℕ) → ((|(Numerics.«Cen» (Numerics.«CI0» «q» «j») «d»)|) ≤ (16 : ℝ)))))) ∧
  (∀ «q» : ℕ, «q» < (Numerics.«NK» + (3 : ℕ)) → … (the rest restates the numerics in Lean)
section
noncomputable section
open QM Finset Numerics

theorem Leaf_ok {n : ℕ} (ha : ∀ j < CN (NQ n), 0 ≤ CE (NQ n) j) (hK : 0 < ND n) (hW : 0 < NW n) (h : Leaf n = 0) (x : Space)
    (hx : ∀ d : Fin 3, NO n d ≤ x d ∧ x d ≤ NO n d + NW n) :
    0 ≤ CK (NQ n) + ∑ j ∈ range (CN (NQ n)), CC (NQ n) j * gs (CE (NQ n) j) (pos (CI0 (NQ n) j)) x := by
  unfold Leaf at h
  extract_lets q H top dis near val grp rest term at h
  --> q : ℕ;  H : ℝ;  top dis : ℕ → ℝ;  near : ℕ → ℕ;  val : ℕ → ℕ → ℕ → ℝ;  grp : ℕ → ℕ;  rest : ℝ
  --> term : ℕ → ℕ → ℕ → ℕ → ℝ
  --> h : (∑ i ∈ range (ND n + 1), ∑ k ∈ range (ND n + 1), ∑ l ∈ range (ND n + 1), if 0 ≤ rest + ∑ g ∈ range (CN q / 8 + 1), if grp g = 0 then 0 else ∑ m ∈ range 8, term (g * 8 + m) i k l then 0 else 1) = 0
  have K0 : (0 : ℝ) < ND n := Nat.cast_pos.2 hK
  refine leaf_ok (CK q) (CN q) (ND n) (CC q) (CE q) (fun j => Far (CC q j) (CE q j) (dis j)) (fun j => pos (CI0 q j)) near ha (fun d => NO n d)
    (H := H) (div_pos hW K0) hK x (by simpa only [H, mul_div_cancel₀ _ K0.ne'] using hx) (fun j hj => far_le (ha j hj) ?_) fun i hi k hk l hl => ?_
  --> j : ℕ;  hj : j < CN q  ⊢ dis j ≤ ‖x - pos (CI0 q j)‖ ^ 2
  · rw [EuclideanSpace.norm_sq_eq]; simp only [dis, sum_range]
    --> ⊢ ∑ i, Gap (Cen (CI0 q j) ↑i) (NO n ↑i) (top ↑i) ≤ ∑ x_1, ‖(x - pos (CI0 q j)).ofLp x_1‖ ^ 2
    refine sum_le_sum fun d _ => ?_
    --> d : Fin 3;  x✝ : d ∈ univ
    --> ⊢ Gap (Cen (CI0 q j) ↑d) (NO n ↑d) (top ↑d) ≤ ‖(x - pos (CI0 q j)).ofLp d‖ ^ 2
    obtain ⟨a, b⟩ := hx d
    --> a : NO n ↑d ≤ x.ofLp d;  b : x.ofLp d ≤ NO n ↑d + NW n
    simp only [Gap, top, PiLp.sub_apply, pos_apply, Real.norm_eq_abs, sq_abs]
    --> ⊢ (if Cen (CI0 q j) ↑d < NO n ↑d then (NO n ↑d - Cen (CI0 q j) ↑d) ^ 2 else if NO n ↑d + NW n < Cen (CI0 q j) ↑d then (Cen (CI0 q j) ↑d - (NO n ↑d + NW n)) ^ 2 else 0) ≤ (x.ofLp d - Cen (CI0 q j) ↑d) ^ 2
    split_ifs
    --> h✝ : Cen (CI0 q j) ↑d < NO n ↑d
    --> ⊢ (NO n ↑d - Cen (CI0 q j) ↑d) ^ 2 ≤ (x.ofLp d - Cen (CI0 q j) ↑d) ^ 2
    · nlinarith
    --> h✝¹ : ¬Cen (CI0 q j) ↑d < NO n ↑d;  h✝ : NO n ↑d + NW n < Cen (CI0 q j) ↑d
    --> ⊢ (Cen (CI0 q j) ↑d - (NO n ↑d + NW n)) ^ 2 ≤ (x.ofLp d - Cen (CI0 q j) ↑d) ^ 2
    · nlinarith
    --> h✝¹ : ¬Cen (CI0 q j) ↑d < NO n ↑d;  h✝ : ¬NO n ↑d + NW n < Cen (CI0 q j) ↑d
    --> ⊢ 0 ≤ (x.ofLp d - Cen (CI0 q j) ↑d) ^ 2
    · positivity
  --> i : ℕ;  hi : i < ND n + 1;  k : ℕ;  hk : k < ND n + 1;  l : ℕ;  hl : l < ND n + 1
  --> ⊢ 0 ≤ CK q + ∑ j ∈ range (CN q), if near j = 0 then Far (CC q j) (CE q j) (dis j) else CC q j * nodeV (CC q j < 0) (CE q j) H (NO n ↑0 + ↑i * H - (pos (CI0 q j)).ofLp 0) * nodeV (CC q j < 0) (CE q j) H (NO n ↑1 + ↑k * H - (pos (CI0 q j)).ofLp 1) * nodeV (CC q j < 0) (CE q j) H (NO n ↑2 + ↑l * H - (pos (CI0 q j)).ofLp 2)
  · have a := sum_eq_zero_iff.1 (sum_eq_zero_iff.1 (sum_eq_zero_iff.1 h i (mem_range.2 hi)) k (mem_range.2 hk)) l (mem_range.2 hl)
    --> a : (if 0 ≤ rest + ∑ g ∈ range (CN q / 8 + 1), if grp g = 0 then 0 else ∑ m ∈ range 8, term (g * 8 + m) i k l then 0 else 1) = 0
    rw [ite_eq_left_iff] at a
    --> a : (¬0 ≤ rest + ∑ g ∈ range (CN q / 8 + 1), if grp g = 0 then 0 else ∑ m ∈ range 8, term (g * 8 + m) i k l) → 1 = 0
    refine (not_not.1 fun z => one_ne_zero (a z)).trans_eq ?_
    --> ⊢ (rest + ∑ g ∈ range (CN q / 8 + 1), if grp g = 0 then 0 else ∑ m ∈ range 8, term (g * 8 + m) i k l) = …
    have g (g) : (if grp g = 0 then 0 else ∑ m ∈ range 8, term (g * 8 + m) i k l) = ∑ m ∈ range 8, term (g * 8 + m) i k l := by
      refine ite_eq_right_iff.2 fun z => (sum_eq_zero fun m hm => ?_).symm
      --> z : grp g = 0;  m : ℕ;  hm : m ∈ range 8  ⊢ term (g * 8 + m) i k l = 0
      exact ite_eq_right_iff.2 fun y => if_pos (ite_eq_right_iff.1 (sum_eq_zero_iff.1 z m hm) y)
    simp only [g]; rw [← sum_range_div_mod]; simp only [Nat.div_add_mod', term, rest]
    rw [sum_lt_ite (by omega), add_assoc, ← sum_add_distrib]; congr 1; refine sum_congr rfl fun j _ => ?_
    --> j : ℕ;  x✝ : j ∈ range (CN q)
    --> ⊢ ((if near j = 0 then Far (CC q j) (CE q j) (dis j) else 0) + if near j = 0 then 0 else val j 0 i * val j 1 k * val j 2 l) = …
    by_cases z : near j = 0
    --> z : near j = 0
    · simp only [if_pos z, add_zero]
    --> z : ¬near j = 0
    · simp only [val, if_neg z, zero_add, if_true, one_ne_zero, two_ne_zero, OfNat.ofNat_ne_zero, if_false, one_mul]; /-> ⊢ CC q j * Node (CC q j) (CE q j) H (NO n 0 + ↑i * H - Cen (CI0 q j) 0) * Node (CC q j) (CE q j) H (NO n 1 + ↑k * H - Cen (CI0 q j) 1) * Node (CC q j) (CE q j) H (NO n 2 + ↑l * H - Cen (CI0 q j) 2) = … -/ rfl

namespace Chk.Facts
variable (h : Chk.Facts)
include h
theorem all {q} (hq : q < NK + 3) (x : Space) : 0 ≤ CK q + ∑ j ∈ range (CN q), CC0 q j * gs (CE0 q j) (pos (CI0 q j)) x := by
  rw [rsum_congr (g := fun j => CC q j * gs (CE q j) (pos (CI0 q j)) x) fun j hj => by simp only [CC, CE, if_pos hj]]
  --> ⊢ 0 ≤ CK q + ∑ i ∈ range (CN q), CC q i * gs (CE q i) (pos (CI0 q i)) x
  have ha (j hj) := (h.1 q hq j hj).1
  --> ha : ∀ j < CN q, 0 ≤ CE q j
  have tree (m) : ∀ n < NNO, NNO ≤ n + m → NQ n = q → (∀ d : Fin 3, NO n d ≤ x d ∧ x d ≤ NO n d + NW n) →
      0 ≤ CK q + ∑ j ∈ range (CN q), CC q j * gs (CE q j) (pos (CI0 q j)) x := by
    induction m with
    --> ⊢ ∀ n < NNO, NNO ≤ n + 0 → …
    | zero => intros; /-> a✝³ : n✝ < NNO;  a✝² : NNO ≤ n✝ + 0;  a✝¹ : NQ n✝ = q;  a✝ : ∀ (d : Fin 3), NO n✝ ↑d ≤ x.ofLp d ∧ x.ofLp d ≤ NO n✝ ↑d + NW n✝ -/ omega
    | succ m ih =>
      --> ih : ∀ n < NNO, NNO ≤ n + m → NQ n = q → (∀ (d : Fin 3), NO n ↑d ≤ x.ofLp d ∧ x.ofLp d ≤ NO n ↑d + NW n) → 0 ≤ CK q + ∑ j ∈ range (CN q), CC q j * gs (CE q j) (pos (CI0 q j)) x
      --> ⊢ ∀ n < NNO, NNO ≤ n + (m + 1) → …
      rintro n hn le rfl hx
      --> n : ℕ;  hn : n < NNO;  le : NNO ≤ n + (m + 1);  hq : NQ n < NK + 3
      --> ha : ∀ j < CN (NQ n), 0 ≤ CE (NQ n) j
      --> ih : ∀ n_1 < NNO, NNO ≤ n_1 + m → NQ n_1 = NQ n → (∀ (d : Fin 3), NO n_1 ↑d ≤ x.ofLp d ∧ x.ofLp d ≤ NO n_1 ↑d + NW n_1) → 0 ≤ CK (NQ n) + ∑ j ∈ range (CN (NQ n)), CC (NQ n) j * gs (CE (NQ n) j) (pos (CI0 (NQ n) j)) x
      --> hx : ∀ (d : Fin 3), NO n ↑d ≤ x.ofLp d ∧ x.ofLp d ≤ NO n ↑d + NW n
      --> ⊢ 0 ≤ CK (NQ n) + ∑ j ∈ range (CN (NQ n)), CC (NQ n) j * gs (CE (NQ n) j) (pos (CI0 (NQ n) j)) x
      have k := h.2.2.2.2.2.1 n hn
      --> k : if NC n = 0 then 0 < ND n ∧ 0 < NW n ∧ Leaf n = 0 else ∀ m < 8, n < NC n + m ∧ NC n + m < NNO ∧ NQ (NC n + m) = NQ n ∧ 2 * NW (NC n + m) = NW n ∧ ∀ d < 3, NO (NC n + m) d = if m / 2 ^ d % 2 = 0 then NO n d else NO n d + NW (NC n + m)
      by_cases z : NC n = 0
      --> z : NC n = 0
      · rw [if_pos z] at k; /-> k : 0 < ND n ∧ 0 < NW n ∧ Leaf n = 0 -/ exact Leaf_ok ha k.1 k.2.1 k.2.2 x hx
      --> z : ¬NC n = 0
      rw [if_neg z] at k
      --> k : ∀ m < 8, n < NC n + m ∧ NC n + m < NNO ∧ NQ (NC n + m) = NQ n ∧ 2 * NW (NC n + m) = NW n ∧ ∀ d < 3, NO (NC n + m) d = if m / 2 ^ d % 2 = 0 then NO n d else NO n d + NW (NC n + m)
      obtain ⟨c, hc, b⟩ : ∃ c < 8, ∀ d : Fin 3, (c / 2 ^ d.val % 2 = 0 ↔ decide (x d ≤ NO n d + NW n / 2) = true) :=
        (by decide : ∀ f : Fin 3 → Bool, ∃ c < 8, ∀ d : Fin 3, (c / 2 ^ d.val % 2 = 0 ↔ f d = true)) _
      obtain ⟨k1, k2, k3, k4, k5⟩ := k c hc
      --> k1 : n < NC n + c;  k2 : NC n + c < NNO;  k3 : NQ (NC n + c) = NQ n;  k4 : 2 * NW (NC n + c) = NW n
      --> k5 : ∀ d < 3, NO (NC n + c) d = if c / 2 ^ d % 2 = 0 then NO n d else NO n d + NW (NC n + c)
      refine ih _ k2 (by omega) k3 fun d => ?_
      --> d : Fin 3  ⊢ NO (NC n + c) ↑d ≤ x.ofLp d ∧ x.ofLp d ≤ NO (NC n + c) ↑d + NW (NC n + c)
      obtain ⟨u, v⟩ := hx d
      --> u : NO n ↑d ≤ x.ofLp d;  v : x.ofLp d ≤ NO n ↑d + NW n
      simp only [k5 d d.2, b, decide_eq_true_eq]
      --> ⊢ (if x.ofLp d ≤ NO n ↑d + NW n / 2 then NO n ↑d else NO n ↑d + NW (NC n + c)) ≤ x.ofLp d ∧ x.ofLp d ≤ (if x.ofLp d ≤ NO n ↑d + NW n / 2 then NO n ↑d else NO n ↑d + NW (NC n + c)) + NW (NC n + c)
      split_ifs <;> constructor <;> linarith
  obtain ⟨r1, r2, r3, r4⟩ := h.2.1 q hq
  --> r1 : q < NNO;  r2 : NQ q = q;  r3 : ∀ d < 3, NO q d ≤ -40 ∧ 40 ≤ NO q d + NW q
  --> r4 : 0 ≤ CK q + ∑ j ∈ range (CN q), Far (CC q j) (CE q j) 576
  by_cases inn : ∀ d : Fin 3, |x d| ≤ 40
  --> inn : ∀ (d : Fin 3), |x.ofLp d| ≤ 40
  · exact tree NNO q r1 (by omega) r2 fun d => by have := r3 d d.2; have := abs_le.1 (inn d); /-> d : Fin 3;  this✝ : NO q ↑d ≤ -40 ∧ 40 ≤ NO q ↑d + NW q;  this : -40 ≤ x.ofLp d ∧ x.ofLp d ≤ 40  ⊢ NO q ↑d ≤ x.ofLp d ∧ x.ofLp d ≤ NO q ↑d + NW q -/ grind
  --> inn : ¬∀ (d : Fin 3), |x.ofLp d| ≤ 40
  · obtain ⟨d, hd⟩ := not_forall.1 inn
    --> d : Fin 3;  hd : ¬|x.ofLp d| ≤ 40
    refine r4.trans (add_le_add le_rfl (sum_le_sum fun j hj => far_le (ha j (mem_range.1 hj)) ?_))
    --> j : ℕ;  hj : j ∈ range (CN q)  ⊢ 576 ≤ ‖x - pos (CI0 q j)‖ ^ 2
    have a := (h.1 q hq j (mem_range.1 hj)).2 d d.2
    --> a : |Cen (CI0 q j) ↑d| ≤ 16
    have b : |x d - Cen (CI0 q j) d| ≤ _ := PiLp.norm_apply_le (x - pos (CI0 q j)) d
    --> b : |x.ofLp d - Cen (CI0 q j) ↑d| ≤ ‖x - pos (CI0 q j)‖
    have := abs_sub_abs_le_abs_sub (x d) (Cen (CI0 q j) d)
    --> this : |x.ofLp d| - |Cen (CI0 q j) ↑d| ≤ |x.ofLp d - Cen (CI0 q j) ↑d|
    nlinarith
theorem share (x : Space) : ∑ j ∈ range NCE, OM j * gs (Ex (PX (NDI + j))) (pos (PC (NDI + j))) x ≤ EPS := by
  have := h.all (q := 1) (by omega) x
  --> this : 0 ≤ CK 1 + ∑ j ∈ range (CN 1), CC0 1 j * gs (CE0 1 j) (pos (CI0 1 j)) x
  simp [CK, CN, CC0, CE0, CI0] at this
  --> this : ∑ x_1 ∈ range NCE, OM x_1 * gs (OME x_1) (pos (PC (NDI + x_1))) x ≤ EPS
  refine le_trans (sum_le_sum fun j hj => ?_) this
  --> j : ℕ;  hj : j ∈ range NCE
  --> ⊢ OM j * gs (Ex (PX (NDI + j))) (pos (PC (NDI + j))) x ≤ OM j * gs (OME j) (pos (PC (NDI + j))) x
  obtain ⟨a, b⟩ := h.2.2.1.2 j (mem_range.1 hj)
  --> a : 0 < OM j;  b : OME j ≤ Ex (PX (NDI + j))
  unfold gs; /-> ⊢ OM j * Real.exp (-Ex (PX (NDI + j)) * ‖x - pos (PC (NDI + j))‖ ^ 2) ≤ OM j * Real.exp (-OME j * ‖x - pos (PC (NDI + j))‖ ^ 2) -/ gcongr
theorem cores (x : Space) : ∑ c ∈ range 6, envC c x ≤ 1 := by
  have := h.all (q := 2) (by omega) x
  --> this : 0 ≤ CK 2 + ∑ j ∈ range (CN 2), CC0 2 j * gs (CE0 2 j) (pos (CI0 2 j)) x
  simp [CK, CN, CC0, CE0, CI0, sum_range_succ] at this
  --> this : 0 ≤ 1 + (-(2 * CA * gs (2 * CB) (pos 0) x) + CA * gs (4 * CB) (pos 0) x + -(2 * CA * gs (2 * CB) (pos 1) x) + CA * gs (4 * CB) (pos 1) x + -(2 * CA * gs (2 * CB) (pos 2) x) + CA * gs (4 * CB) (pos 2) x + -(2 * CA * gs (2 * CB) (pos 3) x) + CA * gs (4 * CB) (pos 3) x + -(2 * CA * gs (2 * CB) (pos 4) x) + CA * gs (4 * CB) (pos 4) x + -(2 * CA * gs (2 * CB) (pos 5) x) + CA * gs (4 * CB) (pos 5) x)
  simp only [sum_range_succ, sum_range_zero, envC]; /-> ⊢ 0 + CA * (2 * gs (2 * CB) (pos 0) x - gs (4 * CB) (pos 0) x) + CA * (2 * gs (2 * CB) (pos 1) x - gs (4 * CB) (pos 1) x) + CA * (2 * gs (2 * CB) (pos 2) x - gs (4 * CB) (pos 2) x) + CA * (2 * gs (2 * CB) (pos 3) x - gs (4 * CB) (pos 3) x) + CA * (2 * gs (2 * CB) (pos 4) x - gs (4 * CB) (pos 4) x) + CA * (2 * gs (2 * CB) (pos 5) x - gs (4 * CB) (pos 5) x) ≤ 1 -/ linarith
theorem dom (x : Space) : LAM + ∑ c ∈ range 10, (LamH c + LamC c) * gs (BW + BW) (pos c) x ≤
    KAP + loV x + ∑ c ∈ range 10, hiV (BW + BW) c x + ∑ j ∈ range NCE, OM j * Ex (PX (NDI + j)) * gs (Ex (PX (NDI + j))) (pos (PC (NDI + j))) x := by
  have := h.all (q := 0) (by omega) x
  --> this : 0 ≤ CK 0 + ∑ j ∈ range (CN 0), CC0 0 j * gs (CE0 0 j) (pos (CI0 0 j)) x
  simp only [CK, CN, if_true] at this
  --> this : 0 ≤ KAP - LAM + ∑ x_1 ∈ range (20 + 10 + NCE), CC0 0 x_1 * gs (CE0 0 x_1) (pos (CI0 0 x_1)) x
  rw [sum_range_add, sum_range_add _ 20 10,
    rsum_congr (n := 20) (g := fun j => LoC j * gs (Ex (LoE j)) (pos (j / 2)) x) fun j hj => by simp [CC0, CE0, CI0, hj],
    rsum_congr (n := 10) (g := fun c => -((LamH c + LamC c) * gs (BW + BW) (pos c) x)) fun j hj => by
      --> this : 0 ≤ KAP - LAM + (∑ i ∈ range 20, LoC i * gs (Ex (LoE i)) (pos (i / 2)) x + ∑ x_1 ∈ range 10, CC0 0 (20 + x_1) * gs (CE0 0 (20 + x_1)) (pos (CI0 0 (20 + x_1))) x + ∑ x_1 ∈ range NCE, CC0 0 (20 + 10 + x_1) * gs (CE0 0 (20 + 10 + x_1)) (pos (CI0 0 (20 + 10 + x_1))) x)
      --> j : ℕ;  hj : j < 10
      --> ⊢ CC0 0 (20 + j) * gs (CE0 0 (20 + j)) (pos (CI0 0 (20 + j))) x = -((LamH j + LamC j) * gs (BW + BW) (pos j) x)
      simp only [CC0, CE0, CI0, show 20 + j < 30 by omega, show ¬20 + j < 20 by omega, if_true, if_false, Nat.add_sub_cancel_left, neg_mul]] at this
  --> this : 0 ≤ KAP - LAM + (∑ i ∈ range 20, LoC i * gs (Ex (LoE i)) (pos (i / 2)) x + ∑ i ∈ range 10, -((LamH i + LamC i) * gs (BW + BW) (pos i) x) + ∑ x_1 ∈ range NCE, CC0 0 (20 + 10 + x_1) * gs (CE0 0 (20 + 10 + x_1)) (pos (CI0 0 (20 + 10 + x_1))) x)
  simp only [CC0, CE0, CI0, show ∀ j, ¬20 + 10 + j < 30 by omega, show ∀ j, ¬20 + 10 + j < 20 by omega, show ∀ j, 20 + 10 + j - 30 = j by omega,
    if_true, if_false, add_mul (OM _ * _), sum_add_distrib, ite_and, ite_mul, zero_mul, sum_lt_ite h.2.2.1.1, sum_neg_distrib] at this
  --> this : 0 ≤ KAP - LAM + (… + -∑ x_1 ∈ range 10, (LamH x_1 + LamC x_1) * gs (BW + BW) (pos x_1) x + (∑ x_1 ∈ range NCE, OM x_1 * Ex (PX (NDI + x_1)) * gs (Ex (PX (NDI + x_1))) (pos (PC (NDI + x_1))) x + ∑ a ∈ range 260, if a % 26 < HiN (a / 26) then HiC (a / 26) (a % 26) * gs (Ex (PX (NDI + a))) (pos (PC (NDI + a))) x else 0))
  have e := sum_range_div_mod 10 26 fun c j => if j < HiN c then HiC c j * gs (Ex (PX (NDI + (c * 26 + j)))) (pos (PC (NDI + (c * 26 + j)))) x else 0
  --> e : (∑ p ∈ range (10 * 26), if p % 26 < HiN (p / 26) then HiC (p / 26) (p % 26) * gs (Ex (PX (NDI + (p / 26 * 26 + p % 26)))) (pos (PC (NDI + (p / 26 * 26 + p % 26)))) x else 0) = ∑ i ∈ range 10, ∑ j ∈ range 26, if j < HiN i then HiC i j * gs (Ex (PX (NDI + (i * 26 + j)))) (pos (PC (NDI + (i * 26 + j)))) x else 0
  simp only [Nat.div_add_mod'] at e
  --> e : (∑ x_1 ∈ range (10 * 26), if x_1 % 26 < HiN (x_1 / 26) then HiC (x_1 / 26) (x_1 % 26) * gs (Ex (PX (NDI + x_1))) (pos (PC (NDI + x_1))) x else 0) = …
  rw [rsum_congr (n := 10) (g := fun c => hiV (BW + BW) c x) fun c hc => by
    --> c : ℕ;  hc : c < 10
    --> ⊢ (∑ j ∈ range 26, if j < HiN c then HiC c j * gs (Ex (PX (NDI + (c * 26 + j)))) (pos (PC (NDI + (c * 26 + j)))) x else 0) = hiV (BW + BW) c x
    obtain ⟨a, b⟩ := h.2.2.2.1 c hc
    --> a : HiN c ≤ 26
    --> b : ∀ j < HiN c, PC (NDI + (c * 26 + j)) = c ∧ Ex (PX (NDI + (c * 26 + j))) = HiE c j + (BW + BW)
    rw [sum_lt_ite a]; exact rsum_congr fun j hj => by rw [(b j hj).1, (b j hj).2]] at e
  --> e : … = ∑ i ∈ range 10, hiV (BW + BW) i x
  unfold loV; /-> ⊢ … ≤ KAP + ∑ j ∈ range 20, LoC j * gs (Ex (LoE j)) (pos (j / 2)) x + ∑ c ∈ range 10, hiV (BW + BW) c x + … -/ linarith
theorem blocks (ho : Ons.Facts) (x y : Space) : ∑ b ∈ range NBL, kerB b x y ≤ ∑ k ∈ range NK, KW k * gs (KA k / 2) x y := by
  rw [← sum_fiberwise_of_maps_to (g := BK) (t := range NK) fun b hb => mem_range.2 (ho.2.1 b (mem_range.1 hb)).1]
  --> ⊢ ∑ j ∈ range NK, ∑ i ∈ range NBL with BK i = j, kerB i x y ≤ ∑ k ∈ range NK, KW k * gs (KA k / 2) x y
  refine sum_le_sum fun k hk => ?_
  --> k : ℕ;  hk : k ∈ range NK  ⊢ ∑ i ∈ range NBL with BK i = k, kerB i x y ≤ KW k * gs (KA k / 2) x y
  obtain ⟨a, b⟩ := h.2.2.2.2.1 k (mem_range.1 hk)
  --> a : KO k + KN k ≤ NBL
  --> b : ∀ b < NBL, BN b ≤ 9 ∧ if KO k ≤ b ∧ b < KO k + KN k then BK b = k else BK b ≠ k
  have := h.all (q := k + 3) (by simpa using hk) (midp x y)
  --> this : 0 ≤ CK (k + 3) + ∑ j ∈ range (CN (k + 3)), CC0 (k + 3) j * gs (CE0 (k + 3) j) (pos (CI0 (k + 3) j)) (midp x y)
  simp only [CK, CN, CC0, CE0, CI0, show k + 3 ≠ 0 by omega, show k + 3 ≠ 1 by omega, show k + 3 ≠ 2 by omega, if_false, Nat.add_sub_cancel] at this
  --> this : 0 ≤ KW k + ∑ x_1 ∈ range (KN k * 9), (if x_1 % 9 < BN (KO k + x_1 / 9) then -KC (KO k + x_1 / 9) (x_1 % 9) else 0) * gs (KB (KO k + x_1 / 9) (x_1 % 9)) (pos (BC (KO k + x_1 / 9))) (midp x y)
  rw [sum_range_div_mod (KN k) 9 fun j i => (if i < BN (KO k + j) then -KC (KO k + j) i else 0) * gs (KB (KO k + j) i) (pos (BC (KO k + j))) (midp x y),
    rsum_congr (g := fun j => -prof (KO k + j) (midp x y)) fun j hj => by
      --> this : 0 ≤ KW k + ∑ i ∈ range (KN k), ∑ j ∈ range 9, (if j < BN (KO k + i) then -KC (KO k + i) j else 0) * gs (KB (KO k + i) j) (pos (BC (KO k + i))) (midp x y)
      --> j : ℕ;  hj : j < KN k
      --> ⊢ ∑ j_1 ∈ range 9, (if j_1 < BN (KO k + j) then -KC (KO k + j) j_1 else 0) * gs (KB (KO k + j) j_1) (pos (BC (KO k + j))) (midp x y) = -prof (KO k + j) (midp x y)
      simp only [ite_mul, zero_mul, sum_lt_ite (b (KO k + j) (by omega)).1, neg_mul, sum_neg_distrib, prof], sum_neg_distrib] at this
  --> this : 0 ≤ KW k + -∑ x_1 ∈ range (KN k), prof (KO k + x_1) (midp x y)
  refine le_trans (le_of_eq ?_) (mul_le_mul_of_nonneg_right (sub_nonneg.1 (by rwa [sub_eq_add_neg])) (gs_pos ..).le)
  --> ⊢ … = (∑ x_1 ∈ range (KN k), prof (KO k + x_1) (midp x y)) * gs (KA k / 2) x y
  rw [← sum_window a fun _ b => prof b (midp x y), sum_filter, sum_mul]
  --> ⊢ (∑ a ∈ range NBL, if BK a = k then kerB a x y else 0) = ∑ i ∈ range NBL, (if KO k ≤ i ∧ i < KO k + KN k then prof i (midp x y) else 0) * gs (KA k / 2) x y
  refine rsum_congr fun c hc => ?_
  --> c : ℕ;  hc : c < NBL
  --> ⊢ (if BK c = k then kerB c x y else 0) = (if KO k ≤ c ∧ c < KO k + KN k then prof c (midp x y) else 0) * gs (KA k / 2) x y
  have := (b c hc).2
  --> this : if KO k ≤ c ∧ c < KO k + KN k then BK c = k else BK c ≠ k
  by_cases z : KO k ≤ c ∧ c < KO k + KN k
  --> z : KO k ≤ c ∧ c < KO k + KN k
  · rw [if_pos z] at this ⊢; /-> this : BK c = k  ⊢ (if BK c = k then kerB c x y else 0) = prof c (midp x y) * gs (KA k / 2) x y -/ rw [if_pos this, kerB, BA, this, mul_comm]
  --> z : ¬(KO k ≤ c ∧ c < KO k + KN k)
  · rw [if_neg z] at this ⊢; /-> this : BK c ≠ k  ⊢ (if BK c = k then kerB c x y else 0) = 0 * gs (KA k / 2) x y -/ rw [if_neg this, zero_mul]
end Chk.Facts
end
end

-- Module Body
def Body.Facts : Prop :=
  (((0 : ℝ) < Numerics.«TAU») ∧ (((0 : ℝ) < Numerics.«LAM») ∧ ((((Numerics.«VPH» + (12 : ℕ)) + Numerics.«NF») ≤ Numerics.«NV») ∧ ((∀ «q» : ℕ, «q» < Numerics.«NB» → ((Numerics.«SQ» «q») < Numerics.«NDI»)) ∧ (∀ «v» : ℕ, «v» < Numerics.«NV» → ((((Numerics.«VO» «v») + … (the rest restates the numerics in Lean)
section
noncomputable section
open QM Finset Numerics

def sF (i : ℕ) : Fn := ∑ q ∈ range NB, SCo i q • χ (SQ q)
def lF (i : ℕ) : Fn := ∑ q ∈ range NB, YL i q • χ (SQ q)
def yF (c i : ℕ) : Fn := ∑ p ∈ range (NY c), YH i (DO c + p) • χw 1 (DO c + p)
def uF (k : ℕ) : Fn := ∑ p ∈ range (UL k), UC k p • χ (UO k + p)
def mulT (V : Space → ℝ) (h : Tempered V) : Fn →ₗ[ℝ] Fn :=
  have e (u : Fn) := Fn.of_f (u.trial.tempered_mul h)
  { toFun := fun u => Fn.of fun x => V x * u.f x
    map_add' := fun u v => Fn.ext fun x => by rw [Fn.add_f, e, e, e]; /-> ⊢ (fun x => V x * (u + v).f x) x = (fun x => V x * u.f x) x + (fun x => V x * v.f x) x -/ simp [mul_add]
    map_smul' := fun c u => Fn.ext fun x => by rw [Fn.smul_f, e, e]; simp; ring }
theorem mulT_f (V h u x) : (mulT V h u).f x = V x * u.f x := congrFun (Fn.of_f (u.trial.tempered_mul h)) x
def loM := mulT loV loV_temp
def hiM (c : ℕ) := mulT (hiV BW c) (hiV_temp BW_nn c)
def envM (c : ℕ) := mulG BW BW_nn (pos c)
def kB (k : ℕ) : BF := potB (fun x => kindV k (SC 0) x) (HV_rep k 0 0 0 0 0).1.weight
def totV (x : Space) : ℝ := KAP + loV x + ∑ c ∈ range 10, hiV (BW + BW) c x
theorem hiV_w (c) : Weight (hiV (BW + BW) c) := (hiV_temp (add_nonneg BW_nn BW_nn) c).slow.weight
theorem totV_w : Weight totV := ((by fun_prop : Weight fun _ : Space => KAP).add loV_temp.slow.weight).add (.sum _ fun c _ => hiV_w c)
theorem kB0 (u v) : kB 0 u v = ∑ c ∈ range 10, ip (envM c (hiM c u)) v := by
  simp only [kB, potB_apply, kindV, radV, Nat.reduceEqDiff, if_true, if_false, one_mul]
  --> ⊢ potI (fun x => ∑ x_1 ∈ range 10, hiV (BW + BW) x_1 x) u v = ∑ c ∈ range 10, (ip ((envM c) ((hiM c) u))) v
  rw [potI_sum1 _ _ fun c _ => hiV_w c]
  --> ⊢ ∑ i ∈ range 10, potI (hiV (BW + BW) i) u v = ∑ c ∈ range 10, (ip ((envM c) ((hiM c) u))) v
  simp only [potI, ip_apply, envM, hiM, mulG_f, mulT_f, ← hiV_gs, mul_assoc]
theorem kB1 (u) : kB 1 u u = ∑ c ∈ range 10, 1 / LamH c * ip (hiM c u) (hiM c u) := by
  simp only [kB, potB_apply, kindV, radV, Nat.reduceEqDiff, if_true, if_false]
  --> ⊢ potI (fun x => ∑ x_1 ∈ range 10, 1 / LamH x_1 * (hiV BW x_1 x * hiV BW x_1 x)) u u = …
  rw [potI_sum _ _ _ fun c _ => ((hiV_temp BW_nn c).mul (hiV_temp BW_nn c)).slow.weight]
  --> ⊢ ∑ i ∈ range 10, 1 / LamH i * potI (fun x => hiV BW i x * hiV BW i x) u u = …
  simp only [potI, ip_apply, hiM, mulT_f, mul_mul_mul_comm]
theorem kB2 (u v) : kB 2 u v = ip u (loM v) := by
  simp only [kB, potB_apply, kindV, radV, Nat.reduceEqDiff, if_true, if_false, one_mul, ← loV_eq, potI, ip_apply, loM, mulT_f, mul_left_comm]
theorem kB3 (u) : kB 3 u u = ip (loM u) (loM u) := by
  simp only [kB, potB_apply, kindV, Nat.reduceEqDiff, if_true, if_false, potI, ip_apply, loM, mulT_f, mul_mul_mul_comm]
theorem totV_eq (u v) : potI totV u v = KAP * ip u v + ip (loM u) v + kB 0 u v := by
  have a : Weight fun _ : Space => KAP := by fun_prop
  --> a : Weight fun x => KAP
  unfold totV
  --> ⊢ potI (fun x => KAP + loV x + ∑ c ∈ range 10, hiV (BW + BW) c x) u v = …
  rw [potI_add (a.add loV_temp.slow.weight) (.sum _ fun c _ => hiV_w c), potI_add a loV_temp.slow.weight, potI_const]
  --> ⊢ KAP * (ip u) v + potI loV u v + potI (fun x => ∑ i ∈ range 10, hiV (BW + BW) i x) u v = …
  simp only [kB, potB_apply, kindV, radV, Nat.reduceEqDiff, if_true, if_false, one_mul, potI, ip_apply, loM, mulT_f, mul_assoc]
theorem MT_eq {k} (hk : k ≠ 4) (q r) : MT k q r = kB k (χ (SQ q)) (χ (SQ r)) := by
  simp only [MT, MT0, PM_eq, kB, potB_apply, kindV, if_neg hk, potI_comm _ (χ (SQ r))]
  by_cases l : r ≤ q
  --> l : r ≤ q  ⊢ (long)
  · rw [if_pos l, if_pos l]
  --> l : ¬r ≤ q  ⊢ (long)
  · rw [if_neg l, if_pos (by omega)]
def oneB : BF := THE • kin + KAP • ip + kB 0 + kB 2 - kB 1 - (1 / LAM) • kB 3
theorem oneB_eq (u v) : oneB u v = THE * kin u v + KAP * ip u v + kB 0 u v + kB 2 u v - kB 1 u v - 1 / LAM * kB 3 u v := rfl
theorem OS_eq (d j) : OS d j = ip (χ d) (sF j) := by simp only [sF, lin_r, OS, MS, OV_eq]
theorem ZZ_eq (j v) : ZZ j v = ip (vecF v) (sF j) := by simp only [vecF, lin_l, ZZ, OS_eq]
theorem GH_eq (k l) : (if k ≤ l then GH k l else GH l k) = coul (uF k) (uF l) / (2 * Real.pi) - ∑ j ∈ range NS, ip (uF k) (sF j) * ip (uF l) (sF j) := by
  have a (k j) : UE k j = ip (uF k) (sF j) := by simp only [uF, lin_l, UE, OS_eq]
  have b (k d) : UG d k = coul (uF k) (χ d) / (2 * Real.pi) := by simp only [uF, lin_l, UG, UG0, GFT, GG_eq, sum_div, mul_div_assoc]
  have c {k l} (h : k ≤ l) : GH k l = coul (uF k) (uF l) / (2 * Real.pi) - ∑ j ∈ range NS, ip (uF k) (sF j) * ip (uF l) (sF j) := by
    simp only [GH, if_pos h, a, b]; congr 1; /-> ⊢ ∑ x ∈ range (UL l), UC l x * ((coul (uF k)) (χ (UO l + x)) / (2 * Real.pi)) = … -/ simp only [uF.eq_1 l, lin_r, sum_div, mul_div_assoc]
  split_ifs with h
  --> h : k ≤ l
  --> ⊢ GH k l = (coul (uF k)) (uF l) / (2 * Real.pi) - ∑ j ∈ range NS, (ip (uF k)) (sF j) * (ip (uF l)) (sF j)
  · exact c h
  --> h : ¬k ≤ l
  --> ⊢ GH l k = (coul (uF k)) (uF l) / (2 * Real.pi) - ∑ j ∈ range NS, (ip (uF k)) (sF j) * (ip (uF l)) (sF j)
  · rw [c (by omega), coul_comm]; /-> ⊢ … - ∑ j ∈ range NS, (ip (uF l)) (sF j) * (ip (uF k)) (sF j) = (coul (uF k)) (uF l) / (2 * Real.pi) - … -/ simp only [mul_comm]

theorem quad_BF (B : BF) (n : ℕ) (f g : ℕ → Fn) (c : ℕ → ℝ) :
    quad n (fun i j => B (f i) (g j)) c = B (∑ i ∈ range n, c i • f i) (∑ i ∈ range n, c i • g i) := by
  rw [lin_l]; simp only [lin_r, quad, mul_sum]; /-> ⊢ ∑ x ∈ range n, ∑ x_1 ∈ range n, c x * (B (f x)) (g x_1) * c x_1 = ∑ x ∈ range n, ∑ i ∈ range n, c x * (c i * (B (f x)) (g i)) -/ exact sum_congr rfl fun _ _ => sum_congr rfl fun _ _ => by ring
theorem quad_two (n : ℕ) (f g c : ℕ → ℝ) : quad n (fun i j => f i * g j) c = (∑ i ∈ range n, c i * f i) * ∑ i ∈ range n, c i * g i := by
  rw [sum_mul_sum]; exact sum_congr rfl fun _ _ => sum_congr rfl fun _ _ => by ring
theorem win_mul {n lo len : ℕ} (h : lo + len ≤ n) (F z : ℕ → ℝ) :
    ∑ d ∈ range n, (if lo ≤ d ∧ d < lo + len then F (d - lo) else 0) * z d = ∑ j ∈ range len, F j * z (lo + j) := by
  simpa only [ite_mul, zero_mul] using sum_window h fun j d => F j * z d
theorem quad_win {n a l b m : ℕ} (h : a + l ≤ n) (g : b + m ≤ n) (M : ℕ → ℕ → ℝ) (z) :
    quad n (fun v w => if a ≤ v ∧ v < a + l then if b ≤ w ∧ w < b + m then M (v - a) (w - b) else 0 else 0) z =
      ∑ i ∈ range l, ∑ j ∈ range m, M i j * (z (a + i) * z (b + j)) := by
  rw [← sum_window h fun i v => ∑ j ∈ range m, M i j * (z v * z (b + j))]
  --> ⊢ … = ∑ d ∈ range n, if a ≤ d ∧ d < a + l then ∑ j ∈ range m, M (d - a) j * (z d * z (b + j)) else 0
  refine sum_congr rfl fun v _ => ?_
  --> v : ℕ;  x✝ : v ∈ range n
  --> ⊢ ∑ j ∈ range n, z v * … v j * z j = if a ≤ v ∧ v < a + l then ∑ j ∈ range m, M (v - a) j * (z v * z (b + j)) else 0
  dsimp only; split_ifs
  --> h✝ : a ≤ v ∧ v < a + l
  --> ⊢ ∑ x ∈ range n, (z v * if b ≤ x ∧ x < b + m then M (v - a) (x - b) else 0) * z x = …
  · rw [← win_mul g (M (v - a)) fun w => z v * z w]; /-> ⊢ … = ∑ d ∈ range n, (if b ≤ d ∧ d < b + m then M (v - a) (d - b) else 0) * (z v * z d) -/ exact sum_congr rfl fun _ _ => by ring
  --> h✝ : ¬(a ≤ v ∧ v < a + l)  ⊢ ∑ x ∈ range n, z v * 0 * z x = 0
  · simp
def rvF (v : ℕ) : Fn := ∑ c ∈ range 10, if MO c ≤ v ∧ v < MO c + NH c then remF c (v - MO c) else 0
def azF (v : ℕ) : Fn := ∑ w ∈ range NV, AS v w • vecF w
theorem RV_eq (j v) : RV j v = ip (rvF v) (sF j) := by
  rw [rvF, map_sum, LinearMap.sum_apply]; refine sum_congr rfl fun c _ => ?_
  --> c : ℕ;  x✝ : c ∈ range 10
  --> ⊢ (if MO c ≤ v ∧ v < MO c + NH c then ∑ r ∈ range NB, SCo j r * RQ c r (v - MO c) else 0) = (ip (if MO c ≤ v ∧ v < MO c + NH c then remF c (v - MO c) else 0)) (sF j)
  split_ifs
  --> h✝ : MO c ≤ v ∧ v < MO c + NH c
  --> ⊢ ∑ r ∈ range NB, SCo j r * RQ c r (v - MO c) = (ip (remF c (v - MO c))) (sF j)
  · rw [sF, lin_r]; simp only [remF, map_sub, LinearMap.sub_apply, bil, onP, lin_l, RQ, MS, OV_eq]
    --> ⊢ ∑ x ∈ range NB, SCo j x * (∑ j ∈ range (NJ c), MG c (v - MO c) j * OJ c x j - ∑ x_1 ∈ range (NP c), YP c (v - MO c) x_1 * (ip (χ (DO c + x_1))) (χ (SQ x))) = ∑ x ∈ range NB, SCo j x * (∑ j ∈ range (NJ c), MG c (v - MO c) j * (ip (χ (JO c + j))) (χ (SQ x)) - ∑ j ∈ range (NP c), YP c (v - MO c) j * (ip (χ (DO c + j))) (χ (SQ x)))
    refine sum_congr rfl fun r _ => ?_
    --> r : ℕ;  x✝ : r ∈ range NB
    --> ⊢ SCo j r * (∑ j ∈ range (NJ c), MG c (v - MO c) j * OJ c r j - ∑ x ∈ range (NP c), YP c (v - MO c) x * (ip (χ (DO c + x))) (χ (SQ r))) = SCo j r * (∑ j ∈ range (NJ c), MG c (v - MO c) j * (ip (χ (JO c + j))) (χ (SQ r)) - ∑ j ∈ range (NP c), YP c (v - MO c) j * (ip (χ (DO c + j))) (χ (SQ r)))
    congr 2; /-> ⊢ ∑ j ∈ range (NJ c), MG c (v - MO c) j * OJ c r j = ∑ j ∈ range (NJ c), MG c (v - MO c) j * (ip (χ (JO c + j))) (χ (SQ r)) -/ exact rsum_congr fun k hk => by rw [OJ, if_pos hk, OV_eq]
  --> h✝ : ¬(MO c ≤ v ∧ v < MO c + NH c)  ⊢ 0 = (ip 0) (sF j)
  · simp
theorem AZ_eq (j v) : AZ j v = ip (azF v) (sF j) := by simp only [azF, lin_l, AZ, ZZ_eq]

theorem QS_eq (c : ℕ → ℝ) {s l : Fn} {y : ℕ → Fn} (hs : ∑ i ∈ range NS, c i • sF i = s) (hl : ∑ i ∈ range NS, c i • lF i = l)
    (hy : ∀ A, ∑ i ∈ range NS, c i • yF A i = y A) : quad NS QS c = oneB s s + 1 / LAM * (2 * kB 2 l s - ip l l) +
      ∑ A ∈ range 10, 1 / LamH A * (2 * ip (y A) (hiM A s) - ip (y A) (y A)) + ∑ v ∈ range NV, ip (vecF v) s * ip (azF v + rvF v) s ∨
    ¬∀ A < 10, ∀ p < NY A, PC (DO A + p) = A ∧ BW < Ex (PX (DO A + p)) := by
  refine or_iff_not_imp_right.2 fun H => ?_
  --> H : ¬¬∀ A < 10, ∀ p < NY A, PC (DO A + p) = A ∧ BW < Ex (PX (DO A + p))
  --> ⊢ quad NS QS c = (oneB s) s + 1 / LAM * (2 * ((kB 2) l) s - (ip l) l) + ∑ A ∈ range 10, 1 / LamH A * (2 * (ip (y A)) ((hiM A) s) - (ip (y A)) (y A)) + ∑ v ∈ range NV, (ip (vecF v)) s * (ip (azF v + rvF v)) s
  rw [not_not] at H
  --> H : ∀ A < 10, ∀ p < NY A, PC (DO A + p) = A ∧ BW < Ex (PX (DO A + p))
  have : QS = fun i j => oneB (sF i) (sF j) + 1 / LAM * (2 * kB 2 (lF i) (sF j) - ip (lF i) (lF j)) +
      ∑ A ∈ range 10, 1 / LamH A * (2 * ip (yF A i) (hiM A (sF j)) - ip (yF A i) (yF A j)) + ∑ v ∈ range NV, ip (vecF v) (sF i) * ip (azF v + rvF v) (sF j) := by
    ext i j; rw [QS]; congr 1; swap
    --> i j : ℕ  ⊢ ∑ v ∈ range NV, ZZ i v * (AZ j v + RV j v) = …
    · simp only [ZZ_eq, AZ_eq, RV_eq, map_add, LinearMap.add_apply]
    --> i j : ℕ
    --> ⊢ ∑ q ∈ range NB, SCo i q * HS j q + 1 / LAM * ∑ q ∈ range NB, YL i q * LS j q + ∑ c ∈ range 10, 1 / LamH c * ∑ p ∈ range (NY c), YH i (DO c + p) * YS c j p = …
    congr 1; congr 1
    --> ⊢ ∑ q ∈ range NB, SCo i q * HS j q = (oneB (sF i)) (sF j)
    · rw [sF, lin_l]; /-> ⊢ ∑ q ∈ range NB, SCo i q * HS j q = ∑ j_1 ∈ range NB, SCo i j_1 * (oneB (χ (SQ j_1))) (sF j) -/ simp (disch := omega) only [sF, lin_r, HS, M1, MK, MS, KE_eq, OV_eq, MT_eq, ← oneB_eq]
    --> ⊢ 1 / LAM * ∑ q ∈ range NB, YL i q * LS j q = 1 / LAM * (2 * ((kB 2) (lF i)) (sF j) - (ip (lF i)) (lF j))
    · congr 1; rw [lF, lin_l, lin_l, mul_sum, ← sum_sub_distrib]; refine sum_congr rfl fun q _ => ?_
      --> q : ℕ;  x✝ : q ∈ range NB
      --> ⊢ YL i q * LS j q = 2 * (YL i q * ((kB 2) (χ (SQ q))) (sF j)) - YL i q * (ip (χ (SQ q))) (lF j)
      simp (disch := omega) only [sF, lF, lin_r, LS, MS, OV_eq, MT_eq]; /-> ⊢ YL i q * (2 * ∑ x ∈ range NB, SCo j x * ((kB 2) (χ (SQ q))) (χ (SQ x)) - ∑ x ∈ range NB, YL j x * (ip (χ (SQ q))) (χ (SQ x))) = 2 * (YL i q * ∑ x ∈ range NB, SCo j x * ((kB 2) (χ (SQ q))) (χ (SQ x))) - YL i q * ∑ x ∈ range NB, YL j x * (ip (χ (SQ q))) (χ (SQ x)) -/ ring
    --> ⊢ ∑ c ∈ range 10, 1 / LamH c * ∑ p ∈ range (NY c), YH i (DO c + p) * YS c j p = ∑ A ∈ range 10, 1 / LamH A * (2 * (ip (yF A i)) ((hiM A) (sF j)) - (ip (yF A i)) (yF A j))
    · refine rsum_congr fun A hA => ?_
      --> A : ℕ;  hA : A < 10  ⊢ 1 / LamH A * ∑ p ∈ range (NY A), YH i (DO A + p) * YS A j p = …
      congr 1; rw [yF, lin_l, lin_l, mul_sum, ← sum_sub_distrib]; refine rsum_congr fun p hp => ?_
      --> p : ℕ;  hp : p < NY A
      --> ⊢ YH i (DO A + p) * YS A j p = 2 * (YH i (DO A + p) * (ip (χw 1 (DO A + p))) ((hiM A) (sF j))) - YH i (DO A + p) * (ip (χw 1 (DO A + p))) (yF A j)
      have d := H A hA p hp
      --> d : PC (DO A + p) = A ∧ BW < Ex (PX (DO A + p))
      have m (r) : M4 A p r = ip (χw 1 (DO A + p)) (hiM A (χ (SQ r))) := by
        rw [M4, if_pos hp, PM_eq, d.1, ← χw_one d, ip_apply, potI]; congr 1; ext x
        --> x : Space
        --> ⊢ kindV 4 A x * (((mulG BW BW_nn (pos A)) (χw 1 (DO A + p))).f x * (χ (SQ r)).f x) = (χw 1 (DO A + p)).f x * ((hiM A) (χ (SQ r))).f x
        have := hiV_gs 0 BW A x
        --> this : gs BW (pos A) x * hiV 0 A x = hiV (0 + BW) A x
        rw [zero_add] at this
        --> this : gs BW (pos A) x * hiV 0 A x = hiV BW A x
        simp only [kindV, radV, Nat.reduceEqDiff, if_true, if_false, mulG_f, hiM, mulT_f, ← this]; /-> ⊢ hiV 0 A x * (gs BW (pos A) x * (χw 1 (DO A + p)).f x * (χ (SQ r)).f x) = (χw 1 (DO A + p)).f x * (gs BW (pos A) x * hiV 0 A x * (χ (SQ r)).f x) -/ ring
      rw [YS, if_pos hp, rsum_congr (n := NY A) fun q hq => OC1 d (H A hA q hq) _]
      --> ⊢ YH i (DO A + p) * (2 * ∑ r ∈ range NB, SCo j r * M4 A p r - ∑ i ∈ range (NY A), YH j (DO A + i) * (ip (χw 1 (DO A + p))) (χw 1 (DO A + i))) = …
      simp only [sF, yF, map_sum, map_smul, smul_eq_mul, m]; /-> ⊢ YH i (DO A + p) * (2 * ∑ x ∈ range NB, SCo j x * (ip (χw 1 (DO A + p))) ((hiM A) (χ (SQ x))) - …) = 2 * (YH i (DO A + p) * ∑ x ∈ range NB, SCo j x * (ip (χw 1 (DO A + p))) ((hiM A) (χ (SQ x)))) - YH i (DO A + p) * ∑ i ∈ range (NY A), YH j (DO A + i) * (ip (χw 1 (DO A + p))) (χw 1 (DO A + i)) -/ ring
  have e (A) : ∑ i ∈ range NS, c i • hiM A (sF i) = hiM A s := by simp [← hs]
  rw [this]
  --> ⊢ quad NS (fun i j => (oneB (sF i)) (sF j) + 1 / LAM * (2 * ((kB 2) (lF i)) (sF j) - (ip (lF i)) (lF j)) + ∑ A ∈ range 10, 1 / LamH A * (2 * (ip (yF A i)) ((hiM A) (sF j)) - (ip (yF A i)) (yF A j)) + ∑ v ∈ range NV, (ip (vecF v)) (sF i) * (ip (azF v + rvF v)) (sF j)) c = …
  simp only [quad_add, quad_sum, quad_mul, quad_sub, quad_BF, quad_two, ← lin_r, hs, hl, hy, e]

namespace Body.Facts
variable (h : Body.Facts) (hk : Chk.Facts) (hc : Clus.Facts)
include h
theorem res {j} (hj : j < NS) : uF j = KAP • sF j + lF j + ∑ A ∈ range 10, envM A (yF A j) +
    ∑ v ∈ range NV, ip (azF v + (1 / 2 : ℝ) • rvF v) (sF j) • vecF v := by
  rw [uF, rsum_congr (g := fun d => Res j d • χ d) fun p hp => by rw [UC, if_pos hp, if_pos hj, UO, if_pos hj, zero_add], UL, if_pos hj]
  --> ⊢ ∑ i ∈ range NDI, Res j i • χ i = …
  simp only [Res, add_smul _ (Finset.sum ..), sum_add_distrib, sum_smul, ite_smul, zero_smul, sum_comm (s := range NDI)]
  --> ⊢ (((∑ y ∈ range NB, ∑ x ∈ range NDI, if SQ y = x then (KAP * SCo j y + YL j y) • χ x else 0) + ∑ y ∈ range 10, ∑ x ∈ range NDI, if DO y ≤ x ∧ x < DO y + NY y then YH j x • χ x else 0) + ∑ y ∈ range NV, ∑ x ∈ range NDI, if VO y ≤ x ∧ x < VO y + VL y then (UU j y * VC y (x - VO y)) • χ x else 0) = …
  congr 1; congr 1
  --> ⊢ (∑ y ∈ range NB, ∑ x ∈ range NDI, if SQ y = x then (KAP * SCo j y + YL j y) • χ x else 0) = KAP • sF j + lF j
  · rw [sF, lF, smul_sum, ← sum_add_distrib]; refine rsum_congr fun q hq => ?_
    --> q : ℕ;  hq : q < NB
    --> ⊢ (∑ x ∈ range NDI, if SQ q = x then (KAP * SCo j q + YL j q) • χ x else 0) = KAP • SCo j q • χ (SQ q) + YL j q • χ (SQ q)
    rw [sum_ite_eq, if_pos (mem_range.2 (h.1.2.2.2.1 q hq))]; /-> ⊢ (KAP * SCo j q + YL j q) • χ (SQ q) = KAP • SCo j q • χ (SQ q) + YL j q • χ (SQ q) -/ module
  --> ⊢ (∑ y ∈ range 10, …) = ∑ A ∈ range 10, (envM A) (yF A j)
  · refine rsum_congr fun A hA => ?_
    --> A : ℕ;  hA : A < 10
    --> ⊢ (∑ x ∈ range NDI, if DO A ≤ x ∧ x < DO A + NY A then YH j x • χ x else 0) = (envM A) (yF A j)
    rw [sum_window (h.2.1 A hA).2.2.1 fun _ d => YH j d • χ d, yF, map_sum]
    --> ⊢ ∑ j_1 ∈ range (NY A), YH j (DO A + j_1) • χ (DO A + j_1) = ∑ x ∈ range (NY A), (envM A) (YH j (DO A + x) • χw 1 (DO A + x))
    exact rsum_congr fun p hp => by rw [map_smul, envM, χw_one ((h.2.1 A hA).2.2.2 p hp)]
  --> ⊢ (∑ y ∈ range NV, …) = …
  · refine rsum_congr fun v hv => ?_
    --> v : ℕ;  hv : v < NV
    --> ⊢ (∑ x ∈ range NDI, if VO v ≤ x ∧ x < VO v + VL v then (UU j v * VC v (x - VO v)) • χ x else 0) = …
    rw [sum_window (h.1.2.2.2.2 v hv).1 fun p d => (UU j v * VC v p) • χ d, vecF, smul_sum]
    --> ⊢ ∑ j_1 ∈ range (VL v), (UU j v * VC v j_1) • χ (VO v + j_1) = ∑ x ∈ range (VL v), … • VC v x • χ (VO v + x)
    simp only [mul_smul, UU, AZ_eq, RV_eq, map_add, map_smul, LinearMap.add_apply, LinearMap.smul_apply, smul_eq_mul]

include hk in
theorem onebody (u : Fn) : ∃ w : Fn, ∑ c ∈ range 10, LamC c * potI (gs (BW + BW) (_root_.pos c)) w w ≤
    THE * kin u u + potI totV u u + quad NV AM (fun v => ip (vecF v) u) + ∑ v ∈ range NV, ip (rvF v) (u - w) * ip (vecF v) u := by
  obtain ⟨c, orth⟩ := exists_proj kin kin_comm kin_nonneg (range NS) sF u
  --> c : ℕ → ℝ;  orth : ∀ i ∈ range NS, (kin (sF i)) (u - ∑ j ∈ range NS, c j • sF j) = 0
  generalize hs : ∑ i ∈ range NS, c i • sF i = s at orth
  --> s : Fn;  hs : ∑ i ∈ range NS, c i • sF i = s;  orth : ∀ i ∈ range NS, (kin (sF i)) (u - s) = 0
  obtain ⟨w, rfl⟩ : ∃ w, u = s + w := ⟨u - s, by simp⟩
  --> ⊢ ∃ w_1, ∑ c ∈ range 10, LamC c * potI (gs (BW + BW) (pos c)) w_1 w_1 ≤ (THE * (kin (s + w)) (s + w) + potI totV (s + w) (s + w) + quad NV AM fun v => (ip (vecF v)) (s + w)) + ∑ v ∈ range NV, (ip (rvF v)) (s + w - w_1) * (ip (vecF v)) (s + w)
  rw [add_sub_cancel_left] at orth
  --> orth : ∀ i ∈ range NS, (kin (sF i)) w = 0
  refine ⟨w, ?_⟩
  --> ⊢ ∑ c ∈ range 10, LamC c * potI (gs (BW + BW) (pos c)) w w ≤ … + ∑ v ∈ range NV, (ip (rvF v)) (s + w - w) * (ip (vecF v)) (s + w)
  obtain ⟨l, hl⟩ : ∃ l, ∑ i ∈ range NS, c i • lF i = l := ⟨_, rfl⟩
  obtain ⟨y, hy⟩ : ∃ y : ℕ → Fn, ∀ A, ∑ i ∈ range NS, c i • yF A i = y A := ⟨_, fun _ => rfl⟩
  have qs := (QS_eq c hs hl hy).resolve_right (not_not.2 fun A hA => (h.2.1 A hA).2.2.2)
  --> qs : quad NS QS c = (oneB s) s + 1 / LAM * (2 * ((kB 2) l) s - (ip l) l) + ∑ A ∈ range 10, 1 / LamH A * (2 * (ip (y A)) ((hiM A) s) - (ip (y A)) (y A)) + ∑ v ∈ range NV, (ip (vecF v)) s * (ip (azF v + rvF v)) s
  let z (k) := if k < NS then c k else if k < NS + NV then -(DV (k - NS) * ip (vecF (k - NS)) w) else
    -(CG (k - (NS + NV)) * ip (χ (NDI + (k - (NS + NV)))) w)
  have n1 (v) : ¬NS + v < NS := by omega
  have n2 (v) : ¬NS + NV + v < NS := by omega
  have n3 (v) : ¬NS + NV + v < NS + NV := by omega
  have big : 0 ≤ quad NT _ z := h.2.2.2.2.1 z
  --> big : 0 ≤ quad NT (fun k l => ((if k < NS then if l < NS then QS k l else 0 else 0) + if k = l then if k < NS then 0 else if k < NS + NV then 1 / DV (k - NS) else 1 / CG (k - (NS + NV)) else 0) - 1 / TAU * if k ≤ l then GH k l else GH l k) z
  simp only [GH_eq, quad_sub, quad_add, quad_mul, quad_sum, quad_two, quad_diagonal, ← lin_l, div_eq_inv_mul _ (2 * Real.pi), quad_BF] at big
  --> big : 0 ≤ quad NT (fun i j => if i < NS then if j < NS then QS i j else 0 else 0) z + ∑ i ∈ range NT, (if i < NS then 0 else if i < NS + NV then 1 / DV (i - NS) else 1 / CG (i - (NS + NV))) * z i ^ 2 - 1 / TAU * ((2 * Real.pi)⁻¹ * (coul (∑ i ∈ range NT, z i • uF i)) (∑ i ∈ range NT, z i • uF i) - ∑ x ∈ range NS, (ip (∑ i ∈ range NT, z i • uF i)) (sF x) * (ip (∑ i ∈ range NT, z i • uF i)) (sF x))
  have q1 : quad NT (fun k l => if k < NS then if l < NS then QS k l else 0 else 0) z = quad NS QS c := by
    have l : 0 + NS ≤ NT := by unfold NT; /-> ⊢ 0 + NS ≤ NS + NV + NCE -/ omega
    have := quad_win l l QS z
    --> this : quad NT (fun v w => if 0 ≤ v ∧ v < 0 + NS then if 0 ≤ w ∧ w < 0 + NS then QS (v - 0) (w - 0) else 0 else 0) z = ∑ i ∈ range NS, ∑ j ∈ range NS, QS i j * (z (0 + i) * z (0 + j))
    simp only [zero_le, true_and, zero_add, Nat.sub_zero] at this
    --> this : quad NT (fun v w => if v < NS then if w < NS then QS v w else 0 else 0) z = ∑ x ∈ range NS, ∑ x_1 ∈ range NS, QS x x_1 * (z x * z x_1)
    rw [this]; /-> ⊢ ∑ x ∈ range NS, ∑ x_1 ∈ range NS, QS x x_1 * (z x * z x_1) = quad NS QS c -/ exact rsum_congr fun i hi => rsum_congr fun j hj => by simp only [z, if_pos hi, if_pos hj]; /-> i : ℕ;  hi : i < NS;  j : ℕ;  hj : j < NS  ⊢ QS i j * (c i * c j) = c i * QS i j * c j -/ ring
  have q2 : ∑ k ∈ range NT, (if k < NS then 0 else if k < NS + NV then 1 / DV (k - NS) else 1 / CG (k - (NS + NV))) * z k ^ 2 =
      0 + ∑ v ∈ range NV, DV v * ip (vecF v) w ^ 2 + ∑ j ∈ range NCE, CG j * ip (χ (NDI + j)) w ^ 2 := by
    have k (a b : ℝ) : 1 / a * (-(a * b)) ^ 2 = a * b ^ 2 := by by_cases e : a = 0; simp [e]; /-> e : ¬a = 0 -/ field_simp
    rw [NT, sum_range_add, sum_range_add]; congr 1; congr 1
    --> ⊢ ∑ x ∈ range NS, (if x < NS then 0 else if x < NS + NV then 1 / DV (x - NS) else 1 / CG (x - (NS + NV))) * z x ^ 2 = 0
    · exact sum_eq_zero fun k hk => by rw [if_pos (mem_range.1 hk), zero_mul]
    --> ⊢ ∑ x ∈ range NV, (if NS + x < NS then 0 else if NS + x < NS + NV then 1 / DV (NS + x - NS) else 1 / CG (NS + x - (NS + NV))) * z (NS + x) ^ 2 = …
    · exact rsum_congr fun v hv => by simp only [z, n1, Nat.add_lt_add_iff_left, hv, if_true, if_false, Nat.add_sub_cancel_left, k]
    --> ⊢ ∑ x ∈ range NCE, (if NS + NV + x < NS then 0 else if NS + NV + x < NS + NV then 1 / DV (NS + NV + x - NS) else 1 / CG (NS + NV + x - (NS + NV))) * z (NS + NV + x) ^ 2 = …
    · simp only [z, n2, n3, if_false, Nat.add_sub_cancel_left, k]
  have q3 : ip (∑ k ∈ range NT, z k • uF k) w = ip (KAP • s + l + ∑ A ∈ range 10, envM A (y A) + ∑ v ∈ range NV, ip (azF v + (1 / 2 : ℝ) • rvF v) s • vecF v) w +
      -∑ v ∈ range NV, DV v * ip (vecF v) w ^ 2 + -∑ j ∈ range NCE, CG j * ip (χ (NDI + j)) w ^ 2 := by
    rw [lin_l, NT, sum_range_add, sum_range_add, ← sum_neg_distrib, ← sum_neg_distrib]; congr 1; congr 1
    --> ⊢ ∑ x ∈ range NS, z x * (ip (uF x)) w = …
    · rw [← lin_l, rsum_congr (g := fun j => c j • _) fun j hj => by rw [h.res hj]; simp only [z, if_pos hj]; /-> j : ℕ;  hj : j < NS  ⊢ c j • (KAP • sF j + lF j + ∑ A ∈ range 10, (envM A) (yF A j) + ∑ v ∈ range NV, (ip (azF v + (1 / 2) • rvF v)) (sF j) • vecF v) = c j • ?m.933 j -/ rfl]
      --> ⊢ (ip (∑ i ∈ range NS, c i • (KAP • sF i + lF i + ∑ A ∈ range 10, (envM A) (yF A i) + ∑ v ∈ range NV, (ip (azF v + (1 / 2) • rvF v)) (sF i) • vecF v))) w = …
      congr 2
      --> ⊢ ∑ i ∈ range NS, … = … + …
      simp only [← hs, ← hl, ← hy, smul_add, sum_add_distrib, smul_sum, lin_r, sum_smul, map_sum (envM _), map_smul (envM _), mul_smul, smul_comm KAP]
      rw [sum_comm, sum_comm (s := range NV)]
    --> ⊢ ∑ x ∈ range NV, z (NS + x) * (ip (uF (NS + x))) w = ∑ x ∈ range NV, -(DV x * (ip (vecF x)) w ^ 2)
    · refine rsum_congr fun v hv => ?_
      --> v : ℕ;  hv : v < NV  ⊢ z (NS + v) * (ip (uF (NS + v))) w = -(DV v * (ip (vecF v)) w ^ 2)
      have : uF (NS + v) = vecF v := by
        simp only [uF, UC, UL, UO, n1, Nat.add_lt_add_iff_left, hv, if_true, if_false, Nat.add_sub_cancel_left]
        --> ⊢ ∑ x ∈ range (VL v), (if x < VL v then VC v x else 0) • χ (VO v + x) = vecF v
        exact rsum_congr fun p hp => by rw [if_pos hp]
      simp only [this, z, n1, Nat.add_lt_add_iff_left, hv, if_true, if_false, Nat.add_sub_cancel_left]; /-> ⊢ -(DV v * (ip (vecF v)) w) * (ip (vecF v)) w = -(DV v * (ip (vecF v)) w ^ 2) -/ ring
    --> ⊢ ∑ x ∈ range NCE, z (NS + NV + x) * (ip (uF (NS + NV + x))) w = ∑ x ∈ range NCE, -(CG x * (ip (χ (NDI + x))) w ^ 2)
    · refine rsum_congr fun j _ => ?_
      --> j : ℕ;  x✝ : j < NCE
      --> ⊢ z (NS + NV + j) * (ip (uF (NS + NV + j))) w = -(CG j * (ip (χ (NDI + j))) w ^ 2)
      simp only [z, uF, UC, UL, UO, n2, n3, if_false, Nat.add_sub_cancel_left]; simp; /-> ⊢ CG j * (ip (χ (NDI + j))) w * (ip (χ (NDI + j))) w = CG j * (ip (χ (NDI + j))) w ^ 2 -/ ring
  rw [q1, q2, qs, oneB_eq, kB1, kB2, kB2, kB3] at big
  have gr := green_proj (psd_congr h.2.2.1 fun i _ j _ => by rw [sF, lin_l]; simp only [sF, lin_r, KS, MK, KE_eq]) orth (∑ k ∈ range NT, z k • uF k) h.1.1
  --> gr : 0 ≤ TAU * (kin w) w + 2 * (ip (∑ k ∈ range NT, z k • uF k)) w + ((coul (∑ k ∈ range NT, z k • uF k)) (∑ k ∈ range NT, z k • uF k) / (2 * Real.pi) - ∑ i ∈ range NS, (ip (∑ k ∈ range NT, z k • uF k)) (sF i) * (ip (∑ k ∈ range NT, z k • uF k)) (sF i)) / TAU
  rw [q3] at gr
  --> gr : 0 ≤ TAU * (kin w) w + 2 * ((ip (KAP • s + l + ∑ A ∈ range 10, (envM A) (y A) + ∑ v ∈ range NV, (ip (azF v + (1 / 2) • rvF v)) s • vecF v)) w + -∑ v ∈ range NV, DV v * (ip (vecF v)) w ^ 2 + -∑ j ∈ range NCE, CG j * (ip (χ (NDI + j))) w ^ 2) + …
  generalize ∑ k ∈ range NT, z k • uF k = f at *
  --> f : Fn
  --> q3 : (ip f) w = (ip (KAP • s + l + ∑ A ∈ range 10, (envM A) (y A) + ∑ v ∈ range NV, (ip (azF v + (1 / 2) • rvF v)) s • vecF v)) w + -∑ v ∈ range NV, DV v * (ip (vecF v)) w ^ 2 + -∑ j ∈ range NCE, CG j * (ip (χ (NDI + j))) w ^ 2
  --> gr : 0 ≤ … + ((coul f) f / (2 * Real.pi) - ∑ i ∈ range NS, (ip f) (sF i) * (ip f) (sF i)) / TAU
  have sw : kin s w = 0 := by rw [← hs, lin_l]; /-> ⊢ ∑ j ∈ range NS, c j * (kin (sF j)) w = 0 -/ exact sum_eq_zero fun i hi => by simp [orth i hi]
  have p1 := ip_amgm (loM s - l) w h.1.2.1
  --> p1 : 0 ≤ 2 * (ip (loM s - l)) w + (ip (loM s - l)) (loM s - l) / LAM + LAM * (ip w) w
  have p2 : 0 ≤ ∑ A ∈ range 10, (2 * ip (envM A (hiM A s)) w - 2 * ip (envM A (y A)) w + 1 / LamH A * ip (hiM A s) (hiM A s) -
      1 / LamH A * (2 * ip (y A) (hiM A s) - ip (y A) (y A)) + LamH A * potI (gs (BW + BW) (_root_.pos A)) w w) := sum_nonneg fun A hA => by
    --> A : ℕ;  hA : A ∈ range 10
    --> ⊢ 0 ≤ 2 * (ip ((envM A) ((hiM A) s))) w - 2 * (ip ((envM A) (y A))) w + 1 / LamH A * (ip ((hiM A) s)) ((hiM A) s) - 1 / LamH A * (2 * (ip (y A)) ((hiM A) s) - (ip (y A)) (y A)) + LamH A * potI (gs (BW + BW) (pos A)) w w
    refine (piece_ineq BW BW_nn (_root_.pos A) (hiM A s - y A) w (h.2.1 A (mem_range.1 hA)).1).trans_eq ?_
    --> ⊢ 2 * (ip ((mulG BW BW_nn (pos A)) ((hiM A) s - y A))) w + (ip ((hiM A) s - y A)) ((hiM A) s - y A) / LamH A + … = 2 * (ip ((envM A) ((hiM A) s))) w - 2 * (ip ((envM A) (y A))) w + 1 / LamH A * (ip ((hiM A) s)) ((hiM A) s) - 1 / LamH A * (2 * (ip (y A)) ((hiM A) s) - (ip (y A)) (y A)) + LamH A * potI (gs (BW + BW) (pos A)) w w
    simp only [map_sub, LinearMap.sub_apply, envM, ip_comm (hiM A s) (y A)]; /-> ⊢ 2 * ((ip ((mulG BW BW_nn (pos A)) ((hiM A) s))) w - (ip ((mulG BW BW_nn (pos A)) (y A))) w) + ((ip ((hiM A) s)) ((hiM A) s) - (ip (y A)) ((hiM A) s) - ((ip (y A)) ((hiM A) s) - (ip (y A)) (y A))) / LamH A + … = 2 * (ip ((mulG BW BW_nn (pos A)) ((hiM A) s))) w - 2 * (ip ((mulG BW BW_nn (pos A)) (y A))) w + … - … + … -/ ring
  have p3 : _ ≤ ∑ j ∈ range NCE, CG j * ip (χ (NDI + j)) w ^ 2 + EPS * kin w w :=
    (poincare_sum NCE _ OM _ (fun j => Ex_pos (PX (NDI + j))) (fun j hj => (hk.2.2.1.2 j hj).1) hk.share w).trans_eq (by
      --> ⊢ ∑ j ∈ range NCE, OM j * Ex (PX (NDI + j)) * √(Ex (PX (NDI + j)) / Real.pi) ^ 3 * (ip (GF (Ex (PX (NDI + j))) (pos (PC (NDI + j))) fun x => 0)) w ^ 2 + EPS * (kin w) w = ∑ j ∈ range NCE, CG j * (ip (χ (NDI + j))) w ^ 2 + EPS * (kin w) w
      congr 1; /-> ⊢ ∑ j ∈ range NCE, OM j * Ex (PX (NDI + j)) * √(Ex (PX (NDI + j)) / Real.pi) ^ 3 * (ip (GF (Ex (PX (NDI + j))) (pos (PC (NDI + j))) fun x => 0)) w ^ 2 = ∑ j ∈ range NCE, CG j * (ip (χ (NDI + j))) w ^ 2 -/ exact rsum_congr fun j hj => by simp only [χ, h.2.2.2.2.2.1 j hj _ (Fin.is_lt _), CG, PIE])
  --> p3 : ∑ j ∈ range NCE, OM j * Ex (PX (NDI + j)) * potI (gs (Ex (PX (NDI + j))) (pos (PC (NDI + j)))) w w ≤ ∑ j ∈ range NCE, CG j * (ip (χ (NDI + j))) w ^ 2 + EPS * (kin w) w
  have w1 (c) := (gs_slow (add_nonneg BW_nn BW_nn) (_root_.pos c)).weight
  --> w1 : ∀ (c : ℕ), Weight (gs (BW + BW) (pos c))
  have w2 (j) := (gs_slow (Ex_pos (PX (NDI + j))).le (_root_.pos (PC (NDI + j)))).weight
  --> w2 : ∀ (j : ℕ), Weight (gs (Ex (PX (NDI + j))) (pos (PC (NDI + j))))
  have w0 : Weight fun _ : Space => LAM := by fun_prop
  --> w0 : Weight fun x => LAM
  have w3 := Weight.sum (range 10) fun c _ => (w1 c).const_mul (LamH c + LamC c)
  --> w3 : Weight fun x => ∑ i ∈ range 10, (LamH i + LamC i) * gs (BW + BW) (pos i) x
  have w4 := Weight.sum (range NCE) fun j _ => (w2 j).const_mul (OM j * Ex (PX (NDI + j)))
  --> w4 : Weight fun x => ∑ i ∈ range NCE, OM i * Ex (PX (NDI + i)) * gs (Ex (PX (NDI + i))) (pos (PC (NDI + i))) x
  have p4 := potI_mono (w0.add w3) (totV_w.add w4) w (.of_forall hk.dom)
  --> p4 : potI (fun x => LAM + ∑ i ∈ range 10, (LamH i + LamC i) * gs (BW + BW) (pos i) x) w w ≤ potI (fun x => totV x + ∑ i ∈ range NCE, OM i * Ex (PX (NDI + i)) * gs (Ex (PX (NDI + i))) (pos (PC (NDI + i))) x) w w
  rw [potI_add w0 w3, potI_add totV_w w4, potI_sum _ _ _ fun c _ => w1 c, potI_sum _ _ _ fun c _ => w2 c, potI_const] at p4
  --> p4 : LAM * (ip w) w + ∑ i ∈ range 10, (LamH i + LamC i) * potI (gs (BW + BW) (pos i)) w w ≤ potI totV w w + ∑ i ∈ range NCE, OM i * Ex (PX (NDI + i)) * potI (gs (Ex (PX (NDI + i))) (pos (PC (NDI + i)))) w w
  have p5 : 0 ≤ quad NV _ fun v => ip (vecF v) w := h.2.2.2.1 _
  --> p5 : 0 ≤ quad NV (fun v w => AS v w + if v = w then DV v else 0) fun v => (ip (vecF v)) w
  rw [quad_add, quad_diagonal] at p5
  --> p5 : 0 ≤ (quad NV AS fun v => (ip (vecF v)) w) + ∑ i ∈ range NV, DV i * (ip (vecF i)) w ^ 2
  have a1 (u : Fn) : quad NV AS (fun v => ip (vecF v) u) = ∑ v ∈ range NV, ip (vecF v) u * ip (azF v) u := by
    simp only [quad, azF, lin_l, mul_sum, mul_assoc]
  have a2 (z) : quad NV AM z = quad NV AS z := by
    have : quad NV (fun v w => AM w v) z = quad NV AM z := by rw [quad, sum_comm]; /-> ⊢ ∑ y ∈ range NV, ∑ x ∈ range NV, z x * AM y x * z y = quad NV AM z -/ exact sum_congr rfl fun _ _ => sum_congr rfl fun _ _ => by ring
    unfold AS; simp only [div_eq_inv_mul, quad_mul, quad_add, this]; /-> ⊢ quad NV AM z = 2⁻¹ * (quad NV AM z + quad NV AM z) -/ ring
  have a3 : ∑ v ∈ range NV, ip (vecF v) s * ip (azF v) w = ∑ v ∈ range NV, ip (vecF v) w * ip (azF v) s := by
    simp only [azF, lin_l, mul_sum]; rw [sum_comm]; /-> ⊢ ∑ y ∈ range NV, ∑ x ∈ range NV, (ip (vecF x)) s * (AS x y * (ip (vecF y)) w) = ∑ x ∈ range NV, ∑ i ∈ range NV, (ip (vecF x)) w * (AS x i * (ip (vecF i)) s) -/ exact sum_congr rfl fun _ _ => sum_congr rfl fun _ _ => by simp only [AS]; /-> x✝³ : ℕ;  x✝² : x✝³ ∈ range NV;  x✝¹ : ℕ;  x✝ : x✝¹ ∈ range NV  ⊢ (ip (vecF x✝¹)) s * ((AM x✝¹ x✝³ + AM x✝³ x✝¹) / 2 * (ip (vecF x✝³)) w) = (ip (vecF x✝³)) w * ((AM x✝³ x✝¹ + AM x✝¹ x✝³) / 2 * (ip (vecF x✝¹)) s) -/ ring
  have a4 : ∑ v ∈ range NV, ip (vecF v) (s + w) * ip (azF v) (s + w) + ∑ v ∈ range NV, ip (rvF v) s * ip (vecF v) (s + w) + ∑ v ∈ range NV, ip (vecF v) w * ip (azF v) s =
      ∑ v ∈ range NV, ip (vecF v) s * ip (azF v + rvF v) s + 2 * ip (∑ v ∈ range NV, ip (azF v + (1 / 2 : ℝ) • rvF v) s • vecF v) w +
      ∑ v ∈ range NV, ip (vecF v) w * ip (azF v) w + ∑ v ∈ range NV, ip (vecF v) s * ip (azF v) w := by
    rw [lin_l, mul_sum]; simp only [← sum_add_distrib]; /-> ⊢ ∑ x ∈ range NV, ((ip (vecF x)) (s + w) * (ip (azF x)) (s + w) + (ip (rvF x)) s * (ip (vecF x)) (s + w) + (ip (vecF x)) w * (ip (azF x)) s) = ∑ x ∈ range NV, ((ip (vecF x)) s * (ip (azF x + rvF x)) s + 2 * ((ip (azF x + (1 / 2) • rvF x)) s * (ip (vecF x)) w) + (ip (vecF x)) w * (ip (azF x)) w + (ip (vecF x)) s * (ip (azF x)) w) -/ exact sum_congr rfl fun _ _ => by simp; ring
  generalize ∑ v ∈ range NV, ip (azF v + (1 / 2 : ℝ) • rvF v) s • vecF v = r at gr a4
  --> r : Fn;  gr : 0 ≤ TAU * (kin w) w + 2 * ((ip (… + r)) w + … + …) + …
  --> a4 : … = … + 2 * (ip r) w + … + …
  have v1 : potI totV (s + w) (s + w) = potI totV s s + 2 * potI totV s w + potI totV w w := by
    rw [← potB_apply _ totV_w]; simp only [map_add, LinearMap.add_apply]; simp only [potB_apply, potI_comm _ w s]; /-> ⊢ potI totV s s + potI totV s w + (potI totV s w + potI totV w w) = … -/ ring
  rw [a1] at p5
  --> p5 : 0 ≤ ∑ v ∈ range NV, (ip (vecF v)) w * (ip (azF v)) w + ∑ i ∈ range NV, DV i * (ip (vecF i)) w ^ 2
  rw [a2, a1, add_sub_cancel_right, v1, totV_eq s s, totV_eq s w, kB0 s w, ip_comm (loM s) s,
    show kin (s + w) (s + w) = kin s s + kin w w by simp [kin_comm w s, sw]]
  --> ⊢ … ≤ THE * ((kin s) s + (kin w) w) + (KAP * (ip s) s + (ip s) (loM s) + ((kB 0) s) s + 2 * (KAP * (ip s) w + (ip (loM s)) w + ∑ c ∈ range 10, (ip ((envM c) ((hiM c) s))) w) + potI totV w w) + ∑ v ∈ range NV, (ip (vecF v)) (s + w) * (ip (azF v)) (s + w) + ∑ v ∈ range NV, (ip (rvF v)) s * (ip (vecF v)) (s + w)
  simp only [map_add, map_smul, map_sum, LinearMap.add_apply, LinearMap.smul_apply, LinearMap.sum_apply, smul_eq_mul] at gr
  --> gr : 0 ≤ TAU * (kin w) w + 2 * (KAP * (ip s) w + (ip l) w + ∑ d ∈ range 10, (ip ((envM d) (y d))) w + (ip r) w + … + …) + …
  simp only [map_sub, LinearMap.sub_apply, ip_comm (loM s) l] at p1
  --> p1 : 0 ≤ 2 * ((ip (loM s)) w - (ip l) w) + ((ip (loM s)) (loM s) - (ip l) (loM s) - ((ip l) (loM s) - (ip l) l)) / LAM + LAM * (ip w) w
  simp only [sum_add_distrib, sum_sub_distrib, ← mul_sum] at p2
  --> p2 : 0 ≤ 2 * ∑ i ∈ range 10, (ip ((envM i) ((hiM i) s))) w - 2 * ∑ i ∈ range 10, (ip ((envM i) (y i))) w + ∑ x ∈ range 10, 1 / LamH x * (ip ((hiM x) s)) ((hiM x) s) - ∑ x ∈ range 10, 1 / LamH x * (2 * (ip (y x)) ((hiM x) s) - (ip (y x)) (y x)) + ∑ x ∈ range 10, LamH x * potI (gs (BW + BW) (pos x)) w w
  simp only [add_mul, sum_add_distrib] at p4
  --> p4 : LAM * (ip w) w + (∑ x ∈ range 10, LamH x * potI (gs (BW + BW) (pos x)) w w + ∑ x ∈ range 10, LamC x * potI (gs (BW + BW) (pos x)) w w) ≤ …
  have t : TAU * kin w w = THE * kin w w - EPS * kin w w := sub_mul ..
  linear_combination big + gr + p1 + p2 + p3 + p4 + p5 - a3 - a4 + t

include hc in
theorem am (u d : Fn) : quad NV AM (fun v => ip (vecF v) u) + ∑ v ∈ range NV, ip (rvF v) d * ip (vecF v) u =
    ∑ c ∈ range 10, ∑ a ∈ range (NE c), ∑ b ∈ range (NE c), AB c a b * (ip (md c a) u * ip (md c b) u) -
    1 / 2 * ∑ c ∈ range 10, ∑ d ∈ range (c + 1), (if d = c then 1 else 2) *
        ∑ i ∈ range (NH c), ∑ j ∈ range (NH d), HH c d i j * (ip (md c i) u * ip (md d j) u) +
    (∑ c ∈ range 6, CEta c * ip (vecF (VPH + 6 + c)) u ^ 2 + ∑ c ∈ range 6, CPhi c * ip (vecF (VPH + c)) u ^ 2 + ∑ k ∈ range NF, 1 * ip (vecF (VPH + 12 + k)) u ^ 2) +
    ∑ c ∈ range 10, ∑ i ∈ range (NH c), ip (remF c i) d * ip (md c i) u := by
  have le {c} (l : c < 10) := (h.2.1 c l).2.1
  --> le : ∀ {c : ℕ}, c < 10 → MO c + NE c ≤ NV
  have nh {c} (l : c < 10) := (hc.1.2.2 c l).1
  --> nh : ∀ {c : ℕ}, c < 10 → NH c ≤ NE c
  have lh {c} (l : c < 10) : MO c + NH c ≤ NV := by have := le l; have := nh l; /-> this✝ : MO c + NE c ≤ NV;  this : NH c ≤ NE c -/ omega
  have f := h.1.2.2.1
  --> f : VPH + 12 + NF ≤ NV
  unfold AM; simp only [quad_add, quad_sub, quad_sum, quad_mul, quad_diagonal]
  congr 1; congr 1; congr 1
  --> ⊢ (∑ a ∈ range 10, quad NV (fun i j => if MO a ≤ i ∧ i < MO a + NE a then if MO a ≤ j ∧ j < MO a + NE a then AB a (i - MO a) (j - MO a) else 0 else 0) fun v => (ip (vecF v)) u) = …
  · refine rsum_congr fun c l => ?_
    --> c : ℕ;  l : c < 10
    --> ⊢ (quad NV (fun i j => if MO c ≤ i ∧ i < MO c + NE c then if MO c ≤ j ∧ j < MO c + NE c then AB c (i - MO c) (j - MO c) else 0 else 0) fun v => (ip (vecF v)) u) = …
    rw [quad_win (le l) (le l)]; /-> ⊢ ∑ i ∈ range (NE c), ∑ j ∈ range (NE c), AB c i j * ((ip (vecF (MO c + i))) u * (ip (vecF (MO c + j))) u) = … -/ exact rsum_congr fun a ha => rsum_congr fun b hb => by rw [hc.vec_md l ha, hc.vec_md l hb]
  --> ⊢ (1 / 2 * ∑ x ∈ range 10, ∑ x_1 ∈ range (x + 1), (if x_1 = x then 1 else 2) * quad NV (fun i j => if MO x ≤ i ∧ i < MO x + NH x then if MO x_1 ≤ j ∧ j < MO x_1 + NH x_1 then HH x x_1 (i - MO x) (j - MO x_1) else 0 else 0) fun v => (ip (vecF v)) u) = …
  · congr 1; refine rsum_congr fun c l => rsum_congr fun d hd => ?_
    --> c : ℕ;  l : c < 10;  d : ℕ;  hd : d < c + 1
    --> ⊢ ((if d = c then 1 else 2) * quad NV (fun i j => if MO c ≤ i ∧ i < MO c + NH c then if MO d ≤ j ∧ j < MO d + NH d then HH c d (i - MO c) (j - MO d) else 0 else 0) fun v => (ip (vecF v)) u) = …
    have m : d < 10 := by omega
    rw [quad_win (lh l) (lh m)]; congr 1
    --> ⊢ ∑ i ∈ range (NH c), ∑ j ∈ range (NH d), HH c d i j * ((ip (vecF (MO c + i))) u * (ip (vecF (MO d + j))) u) = …
    exact rsum_congr fun a ha => rsum_congr fun b hb => by rw [hc.vec_md l (ha.trans_le (nh l)), hc.vec_md m (hb.trans_le (nh m))]
  --> ⊢ ∑ i ∈ range NV, DG i * (ip (vecF i)) u ^ 2 = … + …
  · simp only [DG, add_mul, sum_add_distrib]
    --> ⊢ ∑ x ∈ range NV, (if VPH + 6 ≤ x ∧ x < VPH + 6 + 6 then CEta (x - (VPH + 6)) else 0) * (ip (vecF x)) u ^ 2 + ∑ x ∈ range NV, (if VPH ≤ x ∧ x < VPH + 6 then CPhi (x - VPH) else 0) * (ip (vecF x)) u ^ 2 + ∑ x ∈ range NV, (if VPH + 12 ≤ x ∧ x < VPH + 12 + NF then 1 else 0) * (ip (vecF x)) u ^ 2 = …
    rw [win_mul (by omega) CEta, win_mul (by omega) CPhi, win_mul f fun _ => 1]
  --> ⊢ ∑ v ∈ range NV, (ip (rvF v)) d * (ip (vecF v)) u = ∑ c ∈ range 10, ∑ i ∈ range (NH c), (ip (remF c i)) d * (ip (md c i)) u
  · simp only [rvF, map_sum, LinearMap.sum_apply, sum_mul]; rw [sum_comm]; refine rsum_congr fun c l => ?_
    --> c : ℕ;  l : c < 10
    --> ⊢ ∑ x ∈ range NV, (ip (if MO c ≤ x ∧ x < MO c + NH c then remF c (x - MO c) else 0)) d * (ip (vecF x)) u = …
    refine Eq.trans (sum_congr rfl fun v _ => ?_) ((win_mul (lh l) (fun i => ip (remF c i) d) fun v => ip (vecF v) u).trans
      (rsum_congr fun i hi => by rw [hc.vec_md l (hi.trans_le (nh l))]))
    --> v : ℕ;  x✝ : v ∈ range NV
    --> ⊢ (ip (if MO c ≤ v ∧ v < MO c + NH c then remF c (v - MO c) else 0)) d * (ip (vecF v)) u = (if MO c ≤ v ∧ v < MO c + NH c then (ip (remF c (v - MO c))) d else 0) * (ip (vecF v)) u
    split_ifs <;> simp
end Body.Facts
end
end

-- Module Lower
section
noncomputable section
open QM Finset Numerics

theorem nuclei_eq : nuclei = nucleiOf 10 NucZ NucX := rfl
theorem pos_nuc {c} (h : c < 10) : !₂[NucX c 0, NucX c 1, NucX c 2] = pos c := by
  ext k; /-> k : Fin 3  ⊢ !₂[NucX c 0, NucX c 1, NucX c 2].ofLp k = (pos c).ofLp k -/ fin_cases k <;> simp [Cen, h]
theorem nuc_sum (y : Space) : (nuclei.map fun n => n.1 / ‖y - n.2‖).sum = ∑ c ∈ range 10, NucZ c / ‖y - pos c‖ := by
  rw [nuclei_eq, sum_nucleiOf]; /-> ⊢ ∑ a ∈ range 10, (NucZ a, !₂[NucX a 0, NucX a 1, NucX a 2]).1 / ‖y - (NucZ a, !₂[NucX a 0, NucX a 1, NucX a 2]).2‖ = … -/ exact rsum_congr fun c hc => by rw [pos_nuc hc]
theorem nuc_rep : nuclearRepulsion nuclei = ENN := by rw [nuclei_eq, nuclearRepulsion_nucleiOf]; rfl

theorem lower_state (ho : Ons.Facts) (hc : Clus.Facts) (hn : CoreN.Facts) (hk : Chk.Facts) (hb : Body.Facts)
    {N : ℕ} (hN : N = 46) (S : St N) : LOWER ≤ (molecule N S.up nuclei).energy S.ψ := by
  let U (y : Space) := ∑ c ∈ range 10, uAt c y
  let Z (y : Space) := -∑ c ∈ range 10, NucZ c / ‖y - pos c‖
  let K (c) (x : Config N) := ∑ i, ∑ j ∈ Iio i, kerC (fun _ => 1) c ![x i, x j]
  let E (x : Config N) := ∑ i, ∑ j ∈ Iio i, 1 / ‖x i - x j‖
  let H (y : Space) := ∑ c ∈ range 10, Hard c * (1 / ‖y - pos c‖ ^ 2)
  have wU : Weight U := .sum _ fun c h => ho.uAt_w (mem_range.1 h)
  have wH : Weight H := by simp only [H]; /-> ⊢ Weight fun y => ∑ c ∈ range 10, Hard c * (1 / ‖y - pos c‖ ^ 2) -/ fun_prop
  have wK (c) : Weight (K c) := .sum _ fun i _ => .sum _ fun j _ => pair_weight (hn.kerC_slow _ c) i j
  have wKs := Weight.sum (range 6) fun c _ => wK c
  --> wKs : Weight fun x => ∑ i ∈ range 6, K i x
  have wE : Weight E := by simp only [E]; /-> ⊢ Weight fun x => ∑ i, ∑ j < i, 1 / ‖x i - x j‖ -/ fun_prop
  have lift {V : Space → ℝ} (h : Weight V) : Weight fun x : Config N => ∑ i, V (x i) := by fun_prop
  have wc (c : ℝ) : Weight fun _ : Config N => c := by fun_prop
  --> wc : ∀ (c : ℝ), Weight fun x => c
  have wW := ((wE.sub wKs).sub (lift wU)).add (wc (HART + 0.00001))
  --> wW : Weight fun x => E x - ∑ i ∈ range 6, K i x - ∑ i, U (x i) + (HART + 1e-5)
  obtain ⟨q, Q, T, le, hq⟩ := hc.bound ho S wW (by
    --> ⊢ ∀ᵐ (x : Config N), ∑ i, ∑ j < i, ∑ b ∈ range NBL, kerB b (x i) (x j) - ∑ i, ∑ c ∈ range 10, uAt c (x i) + HART ≤ E x - ∑ i ∈ range 6, K i x - ∑ i, U (x i) + (HART + 1e-5)
    filter_upwards [ae_distinct] with x hx
    --> x : Config N;  hx : ∀ (i j : Fin N), i ≠ j → x i ≠ x j
    have tiny : ∑ i : Fin N, ∑ j ∈ Iio i, (0.000000001 : ℝ) ≤ 0.00001 :=
      (sum_le_sum fun i _ => sum_le_sum_of_subset_of_nonneg (subset_univ (Iio i)) fun _ _ _ => by norm_num).trans (by
        --> ⊢ ∑ i, ∑ i, 1e-9 ≤ 1e-5
        simp only [sum_const, card_univ, Fintype.card_fin, hN]; /-> ⊢ 46 • 46 • 1e-9 ≤ 1e-5 -/ norm_num)
    suffices ∑ i, ∑ j ∈ Iio i, ∑ b ∈ range NBL, kerB b (x i) (x j) + ∑ c ∈ range 6, K c x ≤ E x + ∑ i : Fin N, ∑ j ∈ Iio i, (0.000000001 : ℝ) by
      --> this : ∑ i, ∑ j < i, ∑ b ∈ range NBL, kerB b (x i) (x j) + ∑ c ∈ range 6, K c x ≤ E x + ∑ i, ∑ j < i, 1e-9
      simp only [U]; /-> ⊢ … ≤ E x - ∑ i ∈ range 6, K i x - ∑ i, ∑ c ∈ range 10, uAt c (x i) + (HART + 1e-5) -/ linarith
    simp only [K, E, sum_comm (s := range 6), ← sum_add_distrib]
    --> ⊢ ∑ x_1, ∑ x_2 < x_1, (∑ b ∈ range NBL, kerB b (x x_1) (x x_2) + ∑ x_3 ∈ range 6, kerC (fun x => 1) x_3 ![x x_1, x x_2]) ≤ ∑ x_1, ∑ x_2 < x_1, (1 / ‖x x_1 - x x_2‖ + 1e-9)
    refine sum_le_sum fun i _ => sum_le_sum fun j hj => ?_
    --> i : Fin N;  x✝ : i ∈ univ;  j : Fin N;  hj : j ∈ Iio i
    --> ⊢ ∑ b ∈ range NBL, kerB b (x i) (x j) + ∑ x_1 ∈ range 6, kerC (fun x => 1) x_1 ![x i, x j] ≤ 1 / ‖x i - x j‖ + 1e-9
    rw [norm_sub_rev]
    --> ⊢ … ≤ 1 / ‖x j - x i‖ + 1e-9
    refine le_trans (add_le_add (hk.blocks ho _ _) ?_) (ho.kernel (hx j i (mem_Iio.1 hj).ne))
    --> ⊢ ∑ x_1 ∈ range 6, kerC (fun x => 1) x_1 ![x i, x j] ≤ ∑ k ∈ range NKC, CW k * gs (CT k) (x i) (x j)
    simp only [kerC_eq, one_mul, Matrix.cons_val]; rw [sum_comm]
    --> ⊢ ∑ y ∈ range NKC, ∑ x_1 ∈ range 6, CW y * gs (CT y) (x i) (x j) * envC x_1 (midp (x i) (x j)) ≤ …
    refine sum_le_sum fun k h => ?_
    --> k : ℕ;  h : k ∈ range NKC
    --> ⊢ ∑ x_1 ∈ range 6, CW k * gs (CT k) (x i) (x j) * envC x_1 (midp (x i) (x j)) ≤ CW k * gs (CT k) (x i) (x j)
    rw [← mul_sum]; /-> ⊢ CW k * gs (CT k) (x i) (x j) * ∑ i_1 ∈ range 6, envC i_1 (midp (x i) (x j)) ≤ CW k * gs (CT k) (x i) (x j) -/ exact mul_le_of_le_one_right (mul_pos (ho.1.2.1 k (mem_range.1 h)).2 (gs_pos ..)).le (hk.cores _))
  --> q : Fn → ℝ;  Q : ℝ;  T : S.Tot q Q
  --> le : Q - PAU / (2 * DEL) ≤ S.mean fun x => E x - ∑ i ∈ range 6, K i x - ∑ i, U (x i) + (HART + 1e-5)
  --> hq : ∀ (u w : Fn), ∑ c ∈ range 10, (∑ a ∈ range (NE c), ∑ b ∈ range (NE c), AB c a b * ((ip (md c a)) u * (ip (md c b)) u) + ∑ i ∈ range (NH c), (ip (remF c i)) (u - w) * (ip (md c i)) u - LamC c * potI (gs (BW + BW) (pos c)) w w) - 1 / 2 * ∑ c ∈ range 10, ∑ d ∈ range (c + 1), (if d = c then 1 else 2) * ∑ i ∈ range (NH c), ∑ j ∈ range (NH d), HH c d i j * ((ip (md c i)) u * (ip (md d j)) u) ≤ q u
  have co := sum_le_sum fun c h => hn.bound (mem_range.1 h) ho S
  --> co : ∑ i ∈ range 6, (CEta i * S.γ (vecF (VPH + 6 + i)) (vecF (VPH + 6 + i)) + CPhi i * S.γ (vecF (VPH + i)) (vecF (VPH + i)) - (2 * CDel i / CP i 2 + CX2 i) / CAl i) ≤ ∑ i ∈ range 6, S.mean fun x => ∑ i_1, ∑ j < i_1, kerC (fun x => 1) i ![x i_1, x j]
  have pa := sum_le_sum (s := range NF) fun k _ => S.γ_le (vecF (VPH + 12 + k))
  --> pa : ∑ i ∈ range NF, S.γ (vecF (VPH + 12 + i)) (vecF (VPH + 12 + i)) ≤ ∑ i ∈ range NF, 2 * (ip (vecF (VPH + 12 + i))) (vecF (VPH + 12 + i))
  have one := (S.tot_pot wH).le ((((S.tot_kin.add (S.tot_pot totV_w)).add T).add (.sum (range 6) fun c =>
    ((S.tot_γ (vecF (VPH + 6 + c)) (vecF (VPH + 6 + c))).mul (CEta c)).add ((S.tot_γ (vecF (VPH + c)) (vecF (VPH + c))).mul (CPhi c)))).add
    (.sum (range NF) fun k => S.tot_γ (vecF (VPH + 12 + k)) (vecF (VPH + 12 + k)))) fun u hu => by
      --> u : Fn;  hu : Test u.f
      --> ⊢ potI H u u ≤ (kin u) u + potI totV u u + q u + ∑ a ∈ range 6, (CEta a * ((ip (vecF (VPH + 6 + a))) u * (ip (vecF (VPH + 6 + a))) u) + CPhi a * ((ip (vecF (VPH + a))) u * (ip (vecF (VPH + a))) u)) + ∑ a ∈ range NF, (ip (vecF (VPH + 12 + a))) u * (ip (vecF (VPH + 12 + a))) u
      obtain ⟨w, hw⟩ := hb.onebody hk u
      --> w : Fn
      --> hw : ∑ c ∈ range 10, LamC c * potI (gs (BW + BW) (pos c)) w w ≤ (THE * (kin u) u + potI totV u u + quad NV AM fun v => (ip (vecF v)) u) + ∑ v ∈ range NV, (ip (rvF v)) (u - w) * (ip (vecF v)) u
      have a := hb.am hc u (u - w)
      have b := hq u w
      --> b : ∑ c ∈ range 10, (∑ a ∈ range (NE c), ∑ b ∈ range (NE c), AB c a b * ((ip (md c a)) u * (ip (md c b)) u) + ∑ i ∈ range (NH c), (ip (remF c i)) (u - w) * (ip (md c i)) u - LamC c * potI (gs (BW + BW) (pos c)) w w) - 1 / 2 * ∑ c ∈ range 10, ∑ d ∈ range (c + 1), (if d = c then 1 else 2) * ∑ i ∈ range (NH c), ∑ j ∈ range (NH d), HH c d i j * ((ip (md c i)) u * (ip (md d j)) u) ≤ q u
      have c : potI H u u ≤ (∑ c ∈ range 10, Hard c) * (8 * kin u u) := by
        rw [potI_sum _ _ _ fun _ _ => by fun_prop, sum_mul]
        --> ⊢ ∑ i ∈ range 10, Hard i * potI (fun y => 1 / ‖y - pos i‖ ^ 2) u u ≤ ∑ i ∈ range 10, Hard i * (8 * (kin u) u)
        refine sum_le_sum fun c h => mul_le_mul_of_nonneg_left ?_ (ho.1.2.2 c (mem_range.1 h)).le
        --> c : ℕ;  h : c ∈ range 10  ⊢ potI (fun y => 1 / ‖y - pos c‖ ^ 2) u u ≤ 8 * (kin u) u
        have := hardy hu (pos c)
        --> this : ∫ (x : Space), 1 / ‖x - pos c‖ ^ 2 * u.f x ^ 2 ≤ 4 * ∫ (x : Space), gradSq u.f x
        simp only [potI, kin_self, ← sq]; /-> ⊢ ∫ (x : Space), 1 / ‖x - pos c‖ ^ 2 * u.f x ^ 2 ≤ 8 * ((∫ (x : Space), gradSq u.f x) / 2) -/ linarith
      simp only [sum_add_distrib, sum_sub_distrib, sq, one_mul] at a b ⊢
      --> b : ∑ x ∈ range 10, ∑ a ∈ range (NE x), ∑ b ∈ range (NE x), AB x a b * ((ip (md x a)) u * (ip (md x b)) u) + ∑ x ∈ range 10, ∑ i ∈ range (NH x), (ip (remF x i)) (u - w) * (ip (md x i)) u - ∑ x ∈ range 10, LamC x * potI (gs (BW + BW) (pos x)) w w - … ≤ q u
      --> ⊢ potI H u u ≤ (kin u) u + potI totV u u + q u + (∑ x ∈ range 6, CEta x * ((ip (vecF (VPH + 6 + x))) u * (ip (vecF (VPH + 6 + x))) u) + ∑ x ∈ range 6, CPhi x * ((ip (vecF (VPH + x))) u * (ip (vecF (VPH + x))) u)) + …
      rw [THE] at hw; /-> hw : … ≤ ((1 - 8 * ∑ c ∈ range 10, Hard c) * (kin u) u + potI totV u u + quad NV AM fun v => (ip (vecF v)) u) + … -/ linarith
  --> one : (S.mean fun x => ∑ i, H (x i)) ≤ (∑ i, (∫ (x : Config N), gradSqOf i S.ψ x) / 2 + S.mean fun x => ∑ i, totV (x i)) + Q + ∑ a ∈ range 6, (CEta a * S.γ (vecF (VPH + 6 + a)) (vecF (VPH + 6 + a)) + CPhi a * S.γ (vecF (VPH + a)) (vecF (VPH + a))) + ∑ a ∈ range NF, S.γ (vecF (VPH + 12 + a)) (vecF (VPH + 12 + a))
  have wP : Weight (molecule N S.up nuclei).potential := (regular_molecule ..).weight
  have pt := S.mean_mono (((wW.add wKs).add (lift totV_w)).add (wc (ENN - (HART + 0.00001) + 46 * (∑ c ∈ range 10, VSl c - KAP)))) (wP.add (lift wH)) (by
    --> ⊢ ∀ᵐ (x : Config N), E x - ∑ i ∈ range 6, K i x - ∑ i, U (x i) + (HART + 1e-5) + ∑ i ∈ range 6, K i x + ∑ i, totV (x i) + (ENN - (HART + 1e-5) + 46 * (∑ c ∈ range 10, VSl c - KAP)) ≤ (molecule N S.up nuclei).potential x + ∑ i, H (x i)
    have : ∀ᵐ x : Config N, ∀ i c, x i ≠ pos c := ae_all_iff.2 fun i => ae_all_iff.2 fun c => ae_particle (volume.ae_ne (pos c)) i
    filter_upwards [this] with x hx
    --> x : Config N;  hx : ∀ (i : Fin N) (c : ℕ), x i ≠ pos c
    have := sum_le_sum (s := univ) fun i _ => sum_le_sum fun c h => ho.atom (mem_range.1 h) (hx i c)
    --> this : ∑ i, ∑ i_1 ∈ range 10, (VSl i_1 + hiV (BW + BW) i_1 (x i) + ∑ j ∈ range 2, LoC (i_1 * 2 + j) * gs (Ex (LoE (i_1 * 2 + j))) (pos i_1) (x i)) ≤ ∑ i, ∑ i_1 ∈ range 10, (Hard i_1 * (1 / ‖x i - pos i_1‖ ^ 2) - NucZ i_1 / ‖x i - pos i_1‖ + uAt i_1 (x i))
    simp only [sum_add_distrib, sum_sub_distrib, ← loV_eq, sum_const, card_univ, Fintype.card_fin, nsmul_eq_mul] at this
    --> this : ↑N * ∑ x ∈ range 10, VSl x + ∑ x_1, ∑ x_2 ∈ range 10, hiV (BW + BW) x_2 (x x_1) + ∑ x_1, loV (x x_1) ≤ ∑ x_1, ∑ x_2 ∈ range 10, Hard x_2 * (1 / ‖x x_1 - pos x_2‖ ^ 2) - ∑ x_1, ∑ x_2 ∈ range 10, NucZ x_2 / ‖x x_1 - pos x_2‖ + ∑ x_1, ∑ x_2 ∈ range 10, uAt x_2 (x x_1)
    simp only [molecule, coulomb, nuc_sum, nuc_rep, E, U, H, totV, sum_add_distrib, sum_sub_distrib, sum_const, card_univ, Fintype.card_fin, nsmul_eq_mul]
    --> ⊢ ∑ i, ∑ j < i, 1 / ‖x i - x j‖ - ∑ i ∈ range 6, K i x - ∑ x_1, ∑ c ∈ range 10, uAt c (x x_1) + (HART + 1e-5) + ∑ i ∈ range 6, K i x + (↑N * KAP + ∑ x_1, loV (x x_1) + ∑ x_1, ∑ c ∈ range 10, hiV (BW + BW) c (x x_1)) + … ≤ ∑ i, ∑ j < i, 1 / ‖x i - x j‖ - ∑ x_1, ∑ c ∈ range 10, NucZ c / ‖x x_1 - pos c‖ + ENN + ∑ x_1, ∑ c ∈ range 10, Hard c * (1 / ‖x x_1 - pos c‖ ^ 2)
    have n : (N : ℝ) = 46 := by simp [hN]
    rw [n] at this ⊢; /-> this : 46 * ∑ x ∈ range 10, VSl x + … + ∑ x_1, loV (x x_1) ≤ …  ⊢ … + (46 * KAP + ∑ x_1, loV (x x_1) + …) + … ≤ … -/ linarith)
  --> pt : (S.mean fun x => E x - ∑ i ∈ range 6, K i x - ∑ i, U (x i) + (HART + 1e-5) + ∑ i ∈ range 6, K i x + ∑ i, totV (x i) + (ENN - (HART + 1e-5) + 46 * (∑ c ∈ range 10, VSl c - KAP))) ≤ S.mean fun x => (molecule N S.up nuclei).potential x + ∑ i, H (x i)
  rw [S.mean_add ((wW.add wKs).add (lift totV_w)) (wc _), S.mean_add (wW.add wKs) (lift totV_w), S.mean_add wW wKs, S.mean_const,
    S.mean_add wP (lift wH), S.mean_sum _ fun c _ => wK c] at pt
  --> pt : ((S.mean fun x => …) + ∑ i ∈ range 6, S.mean (K i) + S.mean fun x => ∑ i, totV (x i)) + … ≤ S.mean (molecule N S.up nuclei).potential + S.mean fun x => ∑ i, H (x i)
  rw [energy_eq wP S.test.trial]
  --> ⊢ LOWER ≤ ∑ i, (∫ (x : Config N), gradSqOf i S.ψ x) / (2 * (molecule N S.up nuclei).mass i) + ∫ (x : Fin N → Space), (molecule N S.up nuclei).potential x * S.ψ x ^ 2
  change _ ≤ ∑ i, _ / (2 * 1) + S.mean _
  --> ⊢ LOWER ≤ ∑ i, (∫ (x : Config N), gradSqOf i S.ψ x) / (2 * 1) + S.mean (molecule N S.up nuclei).potential
  rw [sum_sub_distrib] at co
  --> co : ∑ x ∈ range 6, (CEta x * S.γ (vecF (VPH + 6 + x)) (vecF (VPH + 6 + x)) + CPhi x * S.γ (vecF (VPH + x)) (vecF (VPH + x))) - ∑ x ∈ range 6, (2 * CDel x / CP x 2 + CX2 x) / CAl x ≤ …
  simp only [mul_one, LOWER, CCON, VN_eq, ← mul_sum] at pa ⊢
  --> pa : … ≤ 2 * ∑ i ∈ range NF, …
  --> ⊢ ENN - (HART + 1e-5) - PAU / (2 * DEL) - ∑ c ∈ range 6, (2 * CDel c / CP c 2 + CX2 c) / CAl c - 2 * ∑ x ∈ range NF, (ip (vecF (VPH + 12 + x))) (vecF (VPH + 12 + x)) + 46 * (∑ c ∈ range 10, VSl c - KAP) ≤ ∑ x, (∫ (x_1 : Config N), gradSqOf x S.ψ x_1) / 2 + …
  linarith
end
end

-- Module Wall
def Wall.Facts : Prop :=
  (((0 : ℝ) < Numerics.«UD») ∧ ((∀ «c» : ℕ, «c» < (10 : ℕ) → ((|(Numerics.«Cen» «c» (0 : ℕ))|) < ((3 : ℝ) - Numerics.«UD»))) ∧ ((∀ «p» : ℕ, «p» < Numerics.«NU» → (Numerics.«US» ≤ (Numerics.«PS» (Numerics.«UP» + «p»)))) ∧ (∀ «i» : ℕ, «i» < (23 : ℕ) → ((0 : ℝ) < (Numerics.«WW» «i» «i»)))))) ∧
  True
section
noncomputable section
open QM Finset Numerics QM.Gaussian

def cutF (x : ℝ) : ℝ := max 0 (min 1 ((3 - |x|) / UD))
theorem cutF_nn (x) : 0 ≤ cutF x := le_max_left ..
theorem cutF_le (x) : cutF x ≤ 1 := max_le zero_le_one (min_le_left ..)
theorem cutF_temp : Tempered fun x : Space => cutF (x 0) := by unfold cutF; /-> ⊢ Tempered fun x => max 0 (min 1 ((3 - |x.ofLp 0|) / UD)) -/ fun_prop
@[fun_prop] theorem line_cont (a A i) : Continuous (line a A i) := by unfold line; fun_prop
@[fun_prop] theorem line_cont' (a A i) : Continuous (line' a A i) := by unfold line'; /-> ⊢ Continuous fun x => ↑i * line a A (i - 1) x - 2 * a * line a A (i + 1) x -/ fun_prop

theorem Anti_deriv {p : ℝ} (hp : 0 < p) (n : ℕ) (y : ℝ) : HasDerivAt (Anti n p) (y ^ n * Real.exp (-p * y ^ 2)) y := by
  have e := (((hasDerivAt_id' y).fun_pow 2).const_mul (-p)).exp
  --> e : HasDerivAt (fun x => Real.exp (-p * x ^ 2)) (Real.exp (-p * y ^ 2) * (-p * (↑2 * y ^ (2 - 1) * 1))) y
  induction n using Nat.twoStepInduction with
  | zero =>
    --> ⊢ HasDerivAt (Anti 0 p) (y ^ 0 * Real.exp (-p * y ^ 2)) y
    rw [show Anti 0 p = fun y => √Real.pi / (2 * √p) * erf (√p * y) by ext y; rw [Anti]; /-> e : HasDerivAt (fun x => Real.exp (-p * x ^ 2)) (Real.exp (-p * y✝ ^ 2) * (-p * (↑2 * y✝ ^ (2 - 1) * 1))) y✝  ⊢ (if 0 = 0 then √PIE / (2 * √p) * erf (√p * y) else if 0 = 1 then -Real.exp (-p * y ^ 2) / (2 * p) else (↑(0 - 1) * Anti (0 - 2) p y - y ^ (0 - 1) * Real.exp (-p * y ^ 2)) / (2 * p)) = √Real.pi / (2 * √p) * erf (√p * y) -/ rfl]
    --> ⊢ HasDerivAt (fun y => √Real.pi / (2 * √p) * erf (√p * y)) (y ^ 0 * Real.exp (-p * y ^ 2)) y
    have c : Continuous fun t : ℝ => Real.exp (-t ^ 2) := by fun_prop
    refine ((((c.integral_hasStrictDerivAt 0 (√p * y)).hasDerivAt.comp y ((hasDerivAt_id' y).const_mul √p)).const_mul (2 / √Real.pi)).const_mul _).congr_deriv ?_
    --> ⊢ √Real.pi / (2 * √p) * (2 / √Real.pi * (Real.exp (-(√p * y) ^ 2) * (√p * 1))) = y ^ 0 * Real.exp (-p * y ^ 2)
    have := Real.sqrt_pos.2 hp; have := Real.sqrt_pos.2 Real.pi_pos
    --> this✝ : 0 < √p;  this : 0 < √Real.pi
    rw [mul_pow, Real.sq_sqrt hp.le, neg_mul]; /-> ⊢ √Real.pi / (2 * √p) * (2 / √Real.pi * (Real.exp (-(p * y ^ 2)) * (√p * 1))) = y ^ 0 * Real.exp (-(p * y ^ 2)) -/ field_simp
  | one =>
    --> ⊢ HasDerivAt (Anti 1 p) (y ^ 1 * Real.exp (-p * y ^ 2)) y
    rw [show Anti 1 p = fun y => -Real.exp (-p * y ^ 2) / (2 * p) by ext y; rw [Anti]; /-> e : HasDerivAt (fun x => Real.exp (-p * x ^ 2)) (Real.exp (-p * y✝ ^ 2) * (-p * (↑2 * y✝ ^ (2 - 1) * 1))) y✝  ⊢ (if 1 = 0 then √PIE / (2 * √p) * erf (√p * y) else if 1 = 1 then -Real.exp (-p * y ^ 2) / (2 * p) else (↑(1 - 1) * Anti (1 - 2) p y - y ^ (1 - 1) * Real.exp (-p * y ^ 2)) / (2 * p)) = -Real.exp (-p * y ^ 2) / (2 * p) -/ rfl]
    --> ⊢ HasDerivAt (fun y => -Real.exp (-p * y ^ 2) / (2 * p)) (y ^ 1 * Real.exp (-p * y ^ 2)) y
    exact (e.fun_neg.div_const _).congr_deriv (by simp; /-> ⊢ Real.exp (-(p * y ^ 2)) * (p * (2 * y)) / (2 * p) = y * Real.exp (-(p * y ^ 2)) -/ field_simp)
  | more n a _ =>
    --> a : HasDerivAt (Anti n p) (y ^ n * Real.exp (-p * y ^ 2)) y
    --> a✝ : HasDerivAt (Anti (n + 1) p) (y ^ (n + 1) * Real.exp (-p * y ^ 2)) y
    --> ⊢ HasDerivAt (Anti (n + 2) p) (y ^ (n + 2) * Real.exp (-p * y ^ 2)) y
    rw [show Anti (n + 2) p = fun y => ((n + 1 : ℕ) * Anti n p y - y ^ (n + 1) * Real.exp (-p * y ^ 2)) / (2 * p) by ext y; rw [Anti]; simp]
    --> ⊢ HasDerivAt (fun y => (↑(n + 1) * Anti n p y - y ^ (n + 1) * Real.exp (-p * y ^ 2)) / (2 * p)) … y
    exact (((a.const_mul _).fun_sub (((hasDerivAt_id' y).fun_pow _).fun_mul e)).div_const _).congr_deriv (by simp; field_simp; /-> ⊢ (↑n + 1) * y ^ n - ((↑n + 1) * y ^ n + -(p * y * y ^ (n + 1) * 2)) = p * 2 * y ^ (n + 2) -/ ring)
theorem TO_eq (k s r i j) : TO k s r i j = ∫ x in Edge k..Edge (k + 1), line (WE s) (WX s) i x * line (WE r) (WX r) j x := by
  have hp : 0 < WE s + WE r := add_pos (Ex_pos _) (Ex_pos _)
  have m (n) : TM (k + 1) s r n - TM k s r n = ∫ x in Edge k..Edge (k + 1), line (WE s + WE r) (WP s r) n x :=
    (intervalIntegral.integral_eq_sub_of_hasDerivAt (f := fun x => Anti n (WE s + WE r) (x - WP s r))
      (fun x _ => (Anti_deriv hp n _).comp_sub_const x _) ((line_cont ..).intervalIntegrable ..)).symm
  simp only [TO, m, mul_sum, ← intervalIntegral.integral_const_mul, ← sum_product']
  --> ⊢ ∑ x ∈ range (i + 1) ×ˢ range (j + 1), ∫ (x_1 : ℝ) in Edge k..Edge (k + 1), Real.exp (-(WE s * WE r / (WE s + WE r)) * (WX s - WX r) ^ 2) * ((WP s r - WX s) ^ (i - x.1) * Bin i x.1 * ((WP s r - WX r) ^ (j - x.2) * Bin j x.2 * line (WE s + WE r) (WP s r) (x.1 + x.2) x_1)) = …
  rw [← intervalIntegral.integral_finsetSum fun _ _ => Continuous.intervalIntegrable (by fun_prop) ..]
  --> ⊢ ∫ (x : ℝ) in Edge k..Edge (k + 1), ∑ i_1 ∈ range (i + 1) ×ˢ range (j + 1), … * ((WP s r - WX s) ^ (i - i_1.1) * Bin i i_1.1 * ((WP s r - WX r) ^ (j - i_1.2) * Bin j i_1.2 * line (WE s + WE r) (WP s r) (i_1.1 + i_1.2) x)) = …
  congr 1; ext x
  --> x : ℝ
  --> ⊢ ∑ i_1 ∈ range (i + 1) ×ˢ range (j + 1), Real.exp (-(WE s * WE r / (WE s + WE r)) * (WX s - WX r) ^ 2) * ((WP s r - WX s) ^ (i - i_1.1) * Bin i i_1.1 * ((WP s r - WX r) ^ (j - i_1.2) * Bin j i_1.2 * line (WE s + WE r) (WP s r) (i_1.1 + i_1.2) x)) = line (WE s) (WX s) i x * line (WE r) (WX r) j x
  have e : Real.exp (-WE s * (x - WX s) ^ 2) * Real.exp (-WE r * (x - WX r) ^ 2) =
      Real.exp (-(WE s * WE r / (WE s + WE r)) * (WX s - WX r) ^ 2) * Real.exp (-(WE s + WE r) * (x - WP s r) ^ 2) := by
    simp only [WP, ← Real.exp_add]; congr 1; field_simp; /-> ⊢ (-(WE s * (x - WX s) ^ 2) + -(WE r * (x - WX r) ^ 2)) * (WE s + WE r) = -(WE s * WE r * (WX s - WX r) ^ 2) + -(x * (WE s + WE r) - (WE s * WX s + WE r * WX r)) ^ 2 -/ ring
  rw [line, line, mul_mul_mul_comm, e, ← sub_add_sub_cancel x (WP s r) (WX s), ← sub_add_sub_cancel x (WP s r) (WX r), add_pow, add_pow, sum_mul_sum, sum_product]
  simp only [sum_mul]; exact sum_congr rfl fun _ _ => sum_congr rfl fun _ _ => by simp only [line, pow_add, Bin]; /-> x✝² : x✝³ ∈ range (i + 1);  x✝ : x✝¹ ∈ range (j + 1)  ⊢ (long) -/ ring
theorem int_four {f g u v : ℝ → ℝ} (hf : Continuous f) (hg : Continuous g) (hu : Continuous u) (hv : Continuous v) (a b c d l h : ℝ) :
    ∫ x in l..h, (a * f x + b * g x) * (c * u x + d * v x) = a * (c * (∫ x in l..h, f x * u x) + d * ∫ x in l..h, f x * v x) +
      b * (c * (∫ x in l..h, g x * u x) + d * ∫ x in l..h, g x * v x) := by
  simp (disch := exact Continuous.intervalIntegrable (by fun_prop) ..) only [← intervalIntegral.integral_const_mul, ← intervalIntegral.integral_add]
  --> ⊢ … = ∫ (x : ℝ) in l..h, a * (c * (f x * u x) + d * (f x * v x)) + b * (c * (g x * u x) + d * (g x * v x))
  congr 1; ext; /-> ⊢ (a * f x✝ + b * g x✝) * (c * u x✝ + d * v x✝) = a * (c * (f x✝ * u x✝) + d * (f x✝ * v x✝)) + b * (c * (g x✝ * u x✝) + d * (g x✝ * v x✝)) -/ ring
theorem pd_sep {X : Fin 3 → ℝ → ℝ} (h : Trial fun x : Space => ∏ j, X j (x j)) (k : Fin 3) :
    ∀ᵐ x : Space, pd (unit k) (fun x : Space => ∏ j, X j (x j)) x = ∏ j, (if j = k then deriv (X j) else X j) (x j) := by
  filter_upwards [h.ae_differentiableAt] with x hx
  --> x : Space;  hx : DifferentiableAt ℝ (fun x => ∏ j, X j (x.ofLp j)) x
  rw [pd, ← hx.lineDeriv_eq_fderiv, lineDeriv]
  --> ⊢ deriv (fun t => ∏ j, X j ((x + t • unit k).ofLp j)) 0 = ∏ j, (if j = k then deriv (X j) else X j) (x.ofLp j)
  fin_cases k <;> simp [Fin.prod_univ_three, unit, deriv_comp_const_add]

def wX (p : ℕ) (d : Fin 3) (x : ℝ) : ℝ := (if d = 0 then cutF x else 1) * line (Ex (PX (UP + p))) (Cen (PC (UP + p)) d) (PL (UP + p) d) x
def wB (p : ℕ) (x : Space) : ℝ := cutF (x 0) * (χ (UP + p)).f x
theorem wB_trial (p) : Trial (wB p) := (χ _).trial.tempered_mul cutF_temp
theorem wB_eq (p) : wB p = fun x : Space => ∏ j, wX p j (x j) := by
  ext x; simp [wB, wX, χ_f, gto_eq_prod, Fin.prod_univ_three]; /-> x : Space  ⊢ (long) -/ ring

namespace Wall.Facts
variable (h : Wall.Facts)
include h
theorem small : UD < 3 := by linarith [h.1.2.1 0 (by omega), abs_nonneg (Cen 0 0)]
theorem out {x} (hx : 3 ≤ |x|) : cutF x = 0 := max_eq_left ((min_le_right ..).trans (div_nonpos_of_nonpos_of_nonneg (by linarith) h.1.1.le))
theorem inn {x} (hx : |x| ≤ 3 - UD) : cutF x = 1 := by
  rw [cutF, min_eq_left ((one_le_div h.1.1).2 (by linarith))]; /-> ⊢ max 0 1 = 1 -/ simp
theorem piece {k} (hk : k < 3) {x} (hx : x ∈ Set.Ioo (Edge k) (Edge (k + 1))) (a A i) :
    cutF x * line a A i x = Lv k A * line a A i x + Sl k * line a A (i + 1) x := by
  have d := h.1.1; have s := h.small
  --> d : 0 < UD;  s : UD < 3
  have : cutF x = Lv k x := by
    interval_cases k <;> simp [Edge] at hx <;> obtain ⟨a, b⟩ := hx
    --> hk : 0 < 3;  a : -3 < x;  b : 3 + x < UD  ⊢ cutF x = Lv 0 x
    · rw [cutF, abs_of_neg (by linarith), min_eq_right ((div_le_one d).2 (by linarith)), max_eq_right (div_nonneg (by linarith) d.le)]; simp [Lv, Sl]; /-> ⊢ (3 + x) / UD = 3 / UD + UD⁻¹ * x -/ ring
    --> hk : 1 < 3;  a : UD < 3 + x;  b : x < 3 - UD  ⊢ cutF x = Lv 1 x
    · rw [h.inn (abs_le.2 ⟨by linarith, by linarith⟩)]; /-> ⊢ 1 = Lv 1 x -/ simp [Lv, Sl]
    --> hk : 2 < 3;  a : 3 - UD < x;  b : x < 3  ⊢ cutF x = Lv 2 x
    · rw [cutF, abs_of_pos (by linarith), min_eq_right ((div_le_one d).2 (by linarith)), max_eq_right (div_nonneg (by linarith) d.le)]; simp [Lv, Sl]; /-> ⊢ (3 - x) / UD = 3 / UD + -1 / UD * x -/ ring
  simp only [this, Lv, line]; /-> ⊢ ((if k = 1 then 1 else 3 / UD) + Sl k * x) * ((x - A) ^ i * Real.exp (-a * (x - A) ^ 2)) = ((if k = 1 then 1 else 3 / UD) + Sl k * A) * ((x - A) ^ i * Real.exp (-a * (x - A) ^ 2)) + Sl k * ((x - A) ^ (i + 1) * Real.exp (-a * (x - A) ^ 2)) -/ ring
theorem split {G : ℝ → ℝ} (g : ℕ → ℝ → ℝ) (c : ∀ k, Continuous (g k)) (o : ∀ x, 3 < |x| → G x = 0)
    (e : ∀ k < 3, ∀ x ∈ Set.Ioo (Edge k) (Edge (k + 1)), G x = g k x) : ∫ x, G x = ∑ k ∈ range 3, ∫ x in Edge k..Edge (k + 1), g k x := by
  have le {k} (hk : k < 3) : Edge k ≤ Edge (k + 1) := by have d := h.1.1; have s := h.small; /-> d : 0 < UD;  s : UD < 3 -/ interval_cases k <;> simp [Edge] <;> linarith
  rw [rsum_congr (g := fun k => ∫ x in Edge k..Edge (k + 1), G x) fun k hk => by
    --> k : ℕ;  hk : k < 3
    --> ⊢ ∫ (x : ℝ) in Edge k..Edge (k + 1), g k x = ∫ (x : ℝ) in Edge k..Edge (k + 1), G x
    simp only [intervalIntegral.integral_of_le (le hk), integral_Ioc_eq_integral_Ioo]; /-> ⊢ ∫ (x : ℝ) in Set.Ioo (Edge k) (Edge (k + 1)), g k x ∂volume = ∫ (x : ℝ) in Set.Ioo (Edge k) (Edge (k + 1)), G x ∂volume -/ exact (setIntegral_congr_fun measurableSet_Ioo (e k hk)).symm,
    intervalIntegral.sum_integral_adjacent_intervals fun k hk => (intervalIntegrable_iff_integrableOn_Ioo_of_le (le hk)).2
      (((c k).integrableOn_Icc.mono_set Set.Ioo_subset_Icc_self).congr_fun (fun x hx => (e k hk x hx).symm) measurableSet_Ioo)]
  --> ⊢ ∫ (x : ℝ), G x = ∫ (x : ℝ) in Edge 0..Edge 3, G x
  change _ = ∫ x in (-3 : ℝ)..3, G x
  --> ⊢ ∫ (x : ℝ), G x = ∫ (x : ℝ) in -3..3, G x
  rw [intervalIntegral.integral_of_le (by norm_num), ← integral_Icc_eq_integral_Ioc, setIntegral_eq_integral_of_forall_compl_eq_zero fun x hx => o x (by grind)]
theorem one_d {p q} (hp : p < NU) (hq : q < NU) (d : Fin 3) :
    ∫ x, wX p d x * wX q d x = WSd p q d ∧ ∫ x, deriv (wX p d) x * deriv (wX q d) x = WKd p q d := by
  unfold wX
  by_cases z : d = 0
  --> z : d = 0  ⊢ (long)
  · subst z
    obtain ⟨s, hs⟩ := Nat.exists_eq_add_of_le (h.1.2.2.1 p hp)
    --> s : ℕ;  hs : PS (UP + p) = US + s  ⊢ (long)
    obtain ⟨r, hr⟩ := Nat.exists_eq_add_of_le (h.1.2.2.1 q hq)
    --> r : ℕ;  hr : PS (UP + q) = US + r  ⊢ (long)
    simp only [WSd, WKd, Fin.val_zero, if_true, PX, PC, hs, hr, Nat.add_sub_cancel_left, ← WE.eq_1, ← WX.eq_1]
    --> ⊢ ∫ (x : ℝ), cutF x * line (WE s) (WX s) (PL (UP + p) 0) x * (cutF x * line (WE r) (WX r) (PL (UP + q) 0) x) = WS1 s (PL (UP + p) 0) r (PL (UP + q) 0) ∧ ∫ (x : ℝ), deriv (fun x => cutF x * line (WE s) (WX s) (PL (UP + p) 0) x) x * deriv (fun x => cutF x * line (WE r) (WX r) (PL (UP + q) 0) x) x = WK1 s (PL (UP + p) 0) r (PL (UP + q) 0)
    generalize PL (UP + p) 0 = i; generalize PL (UP + q) 0 = j
    --> i j : ℕ
    --> ⊢ ∫ (x : ℝ), cutF x * line (WE s) (WX s) i x * (cutF x * line (WE r) (WX r) j x) = WS1 s i r j ∧ ∫ (x : ℝ), deriv (fun x => cutF x * line (WE s) (WX s) i x) x * deriv (fun x => cutF x * line (WE r) (WX r) j x) x = WK1 s i r j
    constructor
    --> ⊢ ∫ (x : ℝ), cutF x * line (WE s) (WX s) i x * (cutF x * line (WE r) (WX r) j x) = WS1 s i r j
    · simp only [WS1, TO_eq, ← int_four (line_cont ..) (line_cont ..) (line_cont ..) (line_cont ..)]
      --> ⊢ … = ∑ x ∈ range 3, ∫ (x_1 : ℝ) in Edge x..Edge (x + 1), (Lv x (WX s) * line (WE s) (WX s) i x_1 + Sl x * line (WE s) (WX s) (i + 1) x_1) * (Lv x (WX r) * line (WE r) (WX r) j x_1 + Sl x * line (WE r) (WX r) (j + 1) x_1)
      exact h.split _ (by fun_prop) (fun x hx => by simp [h.out hx.le]) fun k hk x hx => by simp only [h.piece hk hx]
    --> ⊢ ∫ (x : ℝ), deriv (fun x => cutF x * line (WE s) (WX s) i x) x * deriv (fun x => cutF x * line (WE r) (WX r) j x) x = WK1 s i r j
    · have t (k i j) : TO2 k s r i j = ∫ x in Edge k..Edge (k + 1), line' (WE s) (WX s) i x * line' (WE r) (WX r) j x := by
        simp only [TO2, TO_eq, ← int_four (line_cont ..) (line_cont ..) (line_cont ..) (line_cont ..)]
        --> ⊢ ∫ (x : ℝ) in Edge k..Edge (k + 1), (↑i * line (WE s) (WX s) (i - 1) x + -(2 * WE s) * line (WE s) (WX s) (i + 1) x) * (↑j * line (WE r) (WX r) (j - 1) x + -(2 * WE r) * line (WE r) (WX r) (j + 1) x) = …
        simp only [line', neg_mul, sub_eq_add_neg]
      have dv {k} (hk : k < 3) {x} (hx : x ∈ Set.Ioo (Edge k) (Edge (k + 1))) (a A i) :
          deriv (fun x => cutF x * line a A i x) x = Lv k A * line' a A i x + Sl k * line' a A (i + 1) x :=
        ((((hasDerivAt_line x).const_mul _).fun_add ((hasDerivAt_line x).const_mul _)).congr_of_eventuallyEq
          (Filter.mem_of_superset (isOpen_Ioo.mem_nhds hx) fun y hy => h.piece hk hy a A i)).deriv
      simp only [WK1, t, ← int_four (line_cont' ..) (line_cont' ..) (line_cont' ..) (line_cont' ..)]
      --> ⊢ … = ∑ x ∈ range 3, ∫ (x_1 : ℝ) in Edge x..Edge (x + 1), (Lv x (WX s) * line' (WE s) (WX s) i x_1 + Sl x * line' (WE s) (WX s) (i + 1) x_1) * (Lv x (WX r) * line' (WE r) (WX r) j x_1 + Sl x * line' (WE r) (WX r) (j + 1) x_1)
      refine h.split _ (by fun_prop) (fun x hx => mul_eq_zero_of_left ?_ _) fun k hk x hx => by simp only [dv hk hx]
      --> x : ℝ;  hx : 3 < |x|  ⊢ deriv (fun x => cutF x * line (WE s) (WX s) i x) x = 0
      exact ((hasDerivAt_const x (0 : ℝ)).congr_of_eventuallyEq ((continuous_abs.continuousAt.eventually (lt_mem_nhds hx)).mono
        fun y hy => by simp [h.out (le_of_lt hy)])).deriv
  --> z : ¬d = 0  ⊢ (long)
  · have a := add_pos (Ex_pos (PX (UP + p))) (Ex_pos (PX (UP + q)))
    --> a : 0 < Ex (PX (UP + p)) + Ex (PX (UP + q))  ⊢ (long)
    simp only [WSd, WKd, Fin.val_eq_zero_iff, if_neg z, one_mul, (hasDerivAt_line _).deriv, line_overlap a, line_slopes a, Ov1_eq, Ke1_eq]
    exact ⟨rfl, rfl⟩
theorem ov {p q} (hp : p < NU) (hq : q < NU) : ∫ x, wB p x * wB q x = WOv p q := by
  simp only [wB_eq, ← prod_mul_distrib, WOv, prod_range, ← (h.one_d hp hq _).1]
  --> ⊢ ∫ (x : Space), ∏ x_1, wX p x_1 (x.ofLp x_1) * wX q x_1 (x.ofLp x_1) = ∏ x, ∫ (x_1 : ℝ), wX p x x_1 * wX q x x_1
  exact HermiteGaussian.integral_prod_coord fun d x => wX p d x * wX q d x
theorem ke {p q} (hp : p < NU) (hq : q < NU) (k : Fin 3) :
    ∫ x, pd (unit k) (wB p) x * pd (unit k) (wB q) x = ∏ d ∈ range 3, if d = k then WKd p q d else WSd p q d := by
  trans ∫ x : Space, ∏ d, (fun d t => (if d = k then deriv (wX p d) else wX p d) t * (if d = k then deriv (wX q d) else wX q d) t) d (x d)
  --> ⊢ … = ∫ (x : Space), ∏ d, (fun d t => (if d = k then deriv (wX p d) else wX p d) t * (if d = k then deriv (wX q d) else wX q d) t) d (x.ofLp d)
  · refine integral_congr_ae ?_
    --> ⊢ (fun x => …) =ᵐ[volume] fun x => …
    filter_upwards [pd_sep (wB_eq p ▸ wB_trial p) k, pd_sep (wB_eq q ▸ wB_trial q) k] with x a b
    --> x : Space
    --> a : pd (unit k) (fun x => ∏ j, wX p j (x.ofLp j)) x = ∏ j, (if j = k then deriv (wX p j) else wX p j) (x.ofLp j)
    --> b : pd (unit k) (fun x => ∏ j, wX q j (x.ofLp j)) x = ∏ j, (if j = k then deriv (wX q j) else wX q j) (x.ofLp j)
    --> ⊢ … = ∏ d, … (x.ofLp d) * … (x.ofLp d)
    rw [wB_eq, wB_eq, a, b, prod_mul_distrib]
  --> ⊢ ∫ (x : Space), ∏ d, (fun d t => (if d = k then deriv (wX p d) else wX p d) t * (if d = k then deriv (wX q d) else wX q d) t) d (x.ofLp d) = …
  refine (HermiteGaussian.integral_prod_coord fun d t => (if d = k then deriv (wX p d) else wX p d) t * (if d = k then deriv (wX q d) else wX q d) t).trans ?_
  --> ⊢ ∏ k_1, ∫ (x : ℝ), (if k_1 = k then deriv (wX p k_1) else wX p k_1) x * (if k_1 = k then deriv (wX q k_1) else wX q k_1) x = …
  rw [prod_range]; refine prod_congr rfl fun d _ => ?_
  --> d : Fin 3;  x✝ : d ∈ univ
  --> ⊢ ∫ (x : ℝ), (if d = k then deriv (wX p d) else wX p d) x * (if d = k then deriv (wX q d) else wX q d) x = if ↑d = ↑k then WKd p q ↑d else WSd p q ↑d
  simp only [Fin.val_inj]; split_ifs
  --> h✝ : d = k  ⊢ ∫ (x : ℝ), deriv (wX p d) x * deriv (wX q d) x = WKd p q ↑d
  exacts [(h.one_d hp hq d).2, (h.one_d hp hq d).1]
theorem orbs : Orbitals 23 (combine NU wB WU) :=
  orbitals_of_gramSchmidt (fun p _ => wB_trial p) WOv WC WW (fun p hp q hq => h.ov hp hq) (fun j _ i _ => by rw [WW]; rfl) (fun i p => by rw [WU]) h.1.2.2.2
end Wall.Facts
end
end

-- Module Upper
def Upper.Facts : Prop :=
  (((Numerics.«WO» (0 : ℕ)) = (0 : ℕ)) ∧ (∀ «s» : ℕ, «s» < Numerics.«NUS» → (((Numerics.«WO» «s») ≤ (Numerics.«WO» («s» + (1 : ℕ)))) ∧ (∀ «j» : ℕ, «j» < (Numerics.«WL1» «s») → ((Numerics.«PS» (Numerics.«UP» + ((Numerics.«WO» «s») + «j»))) = (Numerics.«US» + «s»)))))) ∧
  … (the rest restates the numerics in Lean)
section
noncomputable section
open QM Finset Numerics QM.Gaussian

theorem sum_blocks {M : Type*} [AddCommMonoid M] {o : ℕ → ℕ} (z : o 0 = 0) {n} (m : ∀ s < n, o s ≤ o (s + 1)) (f : ℕ → M) :
    ∑ p ∈ range (o n), f p = ∑ s ∈ range n, ∑ j ∈ range (o (s + 1) - o s), f (o s + j) := by
  induction n with
  --> m : ∀ s < 0, o s ≤ o (s + 1)
  --> ⊢ ∑ p ∈ range (o 0), f p = ∑ s ∈ range 0, ∑ j ∈ range (o (s + 1) - o s), f (o s + j)
  | zero => simp [z]
  --> ih : (∀ s < n, o s ≤ o (s + 1)) → ∑ p ∈ range (o n), f p = ∑ s ∈ range n, ∑ j ∈ range (o (s + 1) - o s), f (o s + j)
  --> m : ∀ s < n + 1, o s ≤ o (s + 1)
  --> ⊢ ∑ p ∈ range (o (n + 1)), f p = ∑ s ∈ range (n + 1), ∑ j ∈ range (o (s + 1) - o s), f (o s + j)
  | succ n ih => rw [sum_range_succ _ n, ← ih fun s _ => m s (by omega), ← sum_range_add, Nat.add_sub_cancel' (m n (by omega))]
def prF (p q : ℕ) : Fn := mulF (χ (UP + p)) (χ (UP + q))
def onU (c : ℕ → ℝ) : Fn := ∑ p ∈ range NU, c p • χ (UP + p)
def onA (c : ℕ → ℝ) : Fn := ∑ x ∈ range NA, c x • χ (AQ x)
def blk (D : ℕ → ℕ → ℝ) (u : ℕ) : Fn := ∑ a ∈ range (WL1 (u / NUS)), ∑ b ∈ range (WL1 (u % NUS)),
  D (WO (u / NUS) + a) (WO (u % NUS) + b) • prF (WO (u / NUS) + a) (WO (u % NUS) + b)
def blkW (D : ℕ → ℕ → ℝ) (u : ℕ) : Fn := if u % NUS ≤ u / NUS then UW u • blk D u else 0
def full (D : ℕ → ℕ → ℝ) : Fn := ∑ p ∈ range NU, ∑ q ∈ range NU, D p q • prF p q
def hsU (p q : ℕ) (F : ℕ → ℕ → ℕ → ℝ) : ℝ := ∑ t ∈ range (EN p q 0), EU p q 0 t * ∑ u ∈ range (EN p q 1), EU p q 1 u *
  ∑ v ∈ range (EN p q 2), EU p q 2 v * F t u v
def uCen (u : ℕ) : Space := WithLp.toLp 2 fun k => UQ u k
theorem full_mul (a b : ℕ → ℝ) : full (fun p q => a p * b q) = mulF (onU a) (onU b) := by
  simp only [full, prF, onU, map_sum, LinearMap.sum_apply, map_smul, LinearMap.smul_apply, smul_sum]
  --> ⊢ ∑ p ∈ range NU, ∑ q ∈ range NU, (a p * b q) • (mulF (χ (UP + p))) (χ (UP + q)) = ∑ x ∈ range NU, ∑ x_1 ∈ range NU, b x • a x_1 • (mulF (χ (UP + x_1))) (χ (UP + x))
  rw [sum_comm]; /-> ⊢ ∑ y ∈ range NU, ∑ x ∈ range NU, (a x * b y) • (mulF (χ (UP + x))) (χ (UP + y)) = … -/ exact sum_congr rfl fun _ _ => sum_congr rfl fun _ _ => by module
theorem full_sum (s : Finset ℕ) (D : ℕ → ℕ → ℕ → ℝ) : full (fun p q => ∑ i ∈ s, D i p q) = ∑ i ∈ s, full (D i) := by
  simp only [full, sum_smul, sum_comm (t := s)]
theorem full_add (D E : ℕ → ℕ → ℝ) : full (fun p q => D p q + E p q) = full D + full E := by simp only [full, add_smul, sum_add_distrib]
theorem full_Den : full Den = ∑ i ∈ range 23, mulF (onU (WU i)) (onU (WU i)) := by unfold Den; /-> ⊢ (full fun p q => ∑ i ∈ range 23, WU i p * WU i q) = ∑ i ∈ range 23, (mulF (onU (WU i))) (onU (WU i)) -/ simp only [full_sum, full_mul]
def linI (V : Space → ℝ) (h : Weight V) : Fn →ₗ[ℝ] ℝ where
  toFun u := ∫ x, V x * u.f x
  map_add' u v := by simp only [Fn.add_f, mul_add]; /-> ⊢ ∫ (x : Space), V x * u.f x + V x * v.f x = (∫ (x : Space), V x * u.f x) + ∫ (x : Space), V x * v.f x -/ exact integral_add (by fun_prop) (by fun_prop)
  map_smul' c u := by simp only [Fn.smul_f, mul_left_comm _ c, integral_const_mul]; /-> ⊢ c * ∫ (a : Space), V a * u.f a = (RingHom.id ℝ) c • ∫ (x : Space), V x * u.f x -/ rfl
theorem AG_eq (c : ℕ → ℝ) : ∑ x ∈ range NA, c x * ∑ y ∈ range NA, c y * AG x y = coul (onA c) (onA c) := by
  rw [onA, lin_l]; /-> ⊢ … = ∑ j ∈ range NA, c j * (coul (χ (AQ j))) (∑ x ∈ range NA, c x • χ (AQ x)) -/ simp only [lin_r, AG, GG_eq, PIE, mul_div_cancel₀ _ (mul_pos two_pos Real.pi_pos).ne']
def rrU (u : ℕ) (q x y z : ℝ) (t b v : ℕ) : ℝ := qm_hermite_coulomb (UX u * q / (UX u + q)) t b v (UQ u 0 - x) (UQ u 1 - y) (UQ u 2 - z)
def potU (g : ℕ) (R : ℕ → ℕ → ℕ → ℝ) (t b v : ℕ) : ℝ :=
  ∑ i ∈ range (PL g 0 / 2 + 1), E0 g 0 (PL g 0 - 2 * i) * ∑ j ∈ range (PL g 1 / 2 + 1), E0 g 1 (PL g 1 - 2 * j) *
  ∑ k ∈ range (PL g 2 / 2 + 1), E0 g 2 (PL g 2 - 2 * k) * Sg (PL g 0 - 2 * i + (PL g 1 - 2 * j) + (PL g 2 - 2 * k))
    (R (t + (PL g 0 - 2 * i)) (b + (PL g 1 - 2 * j)) (v + (PL g 2 - 2 * k)))
def kD (x i j : ℕ) : ℝ := ∑ k ∈ range (AN x), (WU (AI x k) i * KY x j k + KY x i k * WU (AI x k) j)
theorem Rep_eq (m u a q x y z n) : Numerics.Rep m u a q x y z n = 2 * PIE ^ 2 * √(PIE / (UX u + q)) / (UX u * q) *
    if m = 0 then ∑ i ∈ range (NI u), HD u i * ∑ j ∈ range (NI a), HD a j * Sg (TT j 0 + TT j 1 + TT j 2)
      (rrU u q x y z (TT i 0 + TT j 0) (TT i 1 + TT j 1) (TT i 2 + TT j 2))
    else ∑ k ∈ range (AO (a + 1) - AO a), ∑ i ∈ range (WL1 (u / NUS)), ∑ j ∈ range (WL1 (u % NUS)),
      (JL (GP u) (AO a + k) * Den (WO (u / NUS) + i) (WO (u % NUS) + j) - 2 * kD (AO a + k) (WO (u / NUS) + i) (WO (u % NUS) + j)) *
      hsU (WO (u / NUS) + i) (WO (u % NUS) + j) fun t b v => potU (AQ (AO a + k)) (rrU u q x y z) (TT (TI t b v) 0) (TT (TI t b v) 1) (TT (TI t b v) 2) := by
  unfold Numerics.Rep
  extract_lets p w X Y Z s e top f0 hc f1 f2 f3 rr fit
  --> p w X Y Z s e top : ℝ;  f0 : ℕ → ℝ;  hc : ℕ → ℕ → ℕ → ℝ;  f1 : ℕ → ℕ → ℝ;  f2 f3 rr : ℕ → ℕ → ℕ → ℝ
  --> fit : ℕ → ℝ
  --> ⊢ (2 * PIE ^ 2 * √(PIE / (p + q)) / (p * q) * if m = 0 then ∑ i ∈ range (NI u), HD u i * ∑ j ∈ range (NI a), HD a j * Sg (TT j 0 + TT j 1 + TT j 2) (rr (TT i 0 + TT j 0) (TT i 1 + TT j 1) (TT i 2 + TT j 2)) else ∑ i ∈ range (AO (a + 1) - AO a), fit (AO a + i)) = …
  have : rrU u q x y z = rr := by
    ext t b v; refine (ite_eq_right_iff.2 fun l => ?_).symm
    --> t b v : ℕ;  l : t + b + v ≤ n  ⊢ f3 t b v = rrU u q x y z t b v
    refine Eq.trans ?_ ((hC_hs w ![t, b, v] !₂[X, Y, Z]).symm.trans hermiteCoulomb_eq)
    --> ⊢ f3 t b v = hs (![t, b, v] 0) (![t, b, v] 1) (![t, b, v] 2) (!₂[X, Y, Z].ofLp 0) (!₂[X, Y, Z].ofLp 1) (!₂[X, Y, Z].ofLp 2) fun n => (-2 * w) ^ n * boys n (w * (!₂[X, Y, Z].ofLp 0 ^ 2 + !₂[X, Y, Z].ofLp 1 ^ 2 + !₂[X, Y, Z].ofLp 2 ^ 2))
    refine (if_pos l).trans (rsum_congr fun i _ => congrArg _ ((if_pos (by omega)).trans (rsum_congr fun j _ => congrArg _
      ((if_pos (by omega)).trans (rsum_congr fun k _ => congrArg _ (congrArg _ (boys_down (n := t - i + (b - j) + (v - k)) (by omega) s)))))))
  rw [this]; /-> ⊢ … = … * if m = 0 then ∑ i ∈ range (NI u), HD u i * ∑ j ∈ range (NI a), HD a j * Sg (TT j 0 + TT j 1 + TT j 2) (rr (TT i 0 + TT j 0) (TT i 1 + TT j 1) (TT i 2 + TT j 2)) else ∑ k ∈ range (AO (a + 1) - AO a), ∑ i ∈ range (WL1 (u / NUS)), ∑ j ∈ range (WL1 (u % NUS)), … * hsU (WO (u / NUS) + i) (WO (u % NUS) + j) fun t b v => potU (AQ (AO a + k)) rr (TT (TI t b v) 0) (TT (TI t b v) 1) (TT (TI t b v) 2) -/ rfl
theorem hsU_mul (p q F) (c : ℝ) : hsU p q (fun t u v => c * F t u v) = c * hsU p q F := by simp only [hsU, mul_sum, mul_left_comm c]
theorem hsU_sum (p q) (s : Finset ℕ) (F : ℕ → ℕ → ℕ → ℕ → ℝ) : hsU p q (fun t u v => ∑ i ∈ s, F i t u v) = ∑ i ∈ s, hsU p q (F i) := by
  simp only [hsU, mul_sum, sum_comm (t := s)]

namespace Upper.Facts
variable (h : Upper.Facts) {u v i j : ℕ}
include h
theorem shell (hu : u < NUU) (hi : i < WL1 (u / NUS)) (hj : j < WL1 (u % NUS)) : ∃ a A l b B m, 0 < a + b ∧ a + b = UX u ∧ productCentre a A b B = uCen u ∧
    (∀ x, (prF (WO (u / NUS) + i) (WO (u % NUS) + j)).f x = gto a A l x * gto b B m x) ∧
    ∀ F, hermiteSum a A l b B m F = hsU (WO (u / NUS) + i) (WO (u % NUS) + j) fun t u v => F ![t, u, v] := by
  have a := (h.1.2 _ (Nat.div_lt_of_lt_mul hu)).2 i hi
  --> a : PS (UP + (WO (u / NUS) + i)) = US + u / NUS
  have b := (h.1.2 _ (Nat.mod_lt u (Nat.pos_of_mul_pos_left (Nat.zero_lt_of_lt hu)))).2 j hj
  --> b : PS (UP + (WO (u % NUS) + j)) = US + u % NUS
  generalize WO (u / NUS) + i = p at *; generalize WO (u % NUS) + j = q at *
  --> p : ℕ;  a : PS (UP + p) = US + u / NUS;  q : ℕ;  b : PS (UP + q) = US + u % NUS
  --> ⊢ ∃ a A l b B m, 0 < a + b ∧ a + b = UX u ∧ productCentre a A b B = uCen u ∧ (∀ (x : Space), (prF p q).f x = gto a A l x * gto b B m x) ∧ ∀ (F : (Fin 3 → ℕ) → ℝ), hermiteSum a A l b B m F = hsU p q fun t u v => F ![t, u, v]
  refine ⟨Ex (PX (UP + p)), pos (PC (UP + p)), fun k => PL (UP + p) k, Ex (PX (UP + q)), pos (PC (UP + q)), fun k => PL (UP + q) k,
    add_pos (Ex_pos _) (Ex_pos _), ?_, ?_, fun x => by simp only [prF, mulF_f, χ_f], fun F => rfl⟩ <;> simp only [PX, PC, a, b] <;> rfl
theorem items (hu : u < NUU) (hi : i < WL1 (u / NUS)) (hj : j < WL1 (u % NUS)) {F G : ℕ → ℕ → ℕ → ℝ}
    (e : ∀ t b v, TI t b v < NI u ∧ TT (TI t b v) 0 = t ∧ TT (TI t b v) 1 = b ∧ TT (TI t b v) 2 = v → F t b v = G t b v) :
    hsU (WO (u / NUS) + i) (WO (u % NUS) + j) F = hsU (WO (u / NUS) + i) (WO (u % NUS) + j) G :=
  rsum_congr fun t a => congrArg _ (rsum_congr fun w b => congrArg _ (rsum_congr fun v c => congrArg _ (e _ _ _ (h.2.2.1 u hu i hi j hj t a w b v c))))
theorem dens (hu : u < NUU) (L : Fn →ₗ[ℝ] ℝ) (c : ℝ) (F : ℕ → ℕ → ℕ → ℝ)
    (e : ∀ i < WL1 (u / NUS), ∀ j < WL1 (u % NUS), L (prF (WO (u / NUS) + i) (WO (u % NUS) + j)) = c * hsU (WO (u / NUS) + i) (WO (u % NUS) + j) F) :
    L (blk Den u) = c * ∑ k ∈ range (NI u), HD u k * F (TT k 0) (TT k 1) (TT k 2) := by
  rw [rsum_congr (n := NI u) fun k hk => by rw [HD, if_pos hk]]
  --> ⊢ L (blk Den u) = c * ∑ i ∈ range (NI u), (∑ a ∈ range (WL1 (u / NUS)), ∑ b ∈ range (WL1 (u % NUS)), Den (WO (u / NUS) + a) (WO (u % NUS) + b) * EH (WO (u / NUS) + a) (WO (u % NUS) + b) i) * F (TT i 0) (TT i 1) (TT i 2)
  simp only [blk, map_sum, map_smul, sum_mul]
  --> ⊢ ∑ x ∈ range (WL1 (u / NUS)), ∑ x_1 ∈ range (WL1 (u % NUS)), Den (WO (u / NUS) + x) (WO (u % NUS) + x_1) • L (prF (WO (u / NUS) + x) (WO (u % NUS) + x_1)) = c * ∑ x ∈ range (NI u), ∑ x_1 ∈ range (WL1 (u / NUS)), ∑ i ∈ range (WL1 (u % NUS)), Den (WO (u / NUS) + x_1) (WO (u % NUS) + i) * EH (WO (u / NUS) + x_1) (WO (u % NUS) + i) x * F (TT x 0) (TT x 1) (TT x 2)
  rw [sum_comm (s := range (NI u)), mul_sum]; refine rsum_congr fun i hi => ?_
  --> i : ℕ;  hi : i < WL1 (u / NUS)
  --> ⊢ ∑ x ∈ range (WL1 (u % NUS)), Den (WO (u / NUS) + i) (WO (u % NUS) + x) • L (prF (WO (u / NUS) + i) (WO (u % NUS) + x)) = c * ∑ x ∈ range (NI u), ∑ i_1 ∈ range (WL1 (u % NUS)), Den (WO (u / NUS) + i) (WO (u % NUS) + i_1) * EH (WO (u / NUS) + i) (WO (u % NUS) + i_1) x * F (TT x 0) (TT x 1) (TT x 2)
  rw [sum_comm, mul_sum]; refine rsum_congr fun j hj => ?_
  --> j : ℕ;  hj : j < WL1 (u % NUS)
  --> ⊢ Den (WO (u / NUS) + i) (WO (u % NUS) + j) • L (prF (WO (u / NUS) + i) (WO (u % NUS) + j)) = c * ∑ x ∈ range (NI u), Den (WO (u / NUS) + i) (WO (u % NUS) + j) * EH (WO (u / NUS) + i) (WO (u % NUS) + j) x * F (TT x 0) (TT x 1) (TT x 2)
  rw [e i hi j hj, h.items hu hi hj (G := fun t b v => ∑ k ∈ range (NI u), F (TT k 0) (TT k 1) (TT k 2) * if TI t b v = k then 1 else 0)
    fun t b v a => by simp [a], hsU_sum]
  --> ⊢ … • (c * ∑ i_1 ∈ range (NI u), hsU (WO (u / NUS) + i) (WO (u % NUS) + j) fun t b v => F (TT i_1 0) (TT i_1 1) (TT i_1 2) * if TI t b v = i_1 then 1 else 0) = …
  simp only [hsU_mul, smul_eq_mul, mul_sum]; /-> ⊢ ∑ i_1 ∈ range (NI u), … * (c * (F (TT i_1 0) (TT i_1 1) (TT i_1 2) * hsU (WO (u / NUS) + i) (WO (u % NUS) + j) fun t u v => if TI t u v = i_1 then 1 else 0)) = ∑ i_1 ∈ range (NI u), c * (… * EH (WO (u / NUS) + i) (WO (u % NUS) + j) i_1 * F (TT i_1 0) (TT i_1 1) (TT i_1 2)) -/ exact sum_congr rfl fun k _ => by rw [EH, hsU]; /-> k : ℕ;  x✝ : k ∈ range (NI u)  ⊢ (long) -/ ring
theorem full_blk (D : ℕ → ℕ → ℝ) (sy : ∀ p q, D p q = D q p) : full D = ∑ u ∈ range NUU, blkW D u := by
  let B (s r) := ∑ a ∈ range (WL1 s), ∑ b ∈ range (WL1 r), D (WO s + a) (WO r + b) • prF (WO s + a) (WO r + b)
  refine Eq.trans ?_ (sum_range_div_mod NUS NUS fun s r => if r ≤ s then (if r = s then 1 else 2 : ℝ) • B s r else 0).symm
  --> ⊢ full D = ∑ i ∈ range NUS, ∑ j ∈ range NUS, if j ≤ i then (if j = i then 1 else 2) • B i j else 0
  have a : full D = ∑ s ∈ range NUS, ∑ r ∈ range NUS, B s r := by
    simp only [full, NU, sum_blocks h.1.1 fun s hs => (h.1.2 s hs).1]; /-> ⊢ ∑ s ∈ range NUS, ∑ j ∈ range (WO (s + 1) - WO s), ∑ s_1 ∈ range NUS, ∑ j_1 ∈ range (WO (s_1 + 1) - WO s_1), D (WO s + j) (WO s_1 + j_1) • prF (WO s + j) (WO s_1 + j_1) = … -/ exact sum_congr rfl fun _ _ => sum_comm
  have b (s r) : B s r = B r s := sum_comm.trans (sum_congr rfl fun _ _ => sum_congr rfl fun _ _ => by rw [sy, prF, mulF_comm]; /-> s r x✝³ : ℕ;  x✝² : x✝³ ∈ range (WL1 r);  x✝¹ : ℕ;  x✝ : x✝¹ ∈ range (WL1 s)  ⊢ D (WO r + x✝³) (WO s + x✝¹) • (mulF (χ (UP + (WO r + x✝³)))) (χ (UP + (WO s + x✝¹))) = D (WO r + x✝³) (WO s + x✝¹) • prF (WO r + x✝³) (WO s + x✝¹) -/ rfl)
  clear_value B
  rw [a]; refine Fn.ext fun x => ?_
  --> x : Space  ⊢ (∑ s ∈ range NUS, ∑ r ∈ range NUS, B s r).f x = (∑ i ∈ range NUS, …).f x
  simp only [Fn.sum_f]; rw [sum_tri _ _ fun s r => by rw [b]]
  --> ⊢ ∑ i ∈ range NUS, ∑ j ∈ range (i + 1), (if j = i then 1 else 2) * (B i j).f x = ∑ x_1 ∈ range NUS, ∑ i ∈ range NUS, (if i ≤ x_1 then (if i = x_1 then 1 else 2) • B x_1 i else 0).f x
  refine rsum_congr fun s hs => sum_subset_zero_on_sdiff (range_subset_range.2 hs) (fun r hr => ?_) fun r hr => ?_
  --> s : ℕ;  hs : s < NUS;  r : ℕ;  hr : r ∈ range NUS \ range (s + 1)
  --> ⊢ (if r ≤ s then (if r = s then 1 else 2) • B s r else 0).f x = 0
  · rw [if_neg (by simp at hr; omega)]; /-> ⊢ Fn.f 0 x = 0 -/ rfl
  --> s : ℕ;  hs : s < NUS;  r : ℕ;  hr : r ∈ range (s + 1)
  --> ⊢ (if r = s then 1 else 2) * (B s r).f x = (if r ≤ s then (if r = s then 1 else 2) • B s r else 0).f x
  · rw [if_pos (Nat.lt_succ_iff.1 (mem_range.1 hr))]; /-> ⊢ (if r = s then 1 else 2) * (B s r).f x = ((if r = s then 1 else 2) • B s r).f x -/ rfl
theorem nuc (c : ℕ) (hu : u < NUU) : linI (fun x => 1 / ‖x - pos c‖) (by fun_prop) (blk Den u) = 2 * PIE / UX u * ∑ i ∈ range (NI u), HD u i *
    qm_hermite_coulomb (UX u) (TT i 0) (TT i 1) (TT i 2) (UQ u 0 - Cen c 0) (UQ u 1 - Cen c 1) (UQ u 2 - Cen c 2) :=
  h.dens hu _ _ (fun t b v => qm_hermite_coulomb (UX u) t b v (UQ u 0 - Cen c 0) (UQ u 1 - Cen c 1) (UQ u 2 - Cen c 2)) fun i hi j hj => by
    --> ⊢ (linI (fun x => 1 / ‖x - pos c‖) ⋯) (prF (WO (u / NUS) + i) (WO (u % NUS) + j)) = 2 * PIE / UX u * hsU (WO (u / NUS) + i) (WO (u % NUS) + j) fun t b v => qm_hermite_coulomb (UX u) t b v (UQ u 0 - Cen c 0) (UQ u 1 - Cen c 1) (UQ u 2 - Cen c 2)
    obtain ⟨a, A, l, b, B, m, p, e1, e2, e3, e4⟩ := h.shell hu hi hj
    --> a : ℝ;  A : Space;  l : Fin 3 → ℕ;  b : ℝ;  B : Space;  m : Fin 3 → ℕ;  p : 0 < a + b
    --> e1 : a + b = UX u;  e2 : productCentre a A b B = uCen u
    --> e3 : ∀ (x : Space), (prF (WO (u / NUS) + i) (WO (u % NUS) + j)).f x = gto a A l x * gto b B m x
    --> e4 : ∀ (F : (Fin 3 → ℕ) → ℝ), hermiteSum a A l b B m F = hsU (WO (u / NUS) + i) (WO (u % NUS) + j) fun t u v => F ![t, u, v]
    simp only [linI, LinearMap.coe_mk, AddHom.coe_mk, e3]; rw [gto_coulomb p, e4, e1, e2]; simp only [hermiteCoulomb_eq]; /-> ⊢ (2 * Real.pi / UX u * hsU (WO (u / NUS) + i) (WO (u % NUS) + j) fun t u_1 v => qm_hermite_coulomb (UX u) (![t, u_1, v] 0) (![t, u_1, v] 1) (![t, u_1, v] 2) ((uCen u - pos c).ofLp 0) ((uCen u - pos c).ofLp 1) ((uCen u - pos c).ofLp 2)) = … -/ rfl
theorem rep4 (hu : u < NUU) (hv : v < NUU) (n) : Numerics.Rep 0 u v (UX v) (UQ v 0) (UQ v 1) (UQ v 2) n = coul (blk Den u) (blk Den v) := by
  rw [Rep_eq, if_pos rfl]; symm
  --> ⊢ (coul (blk Den u)) (blk Den v) = 2 * PIE ^ 2 * √(PIE / (UX u + UX v)) / (UX u * UX v) * ∑ i ∈ range (NI u), HD u i * ∑ j ∈ range (NI v), HD v j * Sg (TT j 0 + TT j 1 + TT j 2) (rrU u (UX v) (UQ v 0) (UQ v 1) (UQ v 2) (TT i 0 + TT j 0) (TT i 1 + TT j 1) (TT i 2 + TT j 2))
  refine h.dens hu (coul.flip (blk Den v)) _ (fun t b w => ∑ j ∈ range (NI v), HD v j * Sg (TT j 0 + TT j 1 + TT j 2)
    (rrU u (UX v) (UQ v 0) (UQ v 1) (UQ v 2) (t + TT j 0) (b + TT j 1) (w + TT j 2))) fun i hi j hj => ?_
  --> i : ℕ;  hi : i < WL1 (u / NUS);  j : ℕ;  hj : j < WL1 (u % NUS)
  --> ⊢ ((LinearMap.flip coul) (blk Den v)) (prF (WO (u / NUS) + i) (WO (u % NUS) + j)) = … * hsU (WO (u / NUS) + i) (WO (u % NUS) + j) fun t b w => ∑ j ∈ range (NI v), HD v j * Sg (TT j 0 + TT j 1 + TT j 2) (rrU u (UX v) (UQ v 0) (UQ v 1) (UQ v 2) (t + TT j 0) (b + TT j 1) (w + TT j 2))
  simp only [hsU_sum, hsU_mul]
  --> ⊢ … = … * ∑ x ∈ range (NI v), HD v x * hsU (WO (u / NUS) + i) (WO (u % NUS) + j) fun t u_1 v_1 => Sg (TT x 0 + TT x 1 + TT x 2) (rrU u (UX v) (UQ v 0) (UQ v 1) (UQ v 2) (t + TT x 0) (u_1 + TT x 1) (v_1 + TT x 2))
  refine h.dens hv (coul _) _ (fun x y z => hsU (WO (u / NUS) + i) (WO (u % NUS) + j) fun t b w => Sg (x + y + z)
    (rrU u (UX v) (UQ v 0) (UQ v 1) (UQ v 2) (t + x) (b + y) (w + z))) fun k hk n hn => ?_
  --> k : ℕ;  hk : k < WL1 (v / NUS);  hn : n < WL1 (v % NUS)
  --> ⊢ (coul …) (prF (WO (v / NUS) + k) (WO (v % NUS) + n)) = … * hsU (WO (v / NUS) + k) (WO (v % NUS) + n) fun x y z => hsU (WO (u / NUS) + i) (WO (u % NUS) + j) fun t b w => Sg (x + y + z) (rrU u (UX v) (UQ v 0) (UQ v 1) (UQ v 2) (t + x) (b + y) (w + z))
  obtain ⟨a, A, l, b, B, m, p, e1, e2, e3, e4⟩ := h.shell hu hi hj
  --> a : ℝ;  A : Space;  l : Fin 3 → ℕ;  b : ℝ;  B : Space;  m : Fin 3 → ℕ;  p : 0 < a + b
  --> e1 : a + b = UX u;  e2 : productCentre a A b B = uCen u
  --> e3 : ∀ (x : Space), (prF (WO (u / NUS) + i) (WO (u % NUS) + j)).f x = gto a A l x * gto b B m x
  --> e4 : ∀ (F : (Fin 3 → ℕ) → ℝ), hermiteSum a A l b B m F = hsU (WO (u / NUS) + i) (WO (u % NUS) + j) fun t u v => F ![t, u, v]
  obtain ⟨a', A', l', b', B', m', p', f1, f2, f3, f4⟩ := h.shell hv hk hn
  --> a' : ℝ;  A' : Space;  l' : Fin 3 → ℕ;  b' : ℝ;  B' : Space;  m' : Fin 3 → ℕ;  p' : 0 < a' + b'
  --> f1 : a' + b' = UX v;  f2 : productCentre a' A' b' B' = uCen v
  --> f3 : ∀ (x : Space), (prF (WO (v / NUS) + k) (WO (v % NUS) + n)).f x = gto a' A' l' x * gto b' B' m' x
  --> f4 : ∀ (F : (Fin 3 → ℕ) → ℝ), hermiteSum a' A' l' b' B' m' F = hsU (WO (v / NUS) + k) (WO (v % NUS) + n) fun t u v => F ![t, u, v]
  simp only [coul_apply, e3, f3]; rw [gto_repulsion p p']
  --> ⊢ (2 * Real.pi ^ 2 * √(Real.pi / (a + b + (a' + b'))) / ((a + b) * (a' + b')) * hermiteSum a A l b B m fun t => hermiteSum a' A' l' b' B' m' fun s => (-1) ^ (s 0 + s 1 + s 2) * hermiteCoulomb 0 ((a + b) * (a' + b') / (a + b + (a' + b'))) (t + s) (productCentre a A b B - productCentre a' A' b' B')) = …
  simp only [e4, f4, e1, e2, f1, f2, hermiteCoulomb_eq, Sg_eq, hsU.eq_1 (WO (v / NUS) + k), hsU_sum, hsU_mul]; rfl
theorem rep3 (hu : u < NUU) : Rep3 u = coul (blkW Den u) (onA (JL (GP u))) - 2 * ∑ x ∈ range NA, coul (blkW (kD x) u) (χ (AQ x)) := by
  simp only [Rep3, blkW]; split_ifs; swap; /-> h✝ : ¬u % NUS ≤ u / NUS  ⊢ 0 = (coul 0) (onA (JL (GP u))) - 2 * ∑ x ∈ range NA, (coul 0) (χ (AQ x)) -/ simp
  --> h✝ : u % NUS ≤ u / NUS
  --> ⊢ UW u * ∑ a ∈ range NAS, Numerics.Rep 1 u a (Ex (PX (AQ (AO a)))) (Cen (PC (AQ (AO a))) 0) (Cen (PC (AQ (AO a))) 1) (Cen (PC (AQ (AO a))) 2) (UDeg u + ∑ d ∈ range 3, PL (AQ (AO (a + 1) - 1)) d) = (coul (UW u • blk Den u)) (onA (JL (GP u))) - 2 * ∑ x ∈ range NA, (coul (UW u • blk (kD x) u)) (χ (AQ x))
  simp only [map_smul, LinearMap.smul_apply, smul_eq_mul, ← mul_sum]
  --> ⊢ … = UW u * (coul (blk Den u)) (onA (JL (GP u))) - 2 * (UW u * ∑ i ∈ range NA, (coul (blk (kD i) u)) (χ (AQ i)))
  rw [mul_left_comm 2, ← mul_sub, onA, lin_r]; congr 1
  --> ⊢ … = ∑ j ∈ range NA, JL (GP u) j * (coul (blk Den u)) (χ (AQ j)) - 2 * …
  rw [mul_sum, ← sum_sub_distrib, NA, sum_blocks h.2.1.1 fun s hs => (h.2.1.2 s hs).1]
  --> ⊢ … = ∑ s ∈ range NAS, ∑ j ∈ range (AO (s + 1) - AO s), (JL (GP u) (AO s + j) * (coul (blk Den u)) (χ (AQ (AO s + j))) - 2 * (coul (blk (kD (AO s + j)) u)) (χ (AQ (AO s + j))))
  refine rsum_congr fun s hs => ?_
  --> s : ℕ;  hs : s < NAS
  --> ⊢ Numerics.Rep 1 u s (Ex (PX (AQ (AO s)))) (Cen (PC (AQ (AO s))) 0) (Cen (PC (AQ (AO s))) 1) (Cen (PC (AQ (AO s))) 2) (UDeg u + ∑ d ∈ range 3, PL (AQ (AO (s + 1) - 1)) d) = …
  rw [Rep_eq, if_neg one_ne_zero, mul_sum]; refine rsum_congr fun k hk => ?_
  --> k : ℕ;  hk : k < AO (s + 1) - AO s  ⊢ (long)
  have ps := (h.2.1.2 s hs).2 k hk
  --> ps : PS (AQ (AO s + k)) = PS (AQ (AO s))  ⊢ (long)
  rw [show PX (AQ (AO s)) = PX (AQ (AO s + k)) by simp only [PX, ps], show PC (AQ (AO s)) = PC (AQ (AO s + k)) by simp only [PC, ps]]
  generalize AO s + k = x; generalize AQ x = g
  --> x g : ℕ  ⊢ (long)
  simp only [blk, map_sum, LinearMap.sum_apply, map_smul, LinearMap.smul_apply, smul_eq_mul, mul_sum, ← sum_sub_distrib]
  refine rsum_congr fun i hi => rsum_congr fun j hj => ?_
  --> i : ℕ;  hi : i < WL1 (u / NUS);  j : ℕ;  hj : j < WL1 (u % NUS)  ⊢ (long)
  rw [h.items hu hi hj (G := potU g (rrU u (Ex (PX g)) (Cen (PC g) 0) (Cen (PC g) 1) (Cen (PC g) 2))) fun t b v a => by simp only [a]]
  obtain ⟨a, A, l, b, B, m, p, e1, e2, e3, e4⟩ := h.shell hu hi hj
  --> a : ℝ;  A : Space;  l : Fin 3 → ℕ;  b : ℝ;  B : Space;  m : Fin 3 → ℕ;  p : 0 < a + b
  --> e1 : a + b = UX u;  e2 : productCentre a A b B = uCen u
  --> e3 : ∀ (x : Space), (prF (WO (u / NUS) + i) (WO (u % NUS) + j)).f x = gto a A l x * gto b B m x
  --> e4 : ∀ (F : (Fin 3 → ℕ) → ℝ), hermiteSum a A l b B m F = hsU (WO (u / NUS) + i) (WO (u % NUS) + j) fun t u v => F ![t, u, v]
  --> ⊢ (long)
  have := gto_repulsion (A := A) (B := B) (l := l) (m := m) (c := Ex (PX g)) (d := 0) (C := pos (PC g)) (D := pos (PC g))
    (n := fun k => PL g k) (o := fun _ => 0) p (by simp [Ex_pos])
  simp only [gto_one, mul_one, add_zero, centre_zero (Ex_pos _), ← e3, ← χ_f, ← coul_apply, e4, e1, e2] at this
  --> this : (coul (prF (WO (u / NUS) + i) (WO (u % NUS) + j))) (χ g) = 2 * Real.pi ^ 2 * √(Real.pi / (UX u + Ex (PX g))) / (UX u * Ex (PX g)) * hsU (WO (u / NUS) + i) (WO (u % NUS) + j) fun t u_1 v => hermiteSum (Ex (PX g)) (pos (PC g)) (fun k => PL g ↑k) 0 (pos (PC g)) (fun x => 0) fun s => (-1) ^ (s 0 + s 1 + s 2) * hermiteCoulomb 0 (UX u * Ex (PX g) / (UX u + Ex (PX g))) (![t, u_1, v] + s) (uCen u - pos (PC g))
  --> ⊢ (long)
  replace : coul (prF (WO (u / NUS) + i) (WO (u % NUS) + j)) (χ g) = 2 * PIE ^ 2 * √(PIE / (UX u + Ex (PX g))) / (UX u * Ex (PX g)) *
      hsU (WO (u / NUS) + i) (WO (u % NUS) + j) (potU g (rrU u (Ex (PX g)) (Cen (PC g) 0) (Cen (PC g) 1) (Cen (PC g) 2))) := by
    rw [this]; simp only [hermiteSum, add_zero, single_sum, hermiteCoulomb_eq, ← Sg_eq]; rfl
  rw [this]; ring

theorem two : 2 * coul (full Den) (full Den) - ∑ i ∈ range 23, ∑ j ∈ range 23,
    coul (mulF (onU (WU i)) (onU (WU j))) (mulF (onU (WU i)) (onU (WU j))) ≤ WTWO := by
  obtain ⟨gp, gw, g1, ai⟩ := h.2.2.2.1
  --> gp : ∀ u < NUU, GP u < NG;  gw : ∀ g < NG, 0 < GW g;  g1 : ∑ g ∈ range NG, GW g ≤ 1
  --> ai : ∀ x < NA, ∀ k < AN x, AI x k < 23
  have gm (u) (hu : u ∈ range NUU) := mem_range.2 (gp u (mem_range.1 hu))
  --> gm : ∀ u ∈ range NUU, GP u ∈ range NG
  let ρ (g) := ∑ u ∈ range NUU with GP u = g, blkW Den u
  have fb (F : ℕ → Fn →ₗ[ℝ] ℝ) : ∑ u ∈ range NUU, F (GP u) (blkW Den u) = ∑ g ∈ range NG, F g (ρ g) := by
    rw [← sum_fiberwise_of_maps_to gm]; /-> ⊢ ∑ j ∈ range NG, ∑ i ∈ range NUU with GP i = j, (F (GP i)) (blkW Den i) = ∑ g ∈ range NG, (F g) (ρ g) -/ exact sum_congr rfl fun g _ => by rw [map_sum]; /-> g : ℕ;  x✝ : g ∈ range NG  ⊢ ∑ i ∈ range NUU with GP i = g, (F (GP i)) (blkW Den i) = ∑ x ∈ range NUU with GP x = g, (F g) (blkW Den x) -/ exact sum_congr rfl fun u hu => by rw [(mem_filter.1 hu).2]
  have r0 : full Den = ∑ g ∈ range NG, ρ g := by rw [h.full_blk Den fun p q => by simp only [Den, mul_comm], ← sum_fiberwise_of_maps_to gm]
  have r4 : ∑ u ∈ range NUU, Rep4 u = ∑ g ∈ range NG, 1 / GW g * coul (ρ g) (ρ g) := by
    refine Eq.trans ?_ (fb fun g => (1 / GW g) • coul (ρ g))
    --> ⊢ ∑ u ∈ range NUU, Rep4 u = ∑ u ∈ range NUU, ((1 / GW (GP u)) • coul (ρ (GP u))) (blkW Den u)
    simp only [ρ, LinearMap.smul_apply, smul_eq_mul, map_sum, LinearMap.sum_apply, mul_sum]; simp only [sum_filter]
    --> ⊢ ∑ u ∈ range NUU, Rep4 u = ∑ x ∈ range NUU, ∑ a ∈ range NUU, if GP a = GP x then 1 / GW (GP x) * (coul (blkW Den a)) (blkW Den x) else 0
    rw [sum_tri _ _ fun u v => by by_cases e : GP u = GP v; rw [e, coul_comm]; /-> u v : ℕ;  e : ¬GP u = GP v  ⊢ (if GP v = GP u then 1 / GW (GP u) * (coul (blkW Den v)) (blkW Den u) else 0) = if GP u = GP v then 1 / GW (GP v) * (coul (blkW Den u)) (blkW Den v) else 0 -/ rw [if_neg e, if_neg (Ne.symm e)]]
    --> ⊢ ∑ u ∈ range NUU, Rep4 u = ∑ i ∈ range NUU, ∑ j ∈ range (i + 1), (if j = i then 1 else 2) * if GP j = GP i then 1 / GW (GP i) * (coul (blkW Den j)) (blkW Den i) else 0
    refine rsum_congr fun u hu => rsum_congr fun v hv => ?_
    --> u : ℕ;  hu : u < NUU;  v : ℕ;  hv : v < u + 1
    --> ⊢ (if GP v = GP u ∧ u % NUS ≤ u / NUS ∧ v % NUS ≤ v / NUS then (if v = u then 1 else 2) * (1 / GW (GP u) * (UW u * (UW v * Numerics.Rep 0 u v (UX v) (UQ v 0) (UQ v 1) (UQ v 2) (UDeg u + UDeg v)))) else 0) = (if v = u then 1 else 2) * if GP v = GP u then 1 / GW (GP u) * (coul (blkW Den v)) (blkW Den u) else 0
    rw [h.rep4 hu (by omega), coul_comm (blkW ..)]
    --> ⊢ (if … then (if v = u then 1 else 2) * (1 / GW (GP u) * (UW u * (UW v * (coul (blk Den u)) (blk Den v)))) else 0) = (if v = u then 1 else 2) * if GP v = GP u then 1 / GW (GP u) * (coul (blkW Den u)) (blkW Den v) else 0
    by_cases a : GP v = GP u <;> by_cases b : u % NUS ≤ u / NUS <;> by_cases c : v % NUS ≤ v / NUS <;>
      simp only [blkW, a, b, c, and_self, and_false, false_and, if_true, if_false, map_zero, LinearMap.zero_apply, mul_zero, map_smul, LinearMap.smul_apply, smul_eq_mul]
    --> a : GP v = GP u;  b : u % NUS ≤ u / NUS;  c : v % NUS ≤ v / NUS
    --> ⊢ … = (if v = u then 1 else 2) * (1 / GW (GP u) * (UW v * (UW u * (coul (blk Den u)) (blk Den v))))
    ring
  have jt : onA JT = ∑ g ∈ range NG, onA (JF g) := by simp only [onA, JT, sum_smul]; /-> ⊢ ∑ x ∈ range NA, ∑ i ∈ range NG, JF i x • χ (AQ x) = ∑ g ∈ range NG, ∑ x ∈ range NA, JF g x • χ (AQ x) -/ exact sum_comm
  have jl (g) : onA (JL g) = (4 : ℝ) • onA JT - (4 / GW g) • onA (JF g) := by simp only [onA, JL, sub_smul, mul_smul, sum_sub_distrib, smul_sum]
  obtain ⟨P, hP⟩ : ∃ P : ℕ → ℕ → Fn, ∀ i j, mulF (onU (WU i)) (onU (WU j)) = P i j := ⟨_, fun _ _ => rfl⟩
  have k1 : ∑ x ∈ range NA, coul (full (kD x)) (χ (AQ x)) = ∑ i ∈ range 23, ∑ j ∈ range 23, coul (P i j) (onA (KG i j)) := by
    simp only [onA, lin_r, sum_comm (t := range NA)]; refine rsum_congr fun x hx => ?_
    --> x : ℕ;  hx : x < NA
    --> ⊢ (coul (full (kD x))) (χ (AQ x)) = ∑ x_1 ∈ range 23, ∑ x_2 ∈ range 23, KG x_1 x_2 x * (coul (P x_1 x_2)) (χ (AQ x))
    have ky (k) : onU (KY x · k) = ∑ j ∈ range 23, KF x k j • onU (WU j) := by simp only [onU, KY, sum_smul, smul_sum, mul_smul]; /-> ⊢ ∑ p ∈ range NU, ∑ x_1 ∈ range 23, KF x k x_1 • WU x_1 p • χ (UP + p) = ∑ j ∈ range 23, ∑ x_1 ∈ range NU, KF x k j • WU j x_1 • χ (UP + x_1) -/ exact sum_comm
    have e : ∑ i ∈ range 23, ∑ j ∈ range 23, KH i j x * coul (P i j) (χ (AQ x)) = ∑ k ∈ range (AN x), coul (mulF (onU (WU (AI x k))) (onU (KY x · k))) (χ (AQ x)) := by
      simp only [KH, sum_mul, sum_comm (t := range (AN x))]; refine rsum_congr fun k hk => ?_
      --> k : ℕ;  hk : k < AN x
      --> ⊢ ∑ x_1 ∈ range 23, ∑ x_2 ∈ range 23, (if AI x k = x_1 then KF x k x_2 else 0) * (coul (P x_1 x_2)) (χ (AQ x)) = …
      rw [sum_comm]; /-> ⊢ ∑ y ∈ range 23, ∑ x_1 ∈ range 23, (if AI x k = x_1 then KF x k y else 0) * (coul (P x_1 y)) (χ (AQ x)) = … -/ simp [ky, hP, ai x hx k hk]
    simp only [KG, add_mul, sum_add_distrib]
    --> ⊢ (coul (full (kD x))) (χ (AQ x)) = ∑ x_1 ∈ range 23, ∑ x_2 ∈ range 23, KH x_1 x_2 x * (coul (P x_1 x_2)) (χ (AQ x)) + ∑ x_1 ∈ range 23, ∑ x_2 ∈ range 23, KH x_2 x_1 x * (coul (P x_1 x_2)) (χ (AQ x))
    rw [sum_comm (f := fun i j => KH j i x * _), show ∑ j ∈ range 23, ∑ i ∈ range 23, KH j i x * coul (P i j) (χ (AQ x)) = ∑ j ∈ range 23, ∑ i ∈ range 23, KH j i x * coul (P j i) (χ (AQ x)) from
      sum_congr rfl fun _ _ => sum_congr rfl fun _ _ => by rw [← hP, mulF_comm, hP], e]
    --> ⊢ (coul (full (kD x))) (χ (AQ x)) = ∑ k ∈ range (AN x), (coul ((mulF (onU (WU (AI x k)))) (onU fun x_1 => KY x x_1 k))) (χ (AQ x)) + ∑ k ∈ range (AN x), (coul ((mulF (onU (WU (AI x k)))) (onU fun x_1 => KY x x_1 k))) (χ (AQ x))
    unfold kD; /-> ⊢ (coul (full fun i j => ∑ k ∈ range (AN x), (WU (AI x k) i * KY x j k + KY x i k * WU (AI x k) j))) (χ (AQ x)) = … -/ simp only [full_sum, full_add, full_mul, mulF_comm (onU (KY x · _)), map_sum, map_add, LinearMap.add_apply, LinearMap.sum_apply, sum_add_distrib]
  have r3 : ∑ u ∈ range NUU, Rep3 u = ∑ g ∈ range NG, coul (ρ g) (onA (JL g)) - 2 * ∑ i ∈ range 23, ∑ j ∈ range 23, coul (P i j) (onA (KG i j)) := by
    rw [rsum_congr fun u hu => h.rep3 hu, sum_sub_distrib, ← mul_sum, sum_comm, ← k1]; congr 1
    --> ⊢ ∑ x ∈ range NUU, (coul (blkW Den x)) (onA (JL (GP x))) = ∑ g ∈ range NG, (coul (ρ g)) (onA (JL g))
    · exact fb fun g => coul.flip (onA (JL g))
    --> ⊢ 2 * ∑ y ∈ range NA, ∑ x ∈ range NUU, (coul (blkW (kD y) x)) (χ (AQ y)) = 2 * ∑ x ∈ range NA, (coul (full (kD x))) (χ (AQ x))
    · congr 1; refine sum_congr rfl fun x _ => ?_
      --> x : ℕ;  x✝ : x ∈ range NA
      --> ⊢ ∑ x_1 ∈ range NUU, (coul (blkW (kD x) x_1)) (χ (AQ x)) = (coul (full (kD x))) (χ (AQ x))
      rw [h.full_blk (kD x) fun p q => sum_congr rfl fun _ _ => by ring, map_sum, LinearMap.sum_apply]
  clear_value ρ
  have kk : 0 ≤ ∑ i ∈ range 23, ∑ j ∈ range 23, (coul (P i j) (P i j) - 2 * coul (P i j) (onA (KG i j)) + coul (onA (KG i j)) (onA (KG i j))) :=
    sum_nonneg fun i _ => sum_nonneg fun j _ => (coul_nonneg (P i j - onA (KG i j))).trans_eq (by simp [coul_comm (onA _) (P i j)]; /-> i : ℕ;  x✝¹ : i ∈ range 23;  j : ℕ;  x✝ : j ∈ range 23  ⊢ (coul (P i j)) (P i j) - (coul (P i j)) (onA (KG i j)) - ((coul (P i j)) (onA (KG i j)) - (coul (onA (KG i j))) (onA (KG i j))) = (coul (P i j)) (P i j) - 2 * (coul (P i j)) (onA (KG i j)) + (coul (onA (KG i j))) (onA (KG i j)) -/ ring)
  obtain ⟨δ, hδ⟩ : ∃ δ, δ = full Den - onA JT := ⟨_, rfl⟩
  have jj : 0 ≤ ∑ g ∈ range NG, (2 * (1 / GW g * coul (ρ g) (ρ g)) + coul (ρ g) (onA (JL g)) - 4 * coul (ρ g) (onA JT) + 2 * (1 / GW g * coul (onA (JF g)) (onA (JF g))) -
      4 * coul (ρ g - onA (JF g)) δ + GW g * (2 * coul δ δ)) := sum_nonneg fun g hg => by
    --> g : ℕ;  hg : g ∈ range NG
    --> ⊢ 0 ≤ 2 * (1 / GW g * (coul (ρ g)) (ρ g)) + (coul (ρ g)) (onA (JL g)) - 4 * (coul (ρ g)) (onA JT) + 2 * (1 / GW g * (coul (onA (JF g))) (onA (JF g))) - 4 * (coul (ρ g - onA (JF g))) δ + GW g * (2 * (coul δ) δ)
    have w := gw g (mem_range.1 hg)
    --> w : 0 < GW g
    refine (mul_nonneg (div_pos two_pos w).le (coul_nonneg (ρ g - onA (JF g) - GW g • δ))).trans_eq ?_
    --> ⊢ 2 / GW g * (coul (ρ g - onA (JF g) - GW g • δ)) (ρ g - onA (JF g) - GW g • δ) = …
    simp [jl, coul_comm (onA _) (ρ g), coul_comm δ (ρ g), coul_comm δ (onA _)]; field_simp; ring
  simp only [sum_add_distrib, sum_sub_distrib, ← mul_sum, ← sum_mul] at jj kk
  --> jj : 0 ≤ 2 * ∑ i ∈ range NG, 1 / GW i * (coul (ρ i)) (ρ i) + ∑ x ∈ range NG, (coul (ρ x)) (onA (JL x)) - 4 * ∑ i ∈ range NG, (coul (ρ i)) (onA JT) + 2 * ∑ i ∈ range NG, 1 / GW i * (coul (onA (JF i))) (onA (JF i)) - 4 * ∑ i ∈ range NG, (coul (ρ i - onA (JF i))) δ + (∑ i ∈ range NG, GW i) * (2 * (coul δ) δ)
  --> kk : 0 ≤ ∑ x ∈ range 23, ∑ x_1 ∈ range 23, (coul (P x x_1)) (P x x_1) - 2 * ∑ i ∈ range 23, ∑ i_1 ∈ range 23, (coul (P i i_1)) (onA (KG i i_1)) + ∑ x ∈ range 23, ∑ x_1 ∈ range 23, (coul (onA (KG x x_1))) (onA (KG x x_1))
  rw [show ∑ g ∈ range NG, coul (ρ g - onA (JF g)) δ = coul δ δ by rw [← LinearMap.sum_apply, ← map_sum, sum_sub_distrib, ← r0, ← jt, ← hδ],
    show ∑ g ∈ range NG, coul (ρ g) (onA JT) = coul (full Den) (onA JT) by rw [r0, map_sum, LinearMap.sum_apply]] at jj
  --> jj : 0 ≤ … - 4 * (coul (full Den)) (onA JT) + … - 4 * (coul δ) δ + …
  have dd : coul δ δ = coul (full Den) (full Den) - 2 * coul (full Den) (onA JT) + coul (onA JT) (onA JT) := by
    simp [hδ, coul_comm (onA JT) (full Den)]; /-> ⊢ (coul (full Den)) (full Den) - (coul (full Den)) (onA JT) - ((coul (full Den)) (onA JT) - (coul (onA JT)) (onA JT)) = … -/ ring
  simp only [WTWO, AG_eq, r3, r4, hP]
  linarith [mul_le_mul_of_nonneg_right g1 (coul_nonneg δ)]
end Upper.Facts

theorem two_cut (φ ψ : ℕ → Fn) (e : ∀ i x, (ψ i).f x = cutF (x 0) * (φ i).f x) (s : Finset ℕ) :
    ∑ i ∈ s, ∑ j ∈ s, (2 * coul (mulF (ψ i) (ψ i)) (mulF (ψ j) (ψ j)) - coul (mulF (ψ i) (ψ j)) (mulF (ψ i) (ψ j))) ≤
    ∑ i ∈ s, ∑ j ∈ s, (2 * coul (mulF (φ i) (φ i)) (mulF (φ j) (φ j)) - coul (mulF (φ i) (φ j)) (mulF (φ i) (φ j))) := by
  have I (a b : Fn) := Electrostatics.integrable a.rapid b.rapid
  --> I : ∀ (a b : Fn), Integrable (fun p => a.f p.1 * b.f p.2 / ‖p.1 - p.2‖) volume
  have c (a b : Fn) : coul a b = ∫ p : Space × Space, a.f p.1 * b.f p.2 / ‖p.1 - p.2‖ := by rw [coul_apply]; /-> ⊢ ∫ (x : Space) (y : Space), a.f x * b.f y / ‖x - y‖ = ∫ (p : Space × Space), a.f p.1 * b.f p.2 / ‖p.1 - p.2‖ -/ exact (integral_prod _ (I a b)).symm
  have J (a b c d : Fn) := ((I a b).const_mul 2).sub' (I c d)
  --> J : ∀ (a b c d : Fn), Integrable (fun a_1 => 2 * (a.f a_1.1 * b.f a_1.2 / ‖a_1.1 - a_1.2‖) - c.f a_1.1 * d.f a_1.2 / ‖a_1.1 - a_1.2‖) volume
  simp only [c, ← integral_const_mul, ← fun a b c d => integral_sub ((I a b).const_mul 2) (I c d), ← sum_product']
  --> ⊢ ∑ x ∈ s ×ˢ s, ∫ (a : Space × Space), 2 * (((mulF (ψ x.1)) (ψ x.1)).f a.1 * ((mulF (ψ x.2)) (ψ x.2)).f a.2 / ‖a.1 - a.2‖) - ((mulF (ψ x.1)) (ψ x.2)).f a.1 * ((mulF (ψ x.1)) (ψ x.2)).f a.2 / ‖a.1 - a.2‖ ≤ ∑ x ∈ s ×ˢ s, ∫ (a : Space × Space), 2 * (((mulF (φ x.1)) (φ x.1)).f a.1 * ((mulF (φ x.2)) (φ x.2)).f a.2 / ‖a.1 - a.2‖) - ((mulF (φ x.1)) (φ x.2)).f a.1 * ((mulF (φ x.1)) (φ x.2)).f a.2 / ‖a.1 - a.2‖
  rw [← integral_finsetSum _ fun _ _ => J .., ← integral_finsetSum _ fun _ _ => J ..]
  --> ⊢ ∫ (a : Space × Space), ∑ i ∈ s ×ˢ s, (2 * (((mulF (ψ i.1)) (ψ i.1)).f a.1 * ((mulF (ψ i.2)) (ψ i.2)).f a.2 / ‖a.1 - a.2‖) - ((mulF (ψ i.1)) (ψ i.2)).f a.1 * ((mulF (ψ i.1)) (ψ i.2)).f a.2 / ‖a.1 - a.2‖) ≤ ∫ (a : Space × Space), ∑ i ∈ s ×ˢ s, (2 * (((mulF (φ i.1)) (φ i.1)).f a.1 * ((mulF (φ i.2)) (φ i.2)).f a.2 / ‖a.1 - a.2‖) - ((mulF (φ i.1)) (φ i.2)).f a.1 * ((mulF (φ i.1)) (φ i.2)).f a.2 / ‖a.1 - a.2‖)
  refine integral_mono (integrable_finsetSum _ fun _ _ => J ..) (integrable_finsetSum _ fun _ _ => J ..) fun ⟨x, y⟩ => ?_
  --> x✝ : Space × Space;  x y : Space  ⊢ (long)
  simp only [mulF_f, e, sum_product]
  refine le_trans (le_of_eq ?_) (mul_le_of_le_one_left (a := (cutF (x 0) * cutF (y 0)) ^ 2) ?_
    (pow_le_one₀ (mul_nonneg (cutF_nn _) (cutF_nn _)) (mul_le_one₀ (cutF_le _) (cutF_nn _) (cutF_le _))))
  · simp only [mul_sum]; exact sum_congr rfl fun _ _ => sum_congr rfl fun _ _ => by ring
  --> ⊢ 0 ≤ ∑ x_1 ∈ s, ∑ x_2 ∈ s, (2 * ((φ x_1).f x * (φ x_1).f x * ((φ x_2).f y * (φ x_2).f y) / ‖x - y‖) - (φ x_1).f x * (φ x_2).f x * ((φ x_1).f y * (φ x_2).f y) / ‖x - y‖)
  · have a := sum_mul_sq_le_sq_mul_sq s (fun i => (φ i).f x) fun i => (φ i).f y
    --> a : (∑ i ∈ s, (φ i).f x * (φ i).f y) ^ 2 ≤ (∑ i ∈ s, (φ i).f x ^ 2) * ∑ i ∈ s, (φ i).f y ^ 2
    have b : 0 ≤ 2 * ((∑ i ∈ s, (φ i).f x ^ 2) * ∑ i ∈ s, (φ i).f y ^ 2) - (∑ i ∈ s, (φ i).f x * (φ i).f y) ^ 2 := by
      linarith [sq_nonneg (∑ i ∈ s, (φ i).f x * (φ i).f y)]
    refine (div_nonneg b (norm_nonneg (x - y))).trans_eq ?_
    --> ⊢ (2 * ((∑ i ∈ s, (φ i).f x ^ 2) * ∑ i ∈ s, (φ i).f y ^ 2) - (∑ i ∈ s, (φ i).f x * (φ i).f y) ^ 2) / ‖x - y‖ = …
    rw [sq, sum_mul_sum, sum_mul_sum]; simp only [mul_sum, ← sum_sub_distrib, sum_div]
    --> ⊢ ∑ x_1 ∈ s, ∑ i ∈ s, (2 * ((φ x_1).f x ^ 2 * (φ i).f y ^ 2) - (φ x_1).f x * (φ x_1).f y * ((φ i).f x * (φ i).f y)) / ‖x - y‖ = …
    exact sum_congr rfl fun _ _ => sum_congr rfl fun _ _ => by ring

theorem upper_state (hw : Wall.Facts) (h : Upper.Facts) {N : ℕ} (hN : 23 + 23 = N)
    (ns : ∀ y : Space, (nuclei.map fun n => n.1 / ‖y - n.2‖).sum = ∑ c ∈ range 10, NucZ c / ‖y - pos c‖) (nr : nuclearRepulsion nuclei = ENN) :
    ∃ Ψ : Config N → ℝ, Trial Ψ ∧ Pauli 23 Ψ ∧ ∫ x, Ψ x ^ 2 = 1 ∧ (∀ x, Ψ x ≠ 0 → ∀ i, x i ∈ region) ∧ (molecule N 23 nuclei).energy Ψ ≤ UPPER := by
  have o := hw.orbs
  --> o : Orbitals 23 (combine NU wB WU)
  obtain ⟨φ, hφ⟩ : ∃ φ : ℕ → Fn, ∀ i, onU (WU i) = φ i := ⟨_, fun _ => rfl⟩
  obtain ⟨ψ, e⟩ : ∃ ψ : ℕ → Fn, ∀ i x, (ψ i).f x = cutF (x 0) * (φ i).f x :=
    ⟨fun i => Fn.of fun x => cutF (x 0) * (φ i).f x, fun i => congrFun (Fn.of_f ((φ i).trial.tempered_mul cutF_temp))⟩
  have cb : combine NU wB WU = fun i => (ψ i).f := by ext i x; /-> i : ℕ;  x : Space  ⊢ combine NU wB WU i x = (ψ i).f x -/ simp [combine, e, ← hφ, onU, wB, mul_sum, mul_left_comm]
  rw [cb] at o
  --> o : Orbitals 23 fun i => (ψ i).f
  obtain ⟨a, b, c⟩ := occupy_spec o o hN
  --> a : Trial (occupy N 23 (fun i => (ψ i).f) fun i => (ψ i).f)
  --> b : Pauli 23 (occupy N 23 (fun i => (ψ i).f) fun i => (ψ i).f)
  --> c : ∫ (x : Config N), occupy N 23 (fun i => (ψ i).f) (fun i => (ψ i).f) x ^ 2 = 1
  refine ⟨_, a, b, c, fun x hx i => ?_, ?_⟩
  --> x : Config N;  hx : occupy N 23 (fun i => (ψ i).f) (fun i => (ψ i).f) x ≠ 0;  i : Fin N
  --> ⊢ x i ∈ region
  · by_contra z
    --> z : x i ∉ region  ⊢ False
    refine hx (div_eq_zero_iff.2 (.inl (Matrix.det_eq_zero_of_row_eq_zero i fun k => ?_)))
    --> k : Fin N
    --> ⊢ Matrix.of (fun i k => sameSpin 23 i k * (fun i => if ↑i < 23 then (fun i => (ψ i).f) ↑i else (fun i => (ψ i).f) (↑i - 23)) k (x i)) i k = 0
    simp only [Matrix.of_apply]; /-> ⊢ sameSpin 23 i k * (if ↑k < 23 then (ψ ↑k).f else (ψ (↑k - 23)).f) (x i) = 0 -/ split_ifs <;> simp [e, hw.out (not_lt.1 z)]
  --> ⊢ (molecule N 23 nuclei).energy (occupy N 23 (fun i => (ψ i).f) fun i => (ψ i).f) ≤ UPPER
  rw [← form_self, (elements_molecule N 23 nuclei).single o o hN]
  have g (i j k l) : ∫ y, ∫ z, ((ψ i).f * (ψ j).f) y * ((ψ k).f * (ψ l).f) z / ‖y - z‖ = coul (mulF (ψ i) (ψ j)) (mulF (ψ l) (ψ k)) := by
    rw [mulF_comm (ψ l)]; /-> ⊢ … = (coul ((mulF (ψ i)) (ψ j))) ((mulF (ψ k)) (ψ l)) -/ simp only [coul_apply, mulF_f, Pi.mul_apply]
  simp only [g, ns, nr]
  have t1 := two_cut φ ψ e (range 23)
  --> t1 : ∑ i ∈ range 23, ∑ j ∈ range 23, (2 * (coul ((mulF (ψ i)) (ψ i))) ((mulF (ψ j)) (ψ j)) - (coul ((mulF (ψ i)) (ψ j))) ((mulF (ψ i)) (ψ j))) ≤ ∑ i ∈ range 23, ∑ j ∈ range 23, (2 * (coul ((mulF (φ i)) (φ i))) ((mulF (φ j)) (φ j)) - (coul ((mulF (φ i)) (φ j))) ((mulF (φ i)) (φ j)))
  --> ⊢ (long)
  have t2 := h.two
  --> t2 : 2 * (coul (full Den)) (full Den) - ∑ i ∈ range 23, ∑ j ∈ range 23, (coul ((mulF (onU (WU i))) (onU (WU j)))) ((mulF (onU (WU i))) (onU (WU j))) ≤ WTWO
  --> ⊢ (long)
  rw [full_Den, map_sum coul, LinearMap.sum_apply] at t2
  --> t2 : 2 * ∑ d ∈ range 23, (coul ((mulF (onU (WU d))) (onU (WU d)))) (∑ i ∈ range 23, (mulF (onU (WU i))) (onU (WU i))) - … ≤ WTWO
  --> ⊢ (long)
  simp only [hφ, map_sum] at t2
  --> t2 : 2 * ∑ x ∈ range 23, ∑ x_1 ∈ range 23, (coul ((mulF (φ x)) (φ x))) ((mulF (φ x_1)) (φ x_1)) - ∑ x ∈ range 23, ∑ x_1 ∈ range 23, (coul ((mulF (φ x)) (φ x_1))) ((mulF (φ x)) (φ x_1)) ≤ WTWO
  --> ⊢ (long)
  let V (y : Space) := ∑ c ∈ range 10, NucZ c * (1 / ‖y - pos c‖)
  have wV : Weight V := by simp only [V]; /-> ⊢ Weight fun y => ∑ c ∈ range 10, NucZ c * (1 / ‖y - pos c‖) -/ fun_prop
  have w1 : Weight fun y : Space => -∑ c ∈ range 10, NucZ c / ‖y - pos c‖ := by fun_prop
  have one (i) (hi : i ∈ range 23) : form₁ (fun y => -∑ c ∈ range 10, NucZ c / ‖y - pos c‖) (ψ i).f (ψ i).f + potI V (φ i) (φ i) + WMAX ≤ kin (ψ i) (ψ i) + WMAX * ip (φ i) (φ i) := by
    have n := o.overlap i (mem_range.1 hi) i (mem_range.1 hi)
    --> n : ∫ (y : Space), (ψ i).f y * (ψ i).f y = if i = i then 1 else 0
    rw [if_pos rfl] at n
    --> n : ∫ (y : Space), (ψ i).f y * (ψ i).f y = 1
    nth_rw 1 [← mul_one WMAX]
    --> ⊢ … + WMAX * 1 ≤ …
    rw [form₁_self w1 (ψ i).trial, kin_self, add_assoc, add_assoc, add_le_add_iff_left, ip_apply, potI, ← n, ← integral_const_mul, ← integral_const_mul,
      ← integral_add (by fun_prop) (by fun_prop), ← integral_add (by fun_prop) (by fun_prop)]
    --> ⊢ ∫ (a : Space), (-∑ c ∈ range 10, NucZ c / ‖a - pos c‖) * (ψ i).f a ^ 2 + (V a * ((φ i).f a * (φ i).f a) + WMAX * ((ψ i).f a * (ψ i).f a)) ≤ ∫ (a : Space), WMAX * ((φ i).f a * (φ i).f a)
    refine integral_mono (by fun_prop) (by fun_prop) fun x => ?_
    --> x : Space
    --> ⊢ (-∑ c ∈ range 10, NucZ c / ‖x - pos c‖) * (ψ i).f x ^ 2 + (V x * ((φ i).f x * (φ i).f x) + WMAX * ((ψ i).f x * (ψ i).f x)) ≤ WMAX * ((φ i).f x * (φ i).f x)
    simp only [e, V, mul_one_div]
    --> ⊢ … * (cutF (x.ofLp 0) * (φ i).f x) ^ 2 + ((∑ c ∈ range 10, NucZ c / ‖x - pos c‖) * ((φ i).f x * (φ i).f x) + WMAX * (cutF (x.ofLp 0) * (φ i).f x * (cutF (x.ofLp 0) * (φ i).f x))) ≤ WMAX * ((φ i).f x * (φ i).f x)
    by_cases z : |x 0| ≤ 3 - UD
    --> z : |x.ofLp 0| ≤ 3 - UD
    · rw [hw.inn z]; /-> ⊢ … * (1 * (φ i).f x) ^ 2 + (… + WMAX * (1 * (φ i).f x * (1 * (φ i).f x))) ≤ WMAX * ((φ i).f x * (φ i).f x) -/ linarith
    --> z : ¬|x.ofLp 0| ≤ 3 - UD
    have : ∑ c ∈ range 10, NucZ c / ‖x - pos c‖ ≤ WMAX := sum_le_sum fun c hc => by
      --> c : ℕ;  hc : c ∈ range 10  ⊢ NucZ c / ‖x - pos c‖ ≤ NucZ c / (3 - UD - |Cen c 0|)
      have b : |x 0 - Cen c 0| ≤ _ := PiLp.norm_apply_le (x - pos c) 0
      --> b : |x.ofLp 0 - Cen c 0| ≤ ‖x - pos c‖
      exact div_le_div_of_nonneg_left (by unfold NucZ; split_ifs <;> norm_num) (sub_pos.2 (hw.1.2.1 c (mem_range.1 hc)))
        (by linarith [abs_sub_abs_le_abs_sub (x 0) (Cen c 0)])
    linarith [mul_nonneg (mul_nonneg (sub_nonneg.2 this) (sub_nonneg.2 (pow_le_one₀ (n := 2) (cutF_nn (x 0)) (cutF_le _)))) (sq_nonneg ((φ i).f x))]
  have s1 := sum_le_sum one
  --> s1 : ∑ i ∈ range 23, (form₁ (fun y => -∑ c ∈ range 10, NucZ c / ‖y - pos c‖) (ψ i).f (ψ i).f + potI V (φ i) (φ i) + WMAX) ≤ ∑ i ∈ range 23, ((kin (ψ i)) (ψ i) + WMAX * (ip (φ i)) (φ i))
  --> ⊢ (long)
  have tr (B : BF) (f : ℕ → Fn) : ∑ i ∈ range 23, B (∑ p ∈ range NU, WU i p • f p) (∑ p ∈ range NU, WU i p • f p) = ∑ p ∈ range NU, ∑ q ∈ range NU, Den p q * B (f p) (f q) := by
    simp only [BF_quad, quad, Den, sum_mul, sum_comm (t := range 23)]
    --> ⊢ ∑ x ∈ range 23, ∑ x_1 ∈ range NU, ∑ x_2 ∈ range NU, WU x x_1 * (B (f x_1)) (f x_2) * WU x x_2 = ∑ y ∈ range 23, ∑ x ∈ range NU, ∑ x_1 ∈ range NU, WU y x * WU y x_1 * (B (f x)) (f x_1)
    exact sum_congr rfl fun _ _ => sum_congr rfl fun _ _ => sum_congr rfl fun _ _ => by ring
  have k1 : ∑ i ∈ range 23, kin (ψ i) (ψ i) = WKIN := by
    simp only [show ∀ i, ψ i = ∑ p ∈ range NU, WU i p • Fn.of (wB p) from fun i => Fn.ext fun x => by
      --> i : ℕ;  x : Space  ⊢ (ψ i).f x = (∑ p ∈ range NU, WU i p • Fn.of (wB p)).f x
      rw [← congrFun₂ cb i x]; simp [combine, Fn.of_f (wB_trial _)], tr]
    --> ⊢ ∑ p ∈ range NU, ∑ q ∈ range NU, Den p q * (kin (Fn.of (wB p))) (Fn.of (wB q)) = WKIN
    refine rsum_congr fun p hp => rsum_congr fun q hq => ?_
    --> p : ℕ;  hp : p < NU;  q : ℕ;  hq : q < NU
    --> ⊢ … = Den p q * ((∑ k ∈ range 3, ∏ d ∈ range 3, if d = k then WKd p q d else WSd p q d) / 2)
    rw [kin_sum, sum_range]; /-> ⊢ Den p q * ((∑ k, ∫ (x : Space), pd (unit k) (Fn.of (wB p)).f x * pd (unit k) (Fn.of (wB q)).f x) / 2) = Den p q * ((∑ i, ∏ d ∈ range 3, if d = ↑i then WKd p q d else WSd p q d) / 2) -/ simp only [Fn.of_f (wB_trial _), hw.ke hp hq]
  have k2 : ∑ i ∈ range 23, ip (φ i) (φ i) = WNUM := by
    simp only [← hφ, onU, tr]
    --> ⊢ ∑ p ∈ range NU, ∑ q ∈ range NU, Den p q * (ip (χ (UP + p))) (χ (UP + q)) = WNUM
    refine rsum_congr fun p hp => rsum_congr fun q hq => ?_
    --> p : ℕ;  hp : p < NU;  q : ℕ;  hq : q < NU
    --> ⊢ … = Den p q * ∏ d ∈ range 3, Ov1 (PS (UP + p)) (PL (UP + p) d) (PS (UP + q)) (PL (UP + q) d) d
    rw [ip_apply, χ_f, χ_f, gto_overlap (add_pos (Ex_pos _) (Ex_pos _)), prod_range]; simp only [Ov1_eq]; /-> ⊢ Den p q * ∏ x, qm_overlap (Ex (PX (UP + p))) ((pos (PC (UP + p))).ofLp x) (PL (UP + p) ↑x) (Ex (PX (UP + q))) ((pos (PC (UP + q))).ofLp x) (PL (UP + q) ↑x) = Den p q * ∏ x, qm_overlap (Ex (SX (PS (UP + p)))) (Cen (SC (PS (UP + p))) ↑x) (PL (UP + p) ↑x) (Ex (SX (PS (UP + q)))) (Cen (SC (PS (UP + q))) ↑x) (PL (UP + q) ↑x) -/ rfl
  have k3 : ∑ i ∈ range 23, potI V (φ i) (φ i) = WNUC := by
    rw [sum_congr rfl fun i _ => potI_sum _ _ _ (fun _ _ => by fun_prop) _ _, sum_comm]
    --> ⊢ ∑ y ∈ range 10, ∑ x ∈ range 23, NucZ y * potI (fun y_1 => 1 / ‖y_1 - pos y‖) (φ x) (φ x) = WNUC
    refine sum_congr rfl fun c _ => ?_
    --> c : ℕ;  x✝ : c ∈ range 10
    --> ⊢ ∑ x ∈ range 23, NucZ c * potI (fun y => 1 / ‖y - pos c‖) (φ x) (φ x) = NucZ c * ∑ u ∈ range NUU, if u % NUS ≤ u / NUS then UW u * (2 * PIE / UX u * ∑ i ∈ range (NI u), HD u i * qm_hermite_coulomb (UX u) (TT i 0) (TT i 1) (TT i 2) (UQ u 0 - Cen c 0) (UQ u 1 - Cen c 1) (UQ u 2 - Cen c 2)) else 0
    rw [← mul_sum]; congr 1
    --> ⊢ ∑ i ∈ range 23, potI (fun y => 1 / ‖y - pos c‖) (φ i) (φ i) = …
    trans linI (fun x => 1 / ‖x - pos c‖) (by fun_prop) (full Den)
    --> ⊢ ∑ i ∈ range 23, potI (fun y => 1 / ‖y - pos c‖) (φ i) (φ i) = (linI (fun x => 1 / ‖x - pos c‖) ⋯) (full Den)
    · rw [full_Den, map_sum]; /-> ⊢ … = ∑ x ∈ range 23, (linI (fun x => 1 / ‖x - pos c‖) ⋯) ((mulF (onU (WU x))) (onU (WU x))) -/ simp only [hφ, linI, LinearMap.coe_mk, AddHom.coe_mk, mulF_f, potI]
    --> ⊢ (linI (fun x => 1 / ‖x - pos c‖) ⋯) (full Den) = …
    rw [h.full_blk Den fun p q => by simp only [Den, mul_comm], map_sum]; refine rsum_congr fun u hu => ?_
    --> u : ℕ;  hu : u < NUU  ⊢ (linI (fun x => 1 / ‖x - pos c‖) ⋯) (blkW Den u) = …
    unfold blkW; split_ifs
    --> h✝ : u % NUS ≤ u / NUS  ⊢ (linI (fun x => 1 / ‖x - pos c‖) ⋯) (UW u • blk Den u) = …
    · rw [map_smul, h.nuc c hu]; /-> ⊢ UW u • … = UW u * (2 * PIE / UX u * ∑ i ∈ range (NI u), HD u i * qm_hermite_coulomb (UX u) (TT i 0) (TT i 1) (TT i 2) (UQ u 0 - Cen c 0) (UQ u 1 - Cen c 1) (UQ u 2 - Cen c 2)) -/ rfl
    --> h✝ : ¬u % NUS ≤ u / NUS  ⊢ (linI (fun x => 1 / ‖x - pos c‖) ⋯) 0 = 0
    · exact map_zero _
  simp only [sum_add_distrib, sum_sub_distrib, ← mul_sum, k1, k2, k3, sum_const, card_range, nsmul_eq_mul] at s1 t1 ⊢
  --> s1 : ∑ x ∈ range 23, form₁ … (ψ x).f (ψ x).f + WNUC + ↑23 * WMAX ≤ WKIN + WMAX * WNUM
  --> t1 : 2 * ∑ i ∈ range 23, ∑ i_1 ∈ range 23, (coul ((mulF (ψ i)) (ψ i))) ((mulF (ψ i_1)) (ψ i_1)) - ∑ x ∈ range 23, ∑ x_1 ∈ range 23, (coul ((mulF (ψ x)) (ψ x_1))) ((mulF (ψ x)) (ψ x_1)) ≤ 2 * ∑ i ∈ range 23, ∑ i_1 ∈ range 23, (coul ((mulF (φ i)) (φ i))) ((mulF (φ i_1)) (φ i_1)) - ∑ x ∈ range 23, ∑ x_1 ∈ range 23, (coul ((mulF (φ x)) (φ x_1))) ((mulF (φ x)) (φ x_1))
  --> ⊢ (long)
  rw [UPPER]; push_cast at s1; /-> s1 : … + 23 * WMAX ≤ WKIN + WMAX * WNUM  ⊢ (long) -/ linarith
end
end

-- Module Main
def Main.Facts : Prop :=
  ((-(357.778 : ℝ)) ≤ Numerics.«LOWER») ∧
  (Numerics.«UPPER» < (-(339.981 : ℝ))) ∧
  True
theorem Facts.Ons (h : _root_.Facts) : Ons.Facts :=
  ⟨h.1, h.2.1, h.2.2.1, h.2.2.2.1, h.2.2.2.2.1, h.2.2.2.2.2.1, h.2.2.2.2.2.2.1, trivial⟩
theorem Facts.Clus (h : _root_.Facts) : Clus.Facts := …  -- left out, as it's much like another proof
theorem Facts.CoreN (h : _root_.Facts) : CoreN.Facts :=
  ⟨h.2.2.2.2.2.2.2.2.2.2.2.2.2.2.2.2.2.2.2.1, h.2.2.2.2.2.2.2.2.2.2.2.2.2.2.2.2.2.2.2.2.1, h.2.2.2.2.2.2.2.2.2.2.2.2.2.2.2.2.2.2.2.2.2.1, trivial⟩
theorem Facts.Chk (h : _root_.Facts) : Chk.Facts := …  -- left out, as it's much like another proof
theorem Facts.Body (h : _root_.Facts) : Body.Facts :=
  ⟨h.2.2.2.2.2.2.2.2.2.2.2.2.2.2.2.2.2.2.2.2.2.2.2.2.2.2.2.2.1, h.2.2.2.2.2.2.2.2.2.2.2.2.2.2.2.2.2.2.2.2.2.2.2.2.2.2.2.2.2.1, h.2.2.2.2.2.2.2.2.2.2.2.2.2.2.2.2.2.2.2.2.2.2.2.2.2.2.2.2.2.2.1, h.2.2.2.2.2.2.2.2.2.2.2.2.2.2.2.2.2.2.2.2.2.2.2.2.2.2.2.2.2.2.2.1, h.2.2.2.2.2.2.2.2.2.2.2.2.2.2.2.2.2.2.2.2.2.2.2.2.2.2.2.2.2.2.2.2.1, h.2.2.2.2.2.2.2.2.2.2.2.2.2.2.2.2.2.2.2.2.2.2.2.2.2.2.2.2.2.2.2.2.2.1, trivial⟩
theorem Facts.Wall (h : _root_.Facts) : Wall.Facts :=
  ⟨h.2.2.2.2.2.2.2.2.2.2.2.2.2.2.2.2.2.2.2.2.2.2.2.2.2.2.2.2.2.2.2.2.2.2.1, trivial⟩
theorem Facts.Upper (h : _root_.Facts) : Upper.Facts :=
  ⟨h.2.2.2.2.2.2.2.2.2.2.2.2.2.2.2.2.2.2.2.2.2.2.2.2.2.2.2.2.2.2.2.2.2.2.2.1, h.2.2.2.2.2.2.2.2.2.2.2.2.2.2.2.2.2.2.2.2.2.2.2.2.2.2.2.2.2.2.2.2.2.2.2.2.1, h.2.2.2.2.2.2.2.2.2.2.2.2.2.2.2.2.2.2.2.2.2.2.2.2.2.2.2.2.2.2.2.2.2.2.2.2.2.1, h.2.2.2.2.2.2.2.2.2.2.2.2.2.2.2.2.2.2.2.2.2.2.2.2.2.2.2.2.2.2.2.2.2.2.2.2.2.2.1, trivial⟩
theorem Facts.Main (h : _root_.Facts) : Main.Facts := …  -- left out, as it's much like another proof
section
open QM

theorem both_bounds {N : ℕ} (hN : N = 46) (a : Ons.Facts) (b : Clus.Facts) (c : CoreN.Facts) (d : Chk.Facts) (e : Body.Facts)
    (f : Wall.Facts) (g : Upper.Facts) :
    Numerics.LOWER ≤ ((molecule N 23 nuclei).confine region).groundEnergy ∧
      ((molecule N 23 nuclei).confine region).groundEnergy ≤ Numerics.UPPER := by
  obtain ⟨Ψ, t, p, n, i, u⟩ := upper_state f g (N := N) hN.symm nuc_sum nuc_rep
  --> Ψ : Config N → ℝ;  t : Trial Ψ;  p : Pauli 23 Ψ;  n : ∫ (x : Config N), Ψ x ^ 2 = 1
  --> i : ∀ (x : Config N), Ψ x ≠ 0 → ∀ (i : Fin N), x i ∈ region
  --> u : (molecule N 23 nuclei).energy Ψ ≤ Numerics.UPPER
  have ad := admits_confined t p i
  --> ad : Admits (fun φ => Pauli 23 φ ∧ ∀ (x : Config N), φ x ≠ 0 → ∀ (i : Fin N), x i ∈ region) Ψ
  have r : Regular ((molecule N 23 nuclei).confine region) :=
    (regular_molecule N 23 nuclei).restrict ad (by rw [n]; exact one_pos) fun t f g _ _ hf hg x hx => by
      --> t : ℝ;  f g : Config N → ℝ;  x✝¹ : Test f;  x✝ : Test g
      --> hf : ∀ (x : Fin N → Space), f x ≠ 0 → ∀ (i : Fin N), x i ∈ region
      --> hg : ∀ (x : Fin N → Space), g x ≠ 0 → ∀ (i : Fin N), x i ∈ region;  x : Fin N → Space
      --> hx : (fun x => t * f x + g x) x ≠ 0  ⊢ ∀ (i : Fin N), x i ∈ region
      by_cases z : f x = 0
      --> z : f x = 0
      · exact hg x (by simpa [z] using hx)
      --> z : ¬f x = 0
      · exact hf x z
  refine ⟨r.le_groundEnergy_iff_states.2 fun ψ s => ?_, r.groundEnergy_le ad (by rw [n]; exact one_pos) (by rw [n, mul_one]; /-> ⊢ ((molecule N 23 nuclei).confine region).energy Ψ ≤ Numerics.UPPER -/ exact u)⟩
  --> ψ : (Fin N → Space) → ℝ;  s : ((molecule N 23 nuclei).confine region).IsState ψ
  --> ⊢ Numerics.LOWER ≤ ((molecule N 23 nuclei).confine region).energy ψ
  exact lower_state a b c d e hN ⟨23, ψ, ⟨s.1, s.2.1⟩, s.2.2.1.1, s.2.2.2⟩

theorem main : Facts → Claim (-357.778) ∧ ¬Claim (-339.981) := fun h => by
  --> ⊢ Claim (-357.778) ∧ ¬Claim (-339.981)
  obtain ⟨l, u⟩ := both_bounds rfl h.Ons h.Clus h.CoreN h.Chk h.Body h.Wall h.Upper
  --> l : Numerics.LOWER ≤ ((molecule 46 23 nuclei).confine region).groundEnergy
  --> u : ((molecule 46 23 nuclei).confine region).groundEnergy ≤ Numerics.UPPER
  have a := h.Main.1
  --> a : -357.778 ≤ Numerics.LOWER
  have b := h.Main.2.1
  --> b : Numerics.UPPER < -339.981
  unfold Claim quantity
  --> ⊢ -357.778 ≤ ((molecule 46 23 nuclei).confine region).groundEnergy ∧ ¬-339.981 ≤ ((molecule 46 23 nuclei).confine region).groundEnergy
  constructor <;> linarith
end
```
